# BeLi₂N in a plasma: bounds proved in Lean

## Problem

I want rigorous lower and upper bounds on the ground-state energy of the cluster BeLi₂N in a plasma, in hartree. Between every two charges, 1/r becomes exp(−μr)/r, as in Debye's theory, with μ = 0.13 per bohr. Otherwise the Hamiltonian is the nonrelativistic Coulomb one, with fixed point nuclei, and the energy includes their repulsion. The Lean file below gives their positions in bohr.

## Result

The exact value is between -79.5121 and -78.11163. The bounds differ by 1.8% of the size of the lower one.

## The claim in Lean 4

```lean
import Mathlib

open MeasureTheory

abbrev Space := EuclideanSpace ℝ (Fin 3)

/-- `N` quantum particles: their masses, their potential energy, and a condition on their wave function. -/
structure Particles (N : ℕ) where
  mass : Fin N → ℝ
  potential : (Fin N → Space) → ℝ
  Allowed : ((Fin N → Space) → ℝ) → Prop

def Particles.IsState {N : ℕ} (S : Particles N) (ψ : (Fin N → Space) → ℝ) : Prop :=
  ContDiff ℝ (⊤ : ℕ∞) ψ ∧ HasCompactSupport ψ ∧ S.Allowed ψ ∧ ∫ x, ψ x ^ 2 = 1

noncomputable def kinetic {N : ℕ} (mass : Fin N → ℝ) (ψ : (Fin N → Space) → ℝ)
    (x : Fin N → Space) : ℝ :=
  ∑ i, ∑ k, fderiv ℝ ψ x (Pi.single i (EuclideanSpace.single k 1)) ^ 2 / (2 * mass i)

noncomputable def Particles.energy {N : ℕ} (S : Particles N) (ψ : (Fin N → Space) → ℝ) : ℝ :=
  ∫ x, (kinetic S.mass ψ x + S.potential x * ψ x ^ 2)

noncomputable def Particles.groundEnergy {N : ℕ} (S : Particles N) : ℝ :=
  sInf (S.energy '' {ψ | S.IsState ψ})

/-- The Pauli principle for electrons, of which the first `up` have spin up and the rest spin down. -/
def Pauli {N : ℕ} (up : ℕ) (ψ : (Fin N → Space) → ℝ) : Prop :=
  ∀ i j : Fin N, i ≠ j → (i.val < up ↔ j.val < up) → ∀ x, ψ (x ∘ Equiv.swap i j) = -ψ x

/-- The Coulomb energy of electrons at `x`, among nuclei given as (charge, position). -/
noncomputable def coulomb {N : ℕ} (nuclei : List (ℝ × Space)) (x : Fin N → Space) : ℝ :=
  ∑ i, ((∑ j ∈ Finset.Iio i, 1 / ‖x i - x j‖) - (nuclei.map fun n => n.1 / ‖x i - n.2‖).sum)

/-- The Coulomb repulsion of the nuclei, with each pair counted once. -/
noncomputable def nuclearRepulsion : List (ℝ × Space) → ℝ
  | [] => 0
  | n :: rest => (rest.map fun m => n.1 * m.1 / ‖n.2 - m.2‖).sum + nuclearRepulsion rest

/-- `N` electrons, `up` of them with spin up, among fixed nuclei. -/
noncomputable def molecule (N up : ℕ) (nuclei : List (ℝ × Space)) : Particles N where
  mass _ := 1
  potential x := coulomb nuclei x + nuclearRepulsion nuclei
  Allowed := Pauli up

/-- The same particles, with a further condition on their wave function. -/
def Particles.restrict {N : ℕ} (S : Particles N) (P : ((Fin N → Space) → ℝ) → Prop) : Particles N :=
  { S with Allowed := fun ψ => S.Allowed ψ ∧ P ψ }

/-- The same particles, with `V` added to their potential energy. -/
def Particles.perturb {N : ℕ} (S : Particles N) (V : (Fin N → Space) → ℝ) : Particles N :=
  { S with potential := fun x => S.potential x + V x }

/-- The energy levels, by the min-max principle. They are counted from 0, with multiplicity. -/
noncomputable def Particles.level {N : ℕ} (S : Particles N) (k : ℕ) : ℝ :=
  sInf {E | ∃ ψ : Fin (k + 1) → (Fin N → Space) → ℝ, ∀ c : Fin (k + 1) → ℝ, ∑ a, c a ^ 2 = 1 →
    S.IsState (∑ a, c a • ψ a) ∧ S.energy (∑ a, c a • ψ a) ≤ E}

noncomputable def mean {N : ℕ} (f ψ : (Fin N → Space) → ℝ) : ℝ :=
  ∫ x, f x * ψ x ^ 2

/-- The value of `A` in the ground state, or its least value if there are several: the lower limit of
`A ψ` as the energy of `ψ` tends to the lowest. -/
noncomputable def Particles.groundValue {N : ℕ} (S : Particles N) (A : ((Fin N → Space) → ℝ) → ℝ) : ℝ :=
  sSup {a | ∃ ε > 0, ∀ ψ, S.IsState ψ → S.energy ψ ≤ S.groundEnergy + ε → a ≤ A ψ}

/-- The repulsion of the nuclei, if two unit charges a distance `r` apart have the energy `v r`. -/
noncomputable def screenedRepulsion (v : ℝ → ℝ) : List (ℝ × Space) → ℝ
  | [] => 0
  | n :: rest => (rest.map fun m => n.1 * m.1 * v ‖n.2 - m.2‖).sum + screenedRepulsion v rest

/-- `molecule`, with `v r` in place of every `1 / r`. -/
noncomputable def screened (v : ℝ → ℝ) (N up : ℕ) (nuclei : List (ℝ × Space)) : Particles N where
  mass _ := 1
  potential x := screenedRepulsion v nuclei +
    ∑ i, ((∑ j ∈ Finset.Iio i, v ‖x i - x j‖) - (nuclei.map fun n => n.1 * v ‖x i - n.2‖).sum)
  Allowed := Pauli up

noncomputable def nuclei : List (ℝ × Space) :=
  [(7, !₂[-0.022, 0.253, 0]), (4, !₂[0.011, -2.519, 0]), (3, !₂[0.019, 1.384, -3.121]),
   (3, !₂[0.019, 1.384, 3.121])]

noncomputable def quantity : ℝ :=
  (screened (fun r => Real.exp (-0.13 * r) / r) 17 9 nuclei).groundEnergy

def Claim (bound : ℝ) : Prop :=
  bound ≤ quantity
```

## Numerical facts

These assertions were checked in ball arithmetic. The proof assumes them, as the proposition `Facts` about exact real numbers, with their definitions in the namespace `Numerics`. A body of `...` stands for an array in the certificate.

```python
# Left out here: 85 repetitive lines, which define qm_gauss_derivative, qm_gauss_coefficient, qm_boys_down, qm_hermite_coulomb, qm_expansion, qm_product, qm_overlap, qm_slopes, qm_triple, qm_oscillator, tri, tr1 and more.

ENuc = sum(NZ(a) * NZ(b) * yuk(sqrt(nsq(NX(a, 0) - NX(b, 0), NX(a, 1) - NX(b, 1), NX(a, 2) - NX(b, 2)))) for b in range(4) for a in range(b))

@table(26, 14)
def hco(t: Nat, i: Nat) -> Real:
    return 0 if t < 2 * i else 1 if i == 0 else 0 if t == 0 else hco(t - 1, i) + (t - 1) * hco(t - 2, i - 1)
def hcx(t: Nat, i: Nat, x: Real, f: Real) -> Real:
    return f if t == 0 else x * f if t == 1 else hco(t, i) * x ** (t - 2 * i) * f
def gof(p: Real, a: Real, d: Real, n: Nat) -> Real:
    s = p + a
    b = -(p * a / s)
    return sqrt(PI / s) ** 3 * ((2 * b) ** n * exp(b * d))
def simplex(t: Nat, u: Nat, v: Nat) -> Nat:
    return (t + u + v) * (t + u + v + 1) * (t + u + v + 2) // 6 + (u + v) * (u + v + 1) // 2 + v

def Uns() -> Nat: ...
def Unp() -> Nat: ...
def Unh() -> Nat: ...
def Ulm() -> Nat: ...
def Ule(s: Nat) -> Real: ...
def Uce(s: Nat, k: Nat) -> Real: ...
def UL(s: Nat) -> Nat: ...
def Ush(p: Nat) -> Nat: ...
def Upw(p: Nat, k: Nat) -> Nat: ...
def Uoff(m: Nat) -> Nat: ...
def Uhp(h: Nat) -> Nat: ...
def Uht(h: Nat, k: Nat) -> Nat: ...
@table(Uns())
def Uex(s: Nat) -> Real:
    return exp(Ule(s))
def Uhid(p: Nat, q: Nat, t: Nat, u: Nat, v: Nat) -> Nat:
    return Uoff(tri(Ush(p), Ush(q))) + simplex(t, u, v)
assert all(Ush(p) < 200 and all(Upw(p, k) <= UL(Ush(p)) for k in range(3)) for p in range(Unp()))
assert all(Uhp(Uhid(p, q, t, u, v)) == tri(Ush(p), Ush(q)) and Uht(Uhid(p, q, t, u, v), 0) == t and Uht(Uhid(p, q, t, u, v), 1) == u and Uht(Uhid(p, q, t, u, v), 2) == v for p in range(Unp()) for q in range(Unp()) for t in range(Upw(p, 0) + Upw(q, 0) + 1) for u in range(Upw(p, 1) + Upw(q, 1) + 1) for v in range(Upw(p, 2) + Upw(q, 2) + 1))
@table(tri(Uns(), 0))
def Upe(m: Nat) -> Real:
    return Uex(tr1(m)) + Uex(tr2(m))
@table(tri(Uns(), 0), 3)
def Upc(m: Nat, k: Nat) -> Real:
    return (Uex(tr1(m)) * Uce(tr1(m), k) + Uex(tr2(m)) * Uce(tr2(m), k)) / Upe(m)
def Upl(m: Nat) -> Nat:
    return UL(tr1(m)) + UL(tr2(m))
@table(Uns(), Uns(), 3, Ulm() + 1, Ulm() + 1, 2 * Ulm() + 2)
def UE(s: Nat, r: Nat, k: Nat, i: Nat, j: Nat, t: Nat) -> Real:
    return 0 if i + j < t or UL(s) < i or UL(r) < j else ((0 if t == 0 else 1 / (2 * (Uex(s) + Uex(r))) * UE(s, r, k, i - 1, j, t - 1)) + Uex(r) * (Uce(r, k) - Uce(s, k)) / (Uex(s) + Uex(r)) * UE(s, r, k, i - 1, j, t) + (t + 1) * UE(s, r, k, i - 1, j, t + 1)) if i > 0 else ((0 if t == 0 else 1 / (2 * (Uex(s) + Uex(r))) * UE(s, r, k, i, j - 1, t - 1)) + Uex(s) * (Uce(s, k) - Uce(r, k)) / (Uex(s) + Uex(r)) * UE(s, r, k, i, j - 1, t) + (t + 1) * UE(s, r, k, i, j - 1, t + 1)) if j > 0 else exp(-(Uex(s) * Uex(r) / (Uex(s) + Uex(r))) * (Uce(s, k) - Uce(r, k)) ** 2)

def sgn(n: Nat, r: Real) -> Real:
    return r if n % 2 == 0 else -r

def gsn(z: Nat) -> Nat: ...
def gsc(z: Nat, t: Nat) -> Real: ...
def gsa(z: Nat, t: Nat) -> Real: ...
def par(i: Nat) -> Real: ...
MQ = 1.001
MN = 50000
@table(MN + 3)
def msh(i: Nat) -> Real:
    return 0.00000000000000001 * MQ ** i
@table(MN + 3)
def myk(i: Nat) -> Real:
    return yuk(sqrt(msh(i)))

def Y1n(z: Nat) -> Nat: ...
def Y1c(z: Nat, t: Nat) -> Real: ...
def Y1a(z: Nat, t: Nat) -> Real: ...
def Y2n(z: Nat) -> Nat: ...
def Y2c(z: Nat, t: Nat) -> Real: ...
def Y2a(z: Nat, t: Nat) -> Real: ...
def Y3n(z: Nat) -> Nat:
    return 0
def Y3c(z: Nat, t: Nat) -> Real:
    return 0
def Y3a(z: Nat, t: Nat) -> Real:
    return 0
def RYy(z: Nat) -> Real:
    return -real(1) if z < 2 else real(1)
def RYe(z: Nat) -> Real:
    return par(z) if z < 2 else real(0)
@table(4, MN + 3)
def RYP(z: Nat, i: Nat) -> Real:
    return sum(max(Y1c(z, t), 0) * exp(-abs(Y1a(z, t)) * msh(i)) for t in range(Y1n(z)))
@table(4, MN + 3)
def RYM(z: Nat, i: Nat) -> Real:
    return sum(max(-Y1c(z, t), 0) * exp(-abs(Y1a(z, t)) * msh(i)) for t in range(Y1n(z)))
@table(4, MN + 3)
def RYQ(z: Nat, i: Nat) -> Real:
    return sum(max(Y2c(z, t), 0) * exp(-abs(Y2a(z, t)) * msh(i)) for t in range(Y2n(z))) + sum(max(Y3c(z, t), 0) * exp(-abs(Y3a(z, t)) * msh(i)) for t in range(Y3n(z))) + max(RYy(z), 0) * myk(i) + RYe(z) / msh(i)
@table(4, MN + 3)
def RYN(z: Nat, i: Nat) -> Real:
    return sum(max(-Y2c(z, t), 0) * exp(-abs(Y2a(z, t)) * msh(i)) for t in range(Y2n(z))) + sum(max(-Y3c(z, t), 0) * exp(-abs(Y3a(z, t)) * msh(i)) for t in range(Y3n(z))) + max(-RYy(z), 0) * myk(i)
@table(4, MN + 3)
def RYA(z: Nat, i: Nat) -> Real:
    return 1 + RYP(z, i) * RYN(z, i) + RYM(z, i) * RYQ(z, i)
@table(4, MN + 3)
def RYB(z: Nat, i: Nat) -> Real:
    return RYP(z, i) * RYQ(z, i) + RYM(z, i) * RYN(z, i)
assert all(all((RYA(z, i + 1) <= RYB(z, i + 1) and RYA(z, i + 2) <= RYB(z, i + 1) + MQ * (RYB(z, i + 1) - RYB(z, i))) and RYM(z, i + 1) <= RYP(z, i + 1) and RYM(z, i + 2) <= RYP(z, i + 1) + MQ * (RYP(z, i + 1) - RYP(z, i)) for i in range(MN)) and max(-RYy(z), 0) * sqrt(msh(1)) <= RYe(z) and 0 <= sum(min(Y1c(z, t), Y1c(z, t) * exp(-abs(Y1a(z, t)) * msh(1))) for t in range(Y1n(z))) and 1 <= sum(min(Y1c(z, t), Y1c(z, t) * exp(-abs(Y1a(z, t)) * msh(1))) for t in range(Y1n(z))) * (sum(min(Y2c(z, t), Y2c(z, t) * exp(-abs(Y2a(z, t)) * msh(1))) for t in range(Y2n(z))) + sum(min(Y3c(z, t), Y3c(z, t) * exp(-abs(Y3a(z, t)) * msh(1))) for t in range(Y3n(z))) + max(RYy(z), 0) * myk(1) + (RYe(z) - max(-RYy(z), 0) * sqrt(msh(1))) / msh(1)) and 0 <= sum(Y1c(z, t) if Y1a(z, t) == 0 else min(0, Y1c(z, t) * exp(-abs(Y1a(z, t)) * msh(MN + 1))) for t in range(Y1n(z))) and 1 <= sum(Y1c(z, t) if Y1a(z, t) == 0 else min(0, Y1c(z, t) * exp(-abs(Y1a(z, t)) * msh(MN + 1))) for t in range(Y1n(z))) * (sum(Y2c(z, t) if Y2a(z, t) == 0 else min(0, Y2c(z, t) * exp(-abs(Y2a(z, t)) * msh(MN + 1))) for t in range(Y2n(z))) + sum(Y3c(z, t) if Y3a(z, t) == 0 else min(0, Y3c(z, t) * exp(-abs(Y3a(z, t)) * msh(MN + 1))) for t in range(Y3n(z))) - max(-RYy(z), 0) * myk(MN + 1)) for z in range(4))
assert 0 <= par(0) and 0 <= par(1)

Ukn = Y2n(1)
def Ukc(t: Nat) -> Real:
    return Y2c(1, t)
def Uka(t: Nat) -> Real:
    return Y2a(1, t)

def Ur() -> Nat: ...
def Ucn(a: Nat) -> Nat: ...
def Uci(a: Nat, z: Nat) -> Nat: ...
def Ucv(a: Nat, z: Nat) -> Real: ...
def UC(a: Nat, b: Nat) -> Real: ...
@table(Unp(), Unp())
def US0(p: Nat, q: Nat) -> Real:
    return prod(qm_overlap(Uex(Ush(p)), Uce(Ush(p), k), Upw(p, k), Uex(Ush(q)), Uce(Ush(q), k), Upw(q, k)) for k in range(3))
@table(Ur(), Ur())
def US(a: Nat, b: Nat) -> Real:
    return sum(Ucv(a, y) * sum(Ucv(b, z) * US0(Uci(a, y), Uci(b, z)) for z in range(Ucn(b))) for y in range(Ucn(a)))
@table(Ur(), Ur())
def USC(i: Nat, p: Nat) -> Real:
    return sum(US(p, q) * UC(i, q) for q in range(Ur()))
@table(Ur(), Ur())
def UW(i: Nat, j: Nat) -> Real:
    return sum(UC(j, p) * USC(i, p) for p in range(Ur())) - sum(UW(k, j) * UW(k, i) / UW(k, k) for k in range(i))
@table(Ur(), Ur())
def UU(i: Nat, p: Nat) -> Real:
    return (UC(i, p) - sum(UW(k, i) / sqrt(UW(k, k)) * UU(k, p) for k in range(i))) / sqrt(UW(i, i))
assert Ur() <= 200 and Unp() <= 200 and all(Uci(a, z) < Unp() for a in range(Ur()) for z in range(Ucn(a))) and all(0 < UW(i, i) for i in range(Ur()))
@table(Ur(), Unp())
def UCh(b: Nat, p: Nat) -> Real:
    return sum(Ucv(b, z) * kron(Uci(b, z), p) for z in range(Ucn(b)))
@table(Ur(), Unp())
def UPh(a: Nat, p: Nat) -> Real:
    return sum(UU(a, b) * UCh(b, p) for b in range(Ur()))
def UF0(m: Nat, l: Nat, n: Nat) -> Real:
    d = nsq(Upc(m, 0) - Upc(l, 0), Upc(m, 1) - Upc(l, 1), Upc(m, 2) - Upc(l, 2))
    p = Upe(m) * Upe(l) / (Upe(m) + Upe(l))
    return sqrt(PI / (Upe(m) + Upe(l))) ** 3 * sum(Ukc(t) * gof(p, abs(Uka(t)), d, n) for t in range(Ukn))
Urr = tri(Ur(), 0)
Upp = tri(Unp(), 0)

def UVn(z: Nat) -> Nat:
    return Y2n(2)
def UVc(z: Nat, t: Nat) -> Real:
    return Y2c(2, t)
def UVa(z: Nat, t: Nat) -> Real:
    return Y2a(2, t)
def UVx(z: Nat, k: Nat) -> Real:
    return NX(z, k)

def UVF0(z: Nat, m: Nat, n: Nat) -> Real:
    d = nsq(Upc(m, 0) - UVx(z, 0), Upc(m, 1) - UVx(z, 1), Upc(m, 2) - UVx(z, 2))
    return sum(0 if UVc(z, t) == 0 else UVc(z, t) * gof(Upe(m), abs(UVa(z, t)), d, n) for t in range(UVn(z)))
def UVcut() -> Nat: ...
@table(4, tri(Uns(), 0), 2 * Ulm() + 1)
def UVF1(z: Nat, m: Nat, n: Nat) -> Real:
    return UVF0(z, m, n) if n + UVcut() <= Upl(m) else 0
def UVF(z: Nat, m: Nat, n: Nat) -> Real:
    return UVF1(z, m, n) if n + UVcut() <= Upl(m) else UVF0(z, m, n)
def UVH0(z: Nat, h: Nat) -> Real:
    x0 = Upc(Uhp(h), 0) - UVx(z, 0)
    x1 = Upc(Uhp(h), 1) - UVx(z, 1)
    x2 = Upc(Uhp(h), 2) - UVx(z, 2)
    return sum(hcx(Uht(h, 0), i0, x0, sum(hcx(Uht(h, 1), i1, x1, sum(hcx(Uht(h, 2), i2, x2, UVF(z, Uhp(h), Uht(h, 0) - i0 + (Uht(h, 1) - i1) + (Uht(h, 2) - i2))) for i2 in range(Uht(h, 2) // 2 + 1))) for i1 in range(Uht(h, 1) // 2 + 1))) for i0 in range(Uht(h, 0) // 2 + 1))
@table(4, Unh())
def UVH1(z: Nat, h: Nat) -> Real:
    return UVH0(z, h) if Uht(h, 0) + Uht(h, 1) + Uht(h, 2) + UVcut() <= Upl(Uhp(h)) else 0
def UVH(z: Nat, h: Nat) -> Real:
    return UVH1(z, h) if Uht(h, 0) + Uht(h, 1) + Uht(h, 2) + UVcut() <= Upl(Uhp(h)) else UVH0(z, h)
def UVM(z: Nat, p: Nat, q: Nat) -> Real:
    return sum(UE(Ush(p), Ush(q), 0, Upw(p, 0), Upw(q, 0), t0) * sum(UE(Ush(p), Ush(q), 1, Upw(p, 1), Upw(q, 1), t1) * sum(UE(Ush(p), Ush(q), 2, Upw(p, 2), Upw(q, 2), t2) * UVH(z, Uhid(p, q, t0, t1, t2)) for t2 in range(Upw(p, 2) + Upw(q, 2) + 1)) for t1 in range(Upw(p, 1) + Upw(q, 1) + 1)) for t0 in range(Upw(p, 0) + Upw(q, 0) + 1))

Utau = 1 / 2 + 68 * par(1)
@table(Unp(), Unp())
def Uh0(p: Nat, q: Nat) -> Real:
    return Utau * sum(prod(qm_slopes(Uex(Ush(p)), Uce(Ush(p), j), Upw(p, j), Uex(Ush(q)), Uce(Ush(q), j), Upw(q, j)) if j == k else qm_overlap(Uex(Ush(p)), Uce(Ush(p), j), Upw(p, j), Uex(Ush(q)), Uce(Ush(q), j), Upw(q, j)) for j in range(3)) for k in range(3)) + sum(NZ(z) * UVM(z, p, q) for z in range(4))
@table(Ur(), Unp())
def Uh1(a: Nat, q: Nat) -> Real:
    return sum(UPh(a, p) * Uh0(p, q) for p in range(Unp()))
@table(Ur(), Ur())
def Uh2(a: Nat, b: Nat) -> Real:
    return sum(UPh(b, q) * Uh1(a, q) for q in range(Unp()))
def Uo() -> Nat: ...
def Uv() -> Nat: ...
def Usp(p: Nat) -> Nat: ...
def Uor(p: Nat) -> Nat: ...
def Ulo(i: Nat, j: Nat, a: Nat) -> Nat: ...
def Uln(i: Nat, j: Nat, a: Nat) -> Nat: ...
def Utd(m: Nat, n: Nat) -> Real: ...
@table(Uo(), Uo(), Uv(), Uv())
def Ut(i: Nat, j: Nat, a: Nat, b: Nat) -> Real:
    return sgn((1 if i < j else 0) + (1 if a < b else 0), Utd(tri(i, j), tri(a, b)))
assert Uo() == 17 and all(Usp(p) == p % 2 for p in range(Uo())) and all(Uor(p) < Ur() and all(p == q or Usp(p) != Usp(q) or Uor(p) != Uor(q) for q in range(Uo() + Uv())) for p in range(Uo() + Uv()))
assert all(Ulo(i, j, a) + Uln(i, j, a) <= Uv() and all(Ut(i, j, a, b) == -Ut(j, i, a, b) and Ut(i, j, a, b) == -Ut(i, j, b, a) and (Ut(i, j, a, b) == 0 or Ulo(i, j, a) <= b and b < Ulo(i, j, a) + Uln(i, j, a) and (Usp(Uo() + a) == Usp(i) and Usp(Uo() + b) == Usp(j) or Usp(Uo() + a) == Usp(j) and Usp(Uo() + b) == Usp(i))) for b in range(Uv())) for i in range(Uo()) for j in range(Uo()) for a in range(Uv()))
def Uhs(p: Nat, q: Nat) -> Real:
    return Uh2(Uor(p), Uor(q)) if Usp(p) == Usp(q) else 0
UN = 1 + sum(Ut(i, j, a, b) * Ut(i, j, a, b) for i in range(Uo()) for j in range(Uo()) for a in range(Uv()) for b in range(Uv())) / 4
@table(Uo(), Uo())
def Uet(j: Nat, k: Nat) -> Real:
    return sum(sum(Ut(i, j, a, Ulo(i, j, a) + x) * Ut(i, k, a, (Ulo(i, j, a) + x)) for x in range(Uln(i, j, a))) for i in range(Uo()) for a in range(Uv())) / 2
@table(Uv(), Uv())
def Uga(a: Nat, b: Nat) -> Real:
    return sum(sum(Ut(i, j, a, Ulo(i, j, a) + x) * Ut(i, j, b, (Ulo(i, j, a) + x)) for x in range(Uln(i, j, a))) for i in range(Uo()) for j in range(Uo())) / 2
def UEn() -> Real:
    @table(tri(Uns(), 0), tri(Uns(), 0), 4 * Ulm() + 1)
    def UF1(m: Nat, l: Nat, n: Nat) -> Real:
        return UF0(m, l, n) if l <= m and n <= Upl(m) + Upl(l) else 0
    def UF(m: Nat, l: Nat, n: Nat) -> Real:
        return UF1(m, l, n) if l <= m and n <= Upl(m) + Upl(l) else UF0(m, l, n)
    def UH0(h: Nat, g: Nat, x0: Real, x1: Real, x2: Real) -> Real:
        return sgn(Uht(g, 0) + Uht(g, 1) + Uht(g, 2), sum(hcx((Uht(h, 0) + Uht(g, 0)), i0, x0, sum(hcx((Uht(h, 1) + Uht(g, 1)), i1, x1, sum(hcx((Uht(h, 2) + Uht(g, 2)), i2, x2, UF(Uhp(h), Uhp(g), (Uht(h, 0) + Uht(g, 0)) - i0 + ((Uht(h, 1) + Uht(g, 1)) - i1) + ((Uht(h, 2) + Uht(g, 2)) - i2))) for i2 in range((Uht(h, 2) + Uht(g, 2)) // 2 + 1))) for i1 in range((Uht(h, 1) + Uht(g, 1)) // 2 + 1))) for i0 in range((Uht(h, 0) + Uht(g, 0)) // 2 + 1)))
    @table(Unh(), Unh())
    def UHH(h: Nat, g: Nat) -> Real:
        return UH0(h, g, Upc(Uhp(h), 0) - Upc(Uhp(g), 0), Upc(Uhp(h), 1) - Upc(Uhp(g), 1), Upc(Uhp(h), 2) - Upc(Uhp(g), 2)) if g <= h else 0
    @table(Unh(), Upp)
    def UJ1(x: Nat, m: Nat) -> Real:
        return sum(UE(Ush(tr1(m)), Ush(tr2(m)), 0, Upw(tr1(m), 0), Upw(tr2(m), 0), t0) * sum(UE(Ush(tr1(m)), Ush(tr2(m)), 1, Upw(tr1(m), 1), Upw(tr2(m), 1), t1) * sum(UE(Ush(tr1(m)), Ush(tr2(m)), 2, Upw(tr1(m), 2), Upw(tr2(m), 2), t2) * UHH(max(x, Uhid(tr1(m), tr2(m), t0, t1, t2)), min(x, Uhid(tr1(m), tr2(m), t0, t1, t2))) for t2 in range(Upw(tr1(m), 2) + Upw(tr2(m), 2) + 1)) for t1 in range(Upw(tr1(m), 1) + Upw(tr2(m), 1) + 1)) for t0 in range(Upw(tr1(m), 0) + Upw(tr2(m), 0) + 1))
    @table(Unh(), Ur(), Unp())
    def UJ2(x: Nat, a: Nat, q: Nat) -> Real:
        return sum(Ucv(a, z) * UJ1(x, tri(Uci(a, z), q)) for z in range(Ucn(a)))
    @table(Unh(), Urr)
    def UJ3(x: Nat, m: Nat) -> Real:
        return sum(Ucv(tr2(m), z) * UJ2(x, tr1(m), Uci(tr2(m), z)) for z in range(Ucn(tr2(m))))
    @table(Urr, Upp)
    def UJ4(x: Nat, m: Nat) -> Real:
        return sum(UE(Ush(tr1(m)), Ush(tr2(m)), 0, Upw(tr1(m), 0), Upw(tr2(m), 0), t0) * sum(UE(Ush(tr1(m)), Ush(tr2(m)), 1, Upw(tr1(m), 1), Upw(tr2(m), 1), t1) * sum(UE(Ush(tr1(m)), Ush(tr2(m)), 2, Upw(tr1(m), 2), Upw(tr2(m), 2), t2) * UJ3(Uhid(tr1(m), tr2(m), t0, t1, t2), x) for t2 in range(Upw(tr1(m), 2) + Upw(tr2(m), 2) + 1)) for t1 in range(Upw(tr1(m), 1) + Upw(tr2(m), 1) + 1)) for t0 in range(Upw(tr1(m), 0) + Upw(tr2(m), 0) + 1))
    @table(Urr, Ur(), Unp())
    def UJ5(x: Nat, a: Nat, q: Nat) -> Real:
        return sum(Ucv(a, z) * UJ4(x, tri(Uci(a, z), q)) for z in range(Ucn(a)))
    @table(Urr, Urr)
    def UJ6(x: Nat, m: Nat) -> Real:
        return sum(Ucv(tr2(m), z) * UJ5(x, tr1(m), Uci(tr2(m), z)) for z in range(Ucn(tr2(m))))
    @table(Urr, Ur(), Ur())
    def UJ7(x: Nat, a: Nat, q: Nat) -> Real:
        return sum(UU(a, z) * UJ6(x, tri(z, q)) for z in range(Ur()))
    @table(Urr, Urr)
    def UJ8(x: Nat, m: Nat) -> Real:
        return sum(UU(tr2(m), z) * UJ7(x, tr1(m), z) for z in range(Ur()))
    @table(Urr, Ur(), Ur())
    def UJ9(x: Nat, a: Nat, q: Nat) -> Real:
        return sum(UU(a, z) * UJ8(tri(z, q), x) for z in range(Ur()))
    @table(Urr, Urr)
    def UJ(x: Nat, m: Nat) -> Real:
        return sum(UU(tr2(m), z) * UJ9(x, tr1(m), z) for z in range(Ur()))
    def gg(p: Nat, q: Nat, r: Nat, s: Nat) -> Real:
        return UJ(tri(Uor(p), Uor(q)), tri(Uor(r), Uor(s))) if Usp(p) == Usp(q) and Usp(r) == Usp(s) else 0
    return ENuc * UN + sum(Uhs(i, j) * (kron(i, j) * UN - Uet(j, i)) for i in range(Uo()) for j in range(Uo())) + sum(Uhs(Uo() + a, Uo() + b) * Uga(a, b) for a in range(Uv()) for b in range(Uv())) + (sum(gg(i, k, j, l) * ((kron(j, l) * kron(i, k) - kron(l, i) * kron(j, k)) * UN - kron(j, l) * Uet(k, i) - kron(i, k) * Uet(l, j) + kron(l, i) * Uet(k, j) + kron(j, k) * Uet(l, i) + sum(sum(Ut(k, l, a, Ulo(k, l, a) + x) * Ut(i, j, a, (Ulo(k, l, a) + x)) for x in range(Uln(k, l, a))) for a in range(Uv())) / 2) for i in range(Uo()) for k in range(Uo()) for j in range(Uo()) for l in range(Uo())) + sum((gg(i, Uo() + a, j, Uo() + b) + gg(Uo() + a, i, Uo() + b, j)) * Ut(i, j, a, b) + (gg(i, j, Uo() + a, Uo() + b) + gg(Uo() + a, Uo() + b, i, j) - gg(i, Uo() + b, Uo() + a, j) - gg(Uo() + a, j, i, Uo() + b)) * (kron(i, j) * Uga(a, b) - sum(sum(Ut(j, k, a, Ulo(j, k, a) + x) * Ut(i, k, b, (Ulo(j, k, a) + x)) for x in range(Uln(j, k, a))) for k in range(Uo()))) for i in range(Uo()) for a in range(Uv()) for j in range(Uo()) for b in range(Uv())) + sum(sum(Ut(i, j, a, Ulo(i, j, a) + x) * sum(sum(Ut(i, j, c, Ulo(i, j, c) + y) * gg(Uo() + a, Uo() + c, Uo() + (Ulo(i, j, a) + x), Uo() + (Ulo(i, j, c) + y)) for y in range(Uln(i, j, c))) for c in range(Uv())) for x in range(Uln(i, j, a))) for i in range(Uo()) for j in range(Uo()) for a in range(Uv())) / 2) / 2
UEv = UEn()

def Ans() -> Nat: ...
def Anp() -> Nat: ...
def Anh() -> Nat: ...
def Alm() -> Nat: ...
def Ale(s: Nat) -> Real: ...
def Ace(s: Nat, k: Nat) -> Real: ...
def AL(s: Nat) -> Nat: ...
def Ash(p: Nat) -> Nat: ...
def Apw(p: Nat, k: Nat) -> Nat: ...
def Aoff(m: Nat) -> Nat: ...
def Ahp(h: Nat) -> Nat: ...
def Aht(h: Nat, k: Nat) -> Nat: ...
@table(Ans())
def Aex(s: Nat) -> Real:
    return exp(Ale(s))
def Ahid(p: Nat, q: Nat, t: Nat, u: Nat, v: Nat) -> Nat:
    return Aoff(tri(Ash(p), Ash(q))) + simplex(t, u, v)
assert all(Ash(p) < 200 and all(Apw(p, k) <= AL(Ash(p)) for k in range(3)) for p in range(Anp()))
assert all(Ahp(Ahid(p, q, t, u, v)) == tri(Ash(p), Ash(q)) and Aht(Ahid(p, q, t, u, v), 0) == t and Aht(Ahid(p, q, t, u, v), 1) == u and Aht(Ahid(p, q, t, u, v), 2) == v for p in range(Anp()) for q in range(Anp()) for t in range(Apw(p, 0) + Apw(q, 0) + 1) for u in range(Apw(p, 1) + Apw(q, 1) + 1) for v in range(Apw(p, 2) + Apw(q, 2) + 1))
@table(tri(Ans(), 0))
def Ape(m: Nat) -> Real:
    return Aex(tr1(m)) + Aex(tr2(m))
@table(tri(Ans(), 0), 3)
def Apc(m: Nat, k: Nat) -> Real:
    return (Aex(tr1(m)) * Ace(tr1(m), k) + Aex(tr2(m)) * Ace(tr2(m), k)) / Ape(m)
def Apl(m: Nat) -> Nat:
    return AL(tr1(m)) + AL(tr2(m))
@table(Ans(), Ans(), 3, Alm() + 1, Alm() + 1, 2 * Alm() + 2)
def AE(s: Nat, r: Nat, k: Nat, i: Nat, j: Nat, t: Nat) -> Real:
    return 0 if i + j < t or AL(s) < i or AL(r) < j else ((0 if t == 0 else 1 / (2 * (Aex(s) + Aex(r))) * AE(s, r, k, i - 1, j, t - 1)) + Aex(r) * (Ace(r, k) - Ace(s, k)) / (Aex(s) + Aex(r)) * AE(s, r, k, i - 1, j, t) + (t + 1) * AE(s, r, k, i - 1, j, t + 1)) if i > 0 else ((0 if t == 0 else 1 / (2 * (Aex(s) + Aex(r))) * AE(s, r, k, i, j - 1, t - 1)) + Aex(s) * (Ace(s, k) - Ace(r, k)) / (Aex(s) + Aex(r)) * AE(s, r, k, i, j - 1, t) + (t + 1) * AE(s, r, k, i, j - 1, t + 1)) if j > 0 else exp(-(Aex(s) * Aex(r) / (Aex(s) + Aex(r))) * (Ace(s, k) - Ace(r, k)) ** 2)

Akn = Y1n(3)
def Akc(t: Nat) -> Real:
    return Y1c(3, t)
def Aka(t: Nat) -> Real:
    return Y1a(3, t)

def Ar() -> Nat: ...
def Acn(a: Nat) -> Nat: ...
def Aci(a: Nat, z: Nat) -> Nat: ...
def Acv(a: Nat, z: Nat) -> Real: ...
def AC(a: Nat, b: Nat) -> Real: ...
@table(Anp(), Anp())
def AS0(p: Nat, q: Nat) -> Real:
    return prod(qm_overlap(Aex(Ash(p)), Ace(Ash(p), k), Apw(p, k), Aex(Ash(q)), Ace(Ash(q), k), Apw(q, k)) for k in range(3))
@table(Ar(), Ar())
def AS(a: Nat, b: Nat) -> Real:
    return sum(Acv(a, y) * sum(Acv(b, z) * AS0(Aci(a, y), Aci(b, z)) for z in range(Acn(b))) for y in range(Acn(a)))
@table(Ar(), Ar())
def ASC(i: Nat, p: Nat) -> Real:
    return sum(AS(p, q) * AC(i, q) for q in range(Ar()))
@table(Ar(), Ar())
def AW(i: Nat, j: Nat) -> Real:
    return sum(AC(j, p) * ASC(i, p) for p in range(Ar())) - sum(AW(k, j) * AW(k, i) / AW(k, k) for k in range(i))
@table(Ar(), Ar())
def AU(i: Nat, p: Nat) -> Real:
    return (AC(i, p) - sum(AW(k, i) / sqrt(AW(k, k)) * AU(k, p) for k in range(i))) / sqrt(AW(i, i))
assert Ar() <= 200 and Anp() <= 200 and all(Aci(a, z) < Anp() for a in range(Ar()) for z in range(Acn(a))) and all(0 < AW(i, i) for i in range(Ar()))
@table(Ar(), Anp())
def ACh(b: Nat, p: Nat) -> Real:
    return sum(Acv(b, z) * kron(Aci(b, z), p) for z in range(Acn(b)))
@table(Ar(), Anp())
def APh(a: Nat, p: Nat) -> Real:
    return sum(AU(a, b) * ACh(b, p) for b in range(Ar()))
def AF0(m: Nat, l: Nat, n: Nat) -> Real:
    d = nsq(Apc(m, 0) - Apc(l, 0), Apc(m, 1) - Apc(l, 1), Apc(m, 2) - Apc(l, 2))
    p = Ape(m) * Ape(l) / (Ape(m) + Ape(l))
    return sqrt(PI / (Ape(m) + Ape(l))) ** 3 * sum(Akc(t) * gof(p, abs(Aka(t)), d, n) for t in range(Akn))
Arr = tri(Ar(), 0)
App = tri(Anp(), 0)
@table(tri(Ans(), 0), tri(Ans(), 0), 4 * Alm() + 1)
def AF1(m: Nat, l: Nat, n: Nat) -> Real:
    return AF0(m, l, n) if l <= m and n <= Apl(m) + Apl(l) else 0
def AF(m: Nat, l: Nat, n: Nat) -> Real:
    return AF1(m, l, n) if l <= m and n <= Apl(m) + Apl(l) else AF0(m, l, n)
def AH0(h: Nat, g: Nat, x0: Real, x1: Real, x2: Real) -> Real:
    return sgn(Aht(g, 0) + Aht(g, 1) + Aht(g, 2), sum(hcx((Aht(h, 0) + Aht(g, 0)), i0, x0, sum(hcx((Aht(h, 1) + Aht(g, 1)), i1, x1, sum(hcx((Aht(h, 2) + Aht(g, 2)), i2, x2, AF(Ahp(h), Ahp(g), (Aht(h, 0) + Aht(g, 0)) - i0 + ((Aht(h, 1) + Aht(g, 1)) - i1) + ((Aht(h, 2) + Aht(g, 2)) - i2))) for i2 in range((Aht(h, 2) + Aht(g, 2)) // 2 + 1))) for i1 in range((Aht(h, 1) + Aht(g, 1)) // 2 + 1))) for i0 in range((Aht(h, 0) + Aht(g, 0)) // 2 + 1)))
@table(Anh(), Anh())
def AHH(h: Nat, g: Nat) -> Real:
    return AH0(h, g, Apc(Ahp(h), 0) - Apc(Ahp(g), 0), Apc(Ahp(h), 1) - Apc(Ahp(g), 1), Apc(Ahp(h), 2) - Apc(Ahp(g), 2)) if g <= h else 0
@table(Anh(), App)
def AJ1(x: Nat, m: Nat) -> Real:
    return sum(AE(Ash(tr1(m)), Ash(tr2(m)), 0, Apw(tr1(m), 0), Apw(tr2(m), 0), t0) * sum(AE(Ash(tr1(m)), Ash(tr2(m)), 1, Apw(tr1(m), 1), Apw(tr2(m), 1), t1) * sum(AE(Ash(tr1(m)), Ash(tr2(m)), 2, Apw(tr1(m), 2), Apw(tr2(m), 2), t2) * AHH(max(x, Ahid(tr1(m), tr2(m), t0, t1, t2)), min(x, Ahid(tr1(m), tr2(m), t0, t1, t2))) for t2 in range(Apw(tr1(m), 2) + Apw(tr2(m), 2) + 1)) for t1 in range(Apw(tr1(m), 1) + Apw(tr2(m), 1) + 1)) for t0 in range(Apw(tr1(m), 0) + Apw(tr2(m), 0) + 1))
@table(Anh(), Ar(), Anp())
def AJ2(x: Nat, a: Nat, q: Nat) -> Real:
    return sum(Acv(a, z) * AJ1(x, tri(Aci(a, z), q)) for z in range(Acn(a)))
@table(Anh(), Arr)
def AJ3(x: Nat, m: Nat) -> Real:
    return sum(Acv(tr2(m), z) * AJ2(x, tr1(m), Aci(tr2(m), z)) for z in range(Acn(tr2(m))))
@table(Arr, App)
def AJ4(x: Nat, m: Nat) -> Real:
    return sum(AE(Ash(tr1(m)), Ash(tr2(m)), 0, Apw(tr1(m), 0), Apw(tr2(m), 0), t0) * sum(AE(Ash(tr1(m)), Ash(tr2(m)), 1, Apw(tr1(m), 1), Apw(tr2(m), 1), t1) * sum(AE(Ash(tr1(m)), Ash(tr2(m)), 2, Apw(tr1(m), 2), Apw(tr2(m), 2), t2) * AJ3(Ahid(tr1(m), tr2(m), t0, t1, t2), x) for t2 in range(Apw(tr1(m), 2) + Apw(tr2(m), 2) + 1)) for t1 in range(Apw(tr1(m), 1) + Apw(tr2(m), 1) + 1)) for t0 in range(Apw(tr1(m), 0) + Apw(tr2(m), 0) + 1))
@table(Arr, Ar(), Anp())
def AJ5(x: Nat, a: Nat, q: Nat) -> Real:
    return sum(Acv(a, z) * AJ4(x, tri(Aci(a, z), q)) for z in range(Acn(a)))
@table(Arr, Arr)
def AJ6(x: Nat, m: Nat) -> Real:
    return sum(Acv(tr2(m), z) * AJ5(x, tr1(m), Aci(tr2(m), z)) for z in range(Acn(tr2(m))))
@table(Arr, Ar(), Ar())
def AJ7(x: Nat, a: Nat, q: Nat) -> Real:
    return sum(AU(a, z) * AJ6(x, tri(z, q)) for z in range(Ar()))
@table(Arr, Arr)
def AJ8(x: Nat, m: Nat) -> Real:
    return sum(AU(tr2(m), z) * AJ7(x, tr1(m), z) for z in range(Ar()))
@table(Arr, Ar(), Ar())
def AJ9(x: Nat, a: Nat, q: Nat) -> Real:
    return sum(AU(a, z) * AJ8(tri(z, q), x) for z in range(Ar()))
@table(Arr, Arr)
def AJ(x: Nat, m: Nat) -> Real:
    return sum(AU(tr2(m), z) * AJ9(x, tr1(m), z) for z in range(Ar()))

def Kn() -> Nat: ...
def Kt(j: Nat) -> Nat: ...
def Kw(j: Nat) -> Real: ...
def Kxd(j: Nat, k: Nat) -> Real: ...
def Kq(j: Nat) -> Real: ...
def Kz(a: Nat, p: Nat) -> Real: ...
def Kx(j: Nat, k: Nat) -> Real:
    return NX(j // 6, k) if j < 24 else Kxd(j, k)
def Kk(t: Nat) -> Real:
    return -Y2c(3, t + 1)
def Ke(t: Nat) -> Real:
    return abs(Y2a(3, t + 1))
@table(24 + Kn())
def Kc(j: Nat) -> Real:
    return Kk(Kt(j)) / sqrt(1 + Ke(Kt(j)) * abs(Kw(j))) ** 3
@table(24 + Kn())
def Ka(j: Nat) -> Real:
    return Ke(Kt(j)) / (1 + Ke(Kt(j)) * abs(Kw(j)))

def Wn() -> Nat: ...
def WN() -> Nat: ...
def Wla(p: Nat) -> Real: ...
def Wx(p: Nat, k: Nat) -> Real: ...
def Wpd(j: Nat, f: Nat) -> Nat: ...
def Wnh() -> Nat: ...
def Woff(s: Nat) -> Nat: ...
def Whs(h: Nat) -> Nat: ...
def Wht(h: Nat, k: Nat) -> Nat: ...
@table(3, WN())
def WP(f: Nat, j: Nat) -> Nat:
    return Wpd(j, f % 2) % Wn()
@table(Wn())
def Wa(p: Nat) -> Real:
    return exp(Wla(p))
def Wid(p: Nat, t: Nat, u: Nat, v: Nat) -> Nat:
    return Woff(Ash(p)) + simplex(t, u, v)
assert 0 < Wn() and all(Whs(Wid(p, t, u, v)) == Ash(p) and Wht(Wid(p, t, u, v), 0) == t and Wht(Wid(p, t, u, v), 1) == u and Wht(Wid(p, t, u, v), 2) == v for p in range(Anp()) for t in range(Apw(p, 0) + 1) for u in range(Apw(p, 1) + 1) for v in range(Apw(p, 2) + 1))
@table(Wn(), Ans(), 3, Alm() + 1, Alm() + 1)
def WE(p: Nat, s: Nat, k: Nat, i: Nat, t: Nat) -> Real:
    return qm_product(Wa(p), Wx(p, k), 0, Aex(s), Ace(s, k), i, t)
@table(Wn(), Ans(), 3)
def Wce(p: Nat, s: Nat, k: Nat) -> Real:
    return (Wa(p) * Wx(p, k) + Aex(s) * Ace(s, k)) / (Wa(p) + Aex(s))
def Wrf(p: Real, q: Real, d: Real, n: Nat) -> Real:
    r = p * q / (p + q)
    return sqrt(PI / (p + q)) ** 3 * sum(Akc(t) * gof(r, abs(Aka(t)), d, n) for t in range(Akn))
@table(WN(), Ans(), Ans(), 3)
def Wdx(j: Nat, s: Nat, r: Nat, k: Nat) -> Real:
    return Wce(WP(0, j), s, k) - Wce(WP(1, j), r, k)
def WF0(j: Nat, s: Nat, r: Nat, n: Nat) -> Real:
    return Wrf(Wa(WP(0, j)) + Aex(s), Wa(WP(1, j)) + Aex(r), nsq(Wdx(j, s, r, 0), Wdx(j, s, r, 1), Wdx(j, s, r, 2)), n)
@table(WN(), Ans(), Ans(), 2 * Alm() + 1)
def WF1(j: Nat, s: Nat, r: Nat, n: Nat) -> Real:
    return WF0(j, s, r, n) if n <= AL(s) + AL(r) else 0
def WF(j: Nat, s: Nat, r: Nat, n: Nat) -> Real:
    return WF1(j, s, r, n) if n <= AL(s) + AL(r) else WF0(j, s, r, n)
@table(WN(), Wnh(), Wnh())
def WH(j: Nat, h: Nat, g: Nat) -> Real:
    return sgn(Wht(g, 0) + Wht(g, 1) + Wht(g, 2), sum(hcx((Wht(h, 0) + Wht(g, 0)), i0, Wdx(j, Whs(h), Whs(g), 0), sum(hcx((Wht(h, 1) + Wht(g, 1)), i1, Wdx(j, Whs(h), Whs(g), 1), sum(hcx((Wht(h, 2) + Wht(g, 2)), i2, Wdx(j, Whs(h), Whs(g), 2), WF(j, Whs(h), Whs(g), (Wht(h, 0) + Wht(g, 0)) - i0 + ((Wht(h, 1) + Wht(g, 1)) - i1) + ((Wht(h, 2) + Wht(g, 2)) - i2))) for i2 in range((Wht(h, 2) + Wht(g, 2)) // 2 + 1))) for i1 in range((Wht(h, 1) + Wht(g, 1)) // 2 + 1))) for i0 in range((Wht(h, 0) + Wht(g, 0)) // 2 + 1)))
@table(WN(), Anp(), Anp())
def WJ1(j: Nat, q: Nat, p: Nat) -> Real:
    return sum(WE(WP(0, j), Ash(p), 0, Apw(p, 0), t0) * sum(WE(WP(0, j), Ash(p), 1, Apw(p, 1), t1) * sum(WE(WP(0, j), Ash(p), 2, Apw(p, 2), t2) * sum(WE(WP(1, j), Ash(q), 0, Apw(q, 0), u0) * sum(WE(WP(1, j), Ash(q), 1, Apw(q, 1), u1) * sum(WE(WP(1, j), Ash(q), 2, Apw(q, 2), u2) * WH(j, Wid(p, t0, t1, t2), Wid(q, u0, u1, u2)) for u2 in range(Apw(q, 2) + 1)) for u1 in range(Apw(q, 1) + 1)) for u0 in range(Apw(q, 0) + 1)) for t2 in range(Apw(p, 2) + 1)) for t1 in range(Apw(p, 1) + 1)) for t0 in range(Apw(p, 0) + 1))
@table(WN(), Ar(), Anp())
def WJ2(j: Nat, a: Nat, q: Nat) -> Real:
    return sum(Acv(a, z) * WJ1(j, q, Aci(a, z)) for z in range(Acn(a)))
@table(Ar(), Ar(), WN())
def WJ3(a: Nat, b: Nat, j: Nat) -> Real:
    return sum(Acv(b, z) * WJ2(j, a, Aci(b, z)) for z in range(Acn(b)))
def Wcd(i: Nat, k: Nat, j: Nat) -> Real: ...
@table(Ar(), Ar(), 8, 8)
def WJ4(a: Nat, b: Nat, i: Nat, k: Nat) -> Real:
    return sum(Wcd(i, k, j) * WJ3(a, b, j) for j in range(WN()))
@table(Ar(), Ar(), 8, 8)
def WJ5(a: Nat, b: Nat, i: Nat, k: Nat) -> Real:
    return sum(AU(a, z) * WJ4(z, b, i, k) for z in range(Ar()))
@table(Ar(), Ar(), 8, 8)
def WJ6(a: Nat, b: Nat, i: Nat, k: Nat) -> Real:
    return sum(AU(b, z) * WJ5(a, z, i, k) for z in range(Ar()))
@table(Wn(), Wn())
def Wse(p: Nat, q: Nat) -> Real:
    return prod(qm_product(Wa(p), Wx(p, k), 0, Wa(q), Wx(q, k), 0, 0) for k in range(3))
@table(Wn(), Wn(), 3)
def Wsc(p: Nat, q: Nat, k: Nat) -> Real:
    return (Wa(p) * Wx(p, k) + Wa(q) * Wx(q, k)) / (Wa(p) + Wa(q))
def Wss(p: Nat, q: Nat, r: Nat, s: Nat) -> Real:
    return Wse(p, r) * (Wse(q, s) * Wrf(Wa(p) + Wa(r), Wa(q) + Wa(s), nsq(Wsc(p, r, 0) - Wsc(q, s, 0), Wsc(p, r, 1) - Wsc(q, s, 1), Wsc(p, r, 2) - Wsc(q, s, 2)), 0))
@table(2, WN(), WN())
def WR(f: Nat, j: Nat, l: Nat) -> Real:
    return Wss(WP(0, j), WP(1, j), WP(f, l), WP(f + 1, l)) if l <= j else 0

def Zn(s: Nat) -> Nat: ...
def Za(s: Nat, i: Nat) -> Nat: ...
def Zb(s: Nat, i: Nat) -> Nat: ...
def Zi(s: Nat, p: Nat, q: Nat) -> Nat: ...
def Zlo(s: Nat, i: Nat) -> Nat: ...
def Zln(s: Nat, i: Nat) -> Nat: ...
def Zcb(y: Nat, s: Nat, i: Nat, j: Nat) -> Nat: ...
def Zcs(y: Nat, s: Nat, i: Nat) -> Real: ...
def unz(a: Nat, b: Nat, c: Nat) -> Real:
    return sgn(c, (a * 65536 + b * 256 + c) // 2)
assert 8 <= Ar() and all(all(Za(s, i) < Ar() and Zb(s, i) < Ar() and Zi(s, Za(s, i), Zb(s, i)) == i and Zi(s, Zb(s, i), Za(s, i)) == i and Zlo(s, i) + Zln(s, i) <= Zn(s) for i in range(Zn(s))) and all(Zi(s, p, q) < Zn(s) for p in range(Ar()) for q in range(Ar())) for s in range(2))
@table(2)
def Zs(s: Nat) -> Real:
    return sgn(s, 1)
@table(2, Ar(), Ar())
def Zk(s: Nat, p: Nat, q: Nat) -> Real:
    return kron(Za(s, Zi(s, p, q)), p) * kron(Zb(s, Zi(s, p, q)), q) + Zs(s) * (kron(Zb(s, Zi(s, p, q)), p) * kron(Za(s, Zi(s, p, q)), q))
def Zun(n: Nat) -> Nat:
    return 1048576 + n // 2 if n % 2 == 0 else 1048576 - n // 2
@table(2, Zn(0), Zn(0))
def ZQ(s: Nat, i: Nat, j: Nat) -> Nat:
    return Zun(Zcb(0, s, i, j) * 65536 + Zcb(1, s, i, j) * 256 + Zcb(2, s, i, j))
@table(2, Zn(0), Zn(0))
def ZC(s: Nat, i: Nat, j: Nat) -> Real:
    return (real(ZQ(s, i, j)) - 1048576) * Zcs(0, s, i) * Zcs(1, s, j)
@table(2, Zn(0), Zn(0))
def ZR(s: Nat, i: Nat, j: Nat) -> Real:
    return 2 * (AJ(tri(Za(s, i), Za(s, j)), tri(Zb(s, i), Zb(s, j))) + Zs(s) * AJ(tri(Za(s, i), Zb(s, j)), tri(Zb(s, i), Za(s, j))))
def Zrd(k: Nat, b: Nat, n: Nat, x: Real) -> Nat:
    return n if k == 0 else Zrd(k - 1, b // 2, n + b if n + b < x else n, x)
@table(2, Zn(0), Zn(0))
def ZRn(s: Nat, i: Nat, j: Nat) -> Nat:
    return Zrd(32, 2147483648, 0, (ZR(s, max(i, j), min(i, j)) * Zcs(1, s, max(i, j)) * Zcs(1, s, min(i, j)) + 1) * 1073741824 + 0.4999 + 32 * kron(max(i, j), min(i, j)))
def ZRu(s: Nat, i: Nat, j: Nat) -> Real:
    return real(ZRn(s, i, j)) / 1073741824 - 1
@table(2, Zn(0), Zn(0))
def ZN1(s: Nat, i: Nat, j: Nat) -> Nat:
    lo = Zlo(s, i)
    return sum(ZQ(s, i, lo + z) * ZRn(s, j, lo + z) for z in range(Zln(s, i))) + 1152921504606846976
@table(2, Zn(0), Zn(0))
def ZN2(s: Nat, i: Nat, j: Nat) -> Nat:
    lo = Zlo(s, i)
    return 1048576 * sum(ZRn(s, j, lo + z) for z in range(Zln(s, i)))
@table(2, Zn(0), Zn(0))
def ZPh(s: Nat, i: Nat, j: Nat) -> Nat:
    return (ZN1(s, i, j) - ZN2(s, i, j)) // 2147483648
@table(2, Zn(0), Zn(0))
def ZPl(s: Nat, i: Nat, j: Nat) -> Nat:
    return (ZN1(s, i, j) - ZN2(s, i, j)) % 2147483648
assert all(psd(Zn(s), lambda i, j: ZRu(s, i, j) - Zcs(1, s, i) * Zcs(1, s, j) * ZR(s, i, j)) for s in range(2))
assert all(ZN2(s, i, j) <= ZN1(s, i, j) for s in range(2) for i in range(Zn(s)) for j in range(Zn(s)))
@table(2, Zn(0))
def ZSQ(s: Nat, i: Nat) -> Real:
    return sum(real(ZQ(s, i, Zlo(s, i) + z)) - 1048576 for z in range(Zln(s, i)))
def Zdt(s: Nat, i: Nat, j: Nat, lo: Nat) -> Real:
    return 2147483648 * (real(sum(ZQ(s, j, lo + z) * ZPh(s, i, lo + z) for z in range(Zln(s, j)))) - 1048576 * real(sum(ZPh(s, i, lo + z) for z in range(Zln(s, j))))) + (real(sum(ZQ(s, j, lo + z) * ZPl(s, i, lo + z) for z in range(Zln(s, j)))) - 1048576 * real(sum(ZPl(s, i, lo + z) for z in range(Zln(s, j)))))
def ZG(s: Nat, i: Nat, j: Nat) -> Real:
    return Zcs(0, s, i) * Zcs(0, s, j) * ((Zdt(s, i, j, Zlo(s, j)) - 1152921504606846976 * ZSQ(s, j)) / 1073741824 - ZSQ(s, i) * ZSQ(s, j))
@table(2, Zn(0), Zn(0))
def ZZ(s: Nat, i: Nat, j: Nat) -> Real:
    return (ZC(s, i, j) if Zlo(s, i) <= j and j < Zlo(s, i) + Zln(s, i) else 0) - (0 if i < j else (2 - kron(i, j)) * ZG(s, i, j)) / 2
@table(2, Zn(0), 8, 8)
def ZW0(s: Nat, j: Nat, i: Nat, k: Nat) -> Real:
    return WJ6(Za(s, j), Zb(s, j), i, k) + Zs(s) * WJ6(Zb(s, j), Za(s, j), i, k)
@table(2, Zn(0), 8, 8)
def ZW(s: Nat, j: Nat, i: Nat, k: Nat) -> Real:
    return sum(ZC(s, j, Zlo(s, j) + z) * ZW0(s, Zlo(s, j) + z, i, k) for z in range(Zln(s, j)))
def ZT(p: Nat, q: Nat, r: Nat, t: Nat) -> Real:
    return sum(Zk(s, p, q) * (Zk(s, r, t) * ZZ(s, Zi(s, p, q), Zi(s, r, t)) - (2 * ZW(s, Zi(s, p, q), r, t) if r < 8 and t < 8 else 0)) for s in range(2))
@table(2, WN(), 8, 8)
def WC(f: Nat, j: Nat, i: Nat, k: Nat) -> Real:
    return Wcd(i, k, j) if f == 0 else Wcd(k, i, j)

def Bns() -> Nat: ...
def Bnp() -> Nat: ...
def Bnh() -> Nat: ...
def Blm() -> Nat: ...
def Ble(s: Nat) -> Real: ...
def Bce(s: Nat, k: Nat) -> Real: ...
def BL(s: Nat) -> Nat: ...
def Bsh(p: Nat) -> Nat: ...
def Bpw(p: Nat, k: Nat) -> Nat: ...
def Boff(m: Nat) -> Nat: ...
def Bhp(h: Nat) -> Nat: ...
def Bht(h: Nat, k: Nat) -> Nat: ...
@table(Bns())
def Bex(s: Nat) -> Real:
    return exp(Ble(s))
def Bhid(p: Nat, q: Nat, t: Nat, u: Nat, v: Nat) -> Nat:
    return Boff(tri(Bsh(p), Bsh(q))) + simplex(t, u, v)
assert all(Bsh(p) < 200 and all(Bpw(p, k) <= BL(Bsh(p)) for k in range(3)) for p in range(Bnp()))
assert all(Bhp(Bhid(p, q, t, u, v)) == tri(Bsh(p), Bsh(q)) and Bht(Bhid(p, q, t, u, v), 0) == t and Bht(Bhid(p, q, t, u, v), 1) == u and Bht(Bhid(p, q, t, u, v), 2) == v for p in range(Bnp()) for q in range(Bnp()) for t in range(Bpw(p, 0) + Bpw(q, 0) + 1) for u in range(Bpw(p, 1) + Bpw(q, 1) + 1) for v in range(Bpw(p, 2) + Bpw(q, 2) + 1))
@table(tri(Bns(), 0))
def Bpe(m: Nat) -> Real:
    return Bex(tr1(m)) + Bex(tr2(m))
@table(tri(Bns(), 0), 3)
def Bpc(m: Nat, k: Nat) -> Real:
    return (Bex(tr1(m)) * Bce(tr1(m), k) + Bex(tr2(m)) * Bce(tr2(m), k)) / Bpe(m)
def Bpl(m: Nat) -> Nat:
    return BL(tr1(m)) + BL(tr2(m))
@table(Bns(), Bns(), 3, Blm() + 1, Blm() + 1, 2 * Blm() + 2)
def BE(s: Nat, r: Nat, k: Nat, i: Nat, j: Nat, t: Nat) -> Real:
    return 0 if i + j < t or BL(s) < i or BL(r) < j else ((0 if t == 0 else 1 / (2 * (Bex(s) + Bex(r))) * BE(s, r, k, i - 1, j, t - 1)) + Bex(r) * (Bce(r, k) - Bce(s, k)) / (Bex(s) + Bex(r)) * BE(s, r, k, i - 1, j, t) + (t + 1) * BE(s, r, k, i - 1, j, t + 1)) if i > 0 else ((0 if t == 0 else 1 / (2 * (Bex(s) + Bex(r))) * BE(s, r, k, i, j - 1, t - 1)) + Bex(s) * (Bce(s, k) - Bce(r, k)) / (Bex(s) + Bex(r)) * BE(s, r, k, i, j - 1, t) + (t + 1) * BE(s, r, k, i, j - 1, t + 1)) if j > 0 else exp(-(Bex(s) * Bex(r) / (Bex(s) + Bex(r))) * (Bce(s, k) - Bce(r, k)) ** 2)

def Png() -> Nat: ...
Pn = Png() * 12
def Pla(j: Nat) -> Real: ...
def Plm(j: Nat) -> Real: ...
def Pxd(j: Nat, k: Nat) -> Real: ...
def Pcc(j: Nat) -> Real: ...
def Pk0(s: Nat) -> Real: ...
@table(Pn)
def Pa(j: Nat) -> Real:
    return exp(Pla(j))
@table(Pn, 3)
def Px(j: Nat, k: Nat) -> Real:
    return NX(j // 24, k) if j < 96 else Pxd(j, k)
@table(2, Pn)
def Pk(s: Nat, j: Nat) -> Real:
    return -exp(Plm(j)) if s == 0 else 2 * Pa(j) * exp(Plm(j)) - (Pcc(j) if j < 96 else 0)
def Pnd(c: Real, b: Real, d: Real, h: Real) -> Real:
    return exp(-b * d ** 2 + b * h ** 2 / 4) if c < 0 else exp(-b * d ** 2 - (b * h * (2 * abs(d) + h)) ** 2 / 8)
def Pdi(d: Real, h: Real) -> Real:
    return max(0, max(d, -d - 4 * h))
def Pds(j: Nat, x: Real, y: Real, z: Real, h: Real) -> Real:
    return Pa(j) * nsq(Pdi(x - Px(j, 0), h), Pdi(y - Px(j, 1), h), Pdi(z - Px(j, 2), h))
def Ptest(s: Nat, x: Real, y: Real, z: Real, h: Real) -> Nat:
    @table(Pn)
    def ds(j: Nat) -> Real:
        return Pds(j, x, y, z, h)
    @table(Pn)
    def ne(j: Nat) -> Nat:
        return 1 if ds(j) < 6.5 else 0
    @table(Png())
    def gn(g: Nat) -> Nat:
        return sum(ne(g * 12 + t) for t in range(12))
    @table(5, Pn)
    def tx(i: Nat, j: Nat) -> Real:
        return 0 if ne(j) == 0 else Pk(s, j) * Pnd(Pk(s, j), Pa(j), x + i * h - Px(j, 0), h)
    @table(5, Pn)
    def ty(i: Nat, j: Nat) -> Real:
        return 0 if ne(j) == 0 else Pnd(Pk(s, j), Pa(j), y + i * h - Px(j, 1), h)
    @table(5, Pn)
    def tz(i: Nat, j: Nat) -> Real:
        return 0 if ne(j) == 0 else Pnd(Pk(s, j), Pa(j), z + i * h - Px(j, 2), h)
    far = Pk0(s) + sum(min(Pk(s, j), 0) * exp(-ds(j)) if ne(j) == 0 else 0 for j in range(Pn))
    return sum(1 if far + sum(0 if gn(g) == 0 else sum(0 if ne(g * 12 + t) == 0 else tx(a, g * 12 + t) * ty(b, g * 12 + t) * tz(c, g * 12 + t) for t in range(12)) for g in range(Png())) < 0 else 0 for a in range(5) for b in range(5) for c in range(5))
def Pbad(d: Nat, s: Nat, x: Real, y: Real, z: Real, h: Real) -> Nat:
    return 1 if d == 0 else 0 if Ptest(s, x, y, z, h) == 0 else sum(Pbad(d - 1, s, x + (i % 2) * (2 * h), y + (i // 2 % 2) * (2 * h), z + (i // 4) * (2 * h), h / 2) for i in range(8))
assert all(Pbad(Png(), s, -64, -64, -64, 32) == 0 for s in range(2))
assert all(abs(Px(j, k)) <= 24 for j in range(Pn) for k in range(3))
assert all(0 <= Pk0(s) + sum(min(Pk(s, j), 0) * exp(-(Pa(j) * 1600)) for j in range(Pn)) for s in range(2))
def Plam(j: Nat) -> Real:
    return exp(Plm(j)) * (2 * Pa(j) * sqrt(Pa(j) / PI) ** 3)

def boy0(x: Real) -> Real:
    return boys(0, x) if x < 0.000001 else sqrt(PI) / 2 * (erf(sqrt(x)) / sqrt(x))
def cou(a: Real, b: Real, d: Real) -> Real:
    return PI * sqrt(PI) / (2 * a * b * sqrt(b + a)) * boy0(b * a / (b + a) * d)

def PWn(z: Nat) -> Nat: ...
def PWc(z: Nat, t: Nat) -> Real: ...
def PWa(z: Nat, t: Nat) -> Real: ...
def PUn(z: Nat) -> Nat:
    return Y2n(0) + 6 + 1
@table(4, PUn(0))
def PUc(z: Nat, t: Nat) -> Real:
    return -NZ(z) * Y2c(0, t) if t < Y2n(0) else Kq(z * 6 + (t - Y2n(0))) * Kc(z * 6 + (t - Y2n(0))) if t < Y2n(0) + 6 else -par(2) / 4
@table(4, PUn(0))
def PUa(z: Nat, t: Nat) -> Real:
    return Y2a(0, t) if t < Y2n(0) else Ka(z * 6 + (t - Y2n(0))) if t < Y2n(0) + 6 else 0
def PCn(z: Nat) -> Nat:
    return 24 + 1
def PCc(z: Nat, t: Nat) -> Real:
    return Pcc(z * 24 + t) if t < 24 else -Pk0(1) / 4
def PCa(z: Nat, t: Nat) -> Real:
    return Pa(z * 24 + t) if t < 24 else 0
def POn(z: Nat) -> Nat:
    return 1
def POc(z: Nat, t: Nat) -> Real:
    return 1
def POa(z: Nat, t: Nat) -> Real:
    return 0
def PVn(z: Nat) -> Nat:
    return PWn(z) * PUn(z)
@table(4, PVn(0))
def PVc(z: Nat, t: Nat) -> Real:
    return PWc(z, t // PUn(z)) * PUc(z, t % PUn(z))
@table(4, PVn(0))
def PVa(z: Nat, t: Nat) -> Real:
    return abs(PWa(z, t // PUn(z))) + abs(PUa(z, t % PUn(z)))
def PSn(z: Nat) -> Nat:
    return PUn(z) * PUn(z)
def PSc(z: Nat, t: Nat) -> Real:
    return PUc(z, t // PUn(z)) * (0 if t // PUn(z) < t % PUn(z) else 2 - kron(t // PUn(z), t % PUn(z))) * PUc(z, t % PUn(z))
def PSa(z: Nat, t: Nat) -> Real:
    return abs(PUa(z, t // PUn(z))) + abs(PUa(z, t % PUn(z)))
def PZn(z: Nat) -> Nat:
    return PWn(z) * PSn(z)
@table(4, PZn(0))
def PZc(z: Nat, t: Nat) -> Real:
    return PWc(z, t // PSn(z)) * PSc(z, t % PSn(z))
@table(4, PZn(0))
def PZa(z: Nat, t: Nat) -> Real:
    return abs(PWa(z, t // PSn(z))) + abs(PSa(z, t % PSn(z)))
def RPy(z: Nat) -> Real:
    return 0
def RPe(z: Nat) -> Real:
    return par(4 + z)
@table(4, MN + 3)
def RPP(z: Nat, i: Nat) -> Real:
    return sum(max(PWc(z, t), 0) * exp(-abs(PWa(z, t)) * msh(i)) for t in range(PWn(z)))
@table(4, MN + 3)
def RPM(z: Nat, i: Nat) -> Real:
    return sum(max(-PWc(z, t), 0) * exp(-abs(PWa(z, t)) * msh(i)) for t in range(PWn(z)))
@table(4, MN + 3)
def RPQ(z: Nat, i: Nat) -> Real:
    return sum(max(PCc(z, t), 0) * exp(-abs(PCa(z, t)) * msh(i)) for t in range(PCn(z))) + sum(max(PUc(z, t), 0) * exp(-abs(PUa(z, t)) * msh(i)) for t in range(PUn(z))) + max(RPy(z), 0) * myk(i) + RPe(z) / msh(i)
@table(4, MN + 3)
def RPN(z: Nat, i: Nat) -> Real:
    return sum(max(-PCc(z, t), 0) * exp(-abs(PCa(z, t)) * msh(i)) for t in range(PCn(z))) + sum(max(-PUc(z, t), 0) * exp(-abs(PUa(z, t)) * msh(i)) for t in range(PUn(z))) + max(-RPy(z), 0) * myk(i)
@table(4, MN + 3)
def RPA(z: Nat, i: Nat) -> Real:
    return 1 + RPP(z, i) * RPN(z, i) + RPM(z, i) * RPQ(z, i)
@table(4, MN + 3)
def RPB(z: Nat, i: Nat) -> Real:
    return RPP(z, i) * RPQ(z, i) + RPM(z, i) * RPN(z, i)
assert all(all((RPA(z, i + 1) <= RPB(z, i + 1) and RPA(z, i + 2) <= RPB(z, i + 1) + MQ * (RPB(z, i + 1) - RPB(z, i))) and RPM(z, i + 1) <= RPP(z, i + 1) and RPM(z, i + 2) <= RPP(z, i + 1) + MQ * (RPP(z, i + 1) - RPP(z, i)) for i in range(MN)) and max(-RPy(z), 0) * sqrt(msh(1)) <= RPe(z) and 0 <= sum(min(PWc(z, t), PWc(z, t) * exp(-abs(PWa(z, t)) * msh(1))) for t in range(PWn(z))) and 1 <= sum(min(PWc(z, t), PWc(z, t) * exp(-abs(PWa(z, t)) * msh(1))) for t in range(PWn(z))) * (sum(min(PCc(z, t), PCc(z, t) * exp(-abs(PCa(z, t)) * msh(1))) for t in range(PCn(z))) + sum(min(PUc(z, t), PUc(z, t) * exp(-abs(PUa(z, t)) * msh(1))) for t in range(PUn(z))) + max(RPy(z), 0) * myk(1) + (RPe(z) - max(-RPy(z), 0) * sqrt(msh(1))) / msh(1)) and 0 <= sum(PWc(z, t) if PWa(z, t) == 0 else min(0, PWc(z, t) * exp(-abs(PWa(z, t)) * msh(MN + 1))) for t in range(PWn(z))) and 1 <= sum(PWc(z, t) if PWa(z, t) == 0 else min(0, PWc(z, t) * exp(-abs(PWa(z, t)) * msh(MN + 1))) for t in range(PWn(z))) * (sum(PCc(z, t) if PCa(z, t) == 0 else min(0, PCc(z, t) * exp(-abs(PCa(z, t)) * msh(MN + 1))) for t in range(PCn(z))) + sum(PUc(z, t) if PUa(z, t) == 0 else min(0, PUc(z, t) * exp(-abs(PUa(z, t)) * msh(MN + 1))) for t in range(PUn(z))) - max(-RPy(z), 0) * myk(MN + 1)) for z in range(4))
def PWx(z: Nat, k: Nat) -> Real:
    return NX(z, k)

def PWF0(z: Nat, m: Nat, n: Nat) -> Real:
    d = nsq(Bpc(m, 0) - PWx(z, 0), Bpc(m, 1) - PWx(z, 1), Bpc(m, 2) - PWx(z, 2))
    return sum(0 if PWc(z, t) == 0 else PWc(z, t) * gof(Bpe(m), abs(PWa(z, t)), d, n) for t in range(PWn(z)))
def PWcut() -> Nat: ...
@table(4, tri(Bns(), 0), 2 * Blm() + 1)
def PWF1(z: Nat, m: Nat, n: Nat) -> Real:
    return PWF0(z, m, n) if n + PWcut() <= Bpl(m) else 0
def PWF(z: Nat, m: Nat, n: Nat) -> Real:
    return PWF1(z, m, n) if n + PWcut() <= Bpl(m) else PWF0(z, m, n)
def PWH0(z: Nat, h: Nat) -> Real:
    x0 = Bpc(Bhp(h), 0) - PWx(z, 0)
    x1 = Bpc(Bhp(h), 1) - PWx(z, 1)
    x2 = Bpc(Bhp(h), 2) - PWx(z, 2)
    return sum(hcx(Bht(h, 0), i0, x0, sum(hcx(Bht(h, 1), i1, x1, sum(hcx(Bht(h, 2), i2, x2, PWF(z, Bhp(h), Bht(h, 0) - i0 + (Bht(h, 1) - i1) + (Bht(h, 2) - i2))) for i2 in range(Bht(h, 2) // 2 + 1))) for i1 in range(Bht(h, 1) // 2 + 1))) for i0 in range(Bht(h, 0) // 2 + 1))
@table(4, Bnh())
def PWH1(z: Nat, h: Nat) -> Real:
    return PWH0(z, h) if Bht(h, 0) + Bht(h, 1) + Bht(h, 2) + PWcut() <= Bpl(Bhp(h)) else 0
def PWH(z: Nat, h: Nat) -> Real:
    return PWH1(z, h) if Bht(h, 0) + Bht(h, 1) + Bht(h, 2) + PWcut() <= Bpl(Bhp(h)) else PWH0(z, h)
def PWM(z: Nat, p: Nat, q: Nat) -> Real:
    return sum(BE(Bsh(p), Bsh(q), 0, Bpw(p, 0), Bpw(q, 0), t0) * sum(BE(Bsh(p), Bsh(q), 1, Bpw(p, 1), Bpw(q, 1), t1) * sum(BE(Bsh(p), Bsh(q), 2, Bpw(p, 2), Bpw(q, 2), t2) * PWH(z, Bhid(p, q, t0, t1, t2)) for t2 in range(Bpw(p, 2) + Bpw(q, 2) + 1)) for t1 in range(Bpw(p, 1) + Bpw(q, 1) + 1)) for t0 in range(Bpw(p, 0) + Bpw(q, 0) + 1))
def PUx(z: Nat, k: Nat) -> Real:
    return NX(z, k)

def PUF0(z: Nat, m: Nat, n: Nat) -> Real:
    d = nsq(Bpc(m, 0) - PUx(z, 0), Bpc(m, 1) - PUx(z, 1), Bpc(m, 2) - PUx(z, 2))
    return sum(0 if PUc(z, t) == 0 else PUc(z, t) * gof(Bpe(m), abs(PUa(z, t)), d, n) for t in range(PUn(z)))
def PUcut() -> Nat: ...
@table(4, tri(Bns(), 0), 2 * Blm() + 1)
def PUF1(z: Nat, m: Nat, n: Nat) -> Real:
    return PUF0(z, m, n) if n + PUcut() <= Bpl(m) else 0
def PUF(z: Nat, m: Nat, n: Nat) -> Real:
    return PUF1(z, m, n) if n + PUcut() <= Bpl(m) else PUF0(z, m, n)
def PUH0(z: Nat, h: Nat) -> Real:
    x0 = Bpc(Bhp(h), 0) - PUx(z, 0)
    x1 = Bpc(Bhp(h), 1) - PUx(z, 1)
    x2 = Bpc(Bhp(h), 2) - PUx(z, 2)
    return sum(hcx(Bht(h, 0), i0, x0, sum(hcx(Bht(h, 1), i1, x1, sum(hcx(Bht(h, 2), i2, x2, PUF(z, Bhp(h), Bht(h, 0) - i0 + (Bht(h, 1) - i1) + (Bht(h, 2) - i2))) for i2 in range(Bht(h, 2) // 2 + 1))) for i1 in range(Bht(h, 1) // 2 + 1))) for i0 in range(Bht(h, 0) // 2 + 1))
@table(4, Bnh())
def PUH1(z: Nat, h: Nat) -> Real:
    return PUH0(z, h) if Bht(h, 0) + Bht(h, 1) + Bht(h, 2) + PUcut() <= Bpl(Bhp(h)) else 0
def PUH(z: Nat, h: Nat) -> Real:
    return PUH1(z, h) if Bht(h, 0) + Bht(h, 1) + Bht(h, 2) + PUcut() <= Bpl(Bhp(h)) else PUH0(z, h)
def PUM(z: Nat, p: Nat, q: Nat) -> Real:
    return sum(BE(Bsh(p), Bsh(q), 0, Bpw(p, 0), Bpw(q, 0), t0) * sum(BE(Bsh(p), Bsh(q), 1, Bpw(p, 1), Bpw(q, 1), t1) * sum(BE(Bsh(p), Bsh(q), 2, Bpw(p, 2), Bpw(q, 2), t2) * PUH(z, Bhid(p, q, t0, t1, t2)) for t2 in range(Bpw(p, 2) + Bpw(q, 2) + 1)) for t1 in range(Bpw(p, 1) + Bpw(q, 1) + 1)) for t0 in range(Bpw(p, 0) + Bpw(q, 0) + 1))
def PVx(z: Nat, k: Nat) -> Real:
    return NX(z, k)

def PVF0(z: Nat, m: Nat, n: Nat) -> Real:
    d = nsq(Bpc(m, 0) - PVx(z, 0), Bpc(m, 1) - PVx(z, 1), Bpc(m, 2) - PVx(z, 2))
    return sum(0 if PVc(z, t) == 0 else PVc(z, t) * gof(Bpe(m), abs(PVa(z, t)), d, n) for t in range(PVn(z)))
def PVcut() -> Nat: ...
@table(4, tri(Bns(), 0), 2 * Blm() + 1)
def PVF1(z: Nat, m: Nat, n: Nat) -> Real:
    return PVF0(z, m, n) if n + PVcut() <= Bpl(m) else 0
def PVF(z: Nat, m: Nat, n: Nat) -> Real:
    return PVF1(z, m, n) if n + PVcut() <= Bpl(m) else PVF0(z, m, n)
def PVH0(z: Nat, h: Nat) -> Real:
    x0 = Bpc(Bhp(h), 0) - PVx(z, 0)
    x1 = Bpc(Bhp(h), 1) - PVx(z, 1)
    x2 = Bpc(Bhp(h), 2) - PVx(z, 2)
    return sum(hcx(Bht(h, 0), i0, x0, sum(hcx(Bht(h, 1), i1, x1, sum(hcx(Bht(h, 2), i2, x2, PVF(z, Bhp(h), Bht(h, 0) - i0 + (Bht(h, 1) - i1) + (Bht(h, 2) - i2))) for i2 in range(Bht(h, 2) // 2 + 1))) for i1 in range(Bht(h, 1) // 2 + 1))) for i0 in range(Bht(h, 0) // 2 + 1))
@table(4, Bnh())
def PVH1(z: Nat, h: Nat) -> Real:
    return PVH0(z, h) if Bht(h, 0) + Bht(h, 1) + Bht(h, 2) + PVcut() <= Bpl(Bhp(h)) else 0
def PVH(z: Nat, h: Nat) -> Real:
    return PVH1(z, h) if Bht(h, 0) + Bht(h, 1) + Bht(h, 2) + PVcut() <= Bpl(Bhp(h)) else PVH0(z, h)
def PVM(z: Nat, p: Nat, q: Nat) -> Real:
    return sum(BE(Bsh(p), Bsh(q), 0, Bpw(p, 0), Bpw(q, 0), t0) * sum(BE(Bsh(p), Bsh(q), 1, Bpw(p, 1), Bpw(q, 1), t1) * sum(BE(Bsh(p), Bsh(q), 2, Bpw(p, 2), Bpw(q, 2), t2) * PVH(z, Bhid(p, q, t0, t1, t2)) for t2 in range(Bpw(p, 2) + Bpw(q, 2) + 1)) for t1 in range(Bpw(p, 1) + Bpw(q, 1) + 1)) for t0 in range(Bpw(p, 0) + Bpw(q, 0) + 1))
def PZx(z: Nat, k: Nat) -> Real:
    return NX(z, k)

PZT = tri(PUn(0), 0)
@table(PZn(0))
def PZen(t: Nat) -> Nat:
    return t // PSn(0) * PZT + tri(t % PSn(0) // PUn(0), t % PUn(0))
@table(PWn(0) * PZT)
def PZde(k: Nat) -> Nat:
    return k // PZT * PSn(0) + tr1(k % PZT) * PUn(0) + tr2(k % PZT)
@table(4, tri(Bns(), 0))
def PZd(z: Nat, m: Nat) -> Real:
    return nsq(Bpc(m, 0) - PZx(z, 0), Bpc(m, 1) - PZx(z, 1), Bpc(m, 2) - PZx(z, 2))
def gpre(p: Real, a: Real, d: Real) -> Real:
    s = p + a
    u = PI / s
    return u * sqrt(u) * exp(-(p * a / s) * d)
@table(4, tri(Bns(), 0), PWn(0) * PZT)
def PZG(z: Nat, m: Nat, k: Nat) -> Real:
    return PZc(z, PZde(k)) * gpre(Bpe(m), PZa(z, PZde(k)), PZd(z, m))
def PZF0(z: Nat, m: Nat, n: Nat) -> Real:
    return (-2 * Bpe(m)) ** n * sum((PZG(z, m, PZen(t)) if n == 0 else PZG(z, m, PZen(t)) * (PZa(z, t) / (Bpe(m) + PZa(z, t))) ** n) if PZde(PZen(t)) == t else 0 if PZc(z, t) == 0 else PZc(z, t) * gpre(Bpe(m), PZa(z, t), PZd(z, m)) * (PZa(z, t) / (Bpe(m) + PZa(z, t))) ** n for t in range(PZn(z)))
def PZF00(z: Nat, m: Nat, n: Nat) -> Real:
    d = nsq(Bpc(m, 0) - PZx(z, 0), Bpc(m, 1) - PZx(z, 1), Bpc(m, 2) - PZx(z, 2))
    return sum(0 if PZc(z, t) == 0 else PZc(z, t) * gof(Bpe(m), abs(PZa(z, t)), d, n) for t in range(PZn(z)))
def PZcut() -> Nat: ...
@table(4, tri(Bns(), 0), 2 * Blm() + 1)
def PZF1(z: Nat, m: Nat, n: Nat) -> Real:
    return PZF0(z, m, n) if n + PZcut() <= Bpl(m) else 0
def PZF(z: Nat, m: Nat, n: Nat) -> Real:
    return PZF1(z, m, n) if n + PZcut() <= Bpl(m) else PZF0(z, m, n)
def PZH0(z: Nat, h: Nat) -> Real:
    x0 = Bpc(Bhp(h), 0) - PZx(z, 0)
    x1 = Bpc(Bhp(h), 1) - PZx(z, 1)
    x2 = Bpc(Bhp(h), 2) - PZx(z, 2)
    return sum(hcx(Bht(h, 0), i0, x0, sum(hcx(Bht(h, 1), i1, x1, sum(hcx(Bht(h, 2), i2, x2, PZF(z, Bhp(h), Bht(h, 0) - i0 + (Bht(h, 1) - i1) + (Bht(h, 2) - i2))) for i2 in range(Bht(h, 2) // 2 + 1))) for i1 in range(Bht(h, 1) // 2 + 1))) for i0 in range(Bht(h, 0) // 2 + 1))
@table(4, Bnh())
def PZH1(z: Nat, h: Nat) -> Real:
    return PZH0(z, h) if Bht(h, 0) + Bht(h, 1) + Bht(h, 2) + PZcut() <= Bpl(Bhp(h)) else 0
def PZH(z: Nat, h: Nat) -> Real:
    return PZH1(z, h) if Bht(h, 0) + Bht(h, 1) + Bht(h, 2) + PZcut() <= Bpl(Bhp(h)) else PZH0(z, h)
def PZM(z: Nat, p: Nat, q: Nat) -> Real:
    return sum(BE(Bsh(p), Bsh(q), 0, Bpw(p, 0), Bpw(q, 0), t0) * sum(BE(Bsh(p), Bsh(q), 1, Bpw(p, 1), Bpw(q, 1), t1) * sum(BE(Bsh(p), Bsh(q), 2, Bpw(p, 2), Bpw(q, 2), t2) * PZH(z, Bhid(p, q, t0, t1, t2)) for t2 in range(Bpw(p, 2) + Bpw(q, 2) + 1)) for t1 in range(Bpw(p, 1) + Bpw(q, 1) + 1)) for t0 in range(Bpw(p, 0) + Bpw(q, 0) + 1))
def POx(z: Nat, k: Nat) -> Real:
    return NX(z, k)

def POF0(z: Nat, m: Nat, n: Nat) -> Real:
    d = nsq(Bpc(m, 0) - POx(z, 0), Bpc(m, 1) - POx(z, 1), Bpc(m, 2) - POx(z, 2))
    return sum(0 if POc(z, t) == 0 else POc(z, t) * gof(Bpe(m), abs(POa(z, t)), d, n) for t in range(POn(z)))
def POcut() -> Nat: ...
@table(1, tri(Bns(), 0), 2 * Blm() + 1)
def POF1(z: Nat, m: Nat, n: Nat) -> Real:
    return POF0(z, m, n) if n + POcut() <= Bpl(m) else 0
def POF(z: Nat, m: Nat, n: Nat) -> Real:
    return POF1(z, m, n) if n + POcut() <= Bpl(m) else POF0(z, m, n)
def POH0(z: Nat, h: Nat) -> Real:
    x0 = Bpc(Bhp(h), 0) - POx(z, 0)
    x1 = Bpc(Bhp(h), 1) - POx(z, 1)
    x2 = Bpc(Bhp(h), 2) - POx(z, 2)
    return sum(hcx(Bht(h, 0), i0, x0, sum(hcx(Bht(h, 1), i1, x1, sum(hcx(Bht(h, 2), i2, x2, POF(z, Bhp(h), Bht(h, 0) - i0 + (Bht(h, 1) - i1) + (Bht(h, 2) - i2))) for i2 in range(Bht(h, 2) // 2 + 1))) for i1 in range(Bht(h, 1) // 2 + 1))) for i0 in range(Bht(h, 0) // 2 + 1))
@table(1, Bnh())
def POH1(z: Nat, h: Nat) -> Real:
    return POH0(z, h) if Bht(h, 0) + Bht(h, 1) + Bht(h, 2) + POcut() <= Bpl(Bhp(h)) else 0
def POH(z: Nat, h: Nat) -> Real:
    return POH1(z, h) if Bht(h, 0) + Bht(h, 1) + Bht(h, 2) + POcut() <= Bpl(Bhp(h)) else POH0(z, h)
def POM(z: Nat, p: Nat, q: Nat) -> Real:
    return sum(BE(Bsh(p), Bsh(q), 0, Bpw(p, 0), Bpw(q, 0), t0) * sum(BE(Bsh(p), Bsh(q), 1, Bpw(p, 1), Bpw(q, 1), t1) * sum(BE(Bsh(p), Bsh(q), 2, Bpw(p, 2), Bpw(q, 2), t2) * POH(z, Bhid(p, q, t0, t1, t2)) for t2 in range(Bpw(p, 2) + Bpw(q, 2) + 1)) for t1 in range(Bpw(p, 1) + Bpw(q, 1) + 1)) for t0 in range(Bpw(p, 0) + Bpw(q, 0) + 1))

def Bn() -> Nat: ...
def Bex2() -> Nat: ...
An2 = Anp() + Bex2()
def BLi(p: Nat, z: Nat) -> Nat: ...
@table(Bn(), 9)
def BLc(p: Nat, z: Nat) -> Real:
    return Bpw(p, z // 3) * (real(Bpw(p, z // 3)) - 1) if z % 3 == 0 else -(2 * Bex(Bsh(p)) * (2 * real(Bpw(p, z // 3)) + 1)) if z % 3 == 1 else 4 * Bex(Bsh(p)) ** 2
assert all(BLi(p, z) < Bnp() and Bsh(BLi(p, z)) == Bsh(p) and all(Bpw(BLi(p, z), k) == (Bpw(p, k) + 2 * (z % 3) - 2 if k == z // 3 else Bpw(p, k)) for k in range(3)) for p in range(Bn()) for z in range(9))
assert An2 <= Bn() and Bn() <= Bnp() and all(Ble(Bsh(p)) == Ale(Ash(p)) and all(Bce(Bsh(p), k) == Ace(Ash(p), k) and Bpw(p, k) == Apw(p, k) for k in range(3)) for p in range(Anp()))
@table(4, Bnp(), Bnp())
def BWt(z: Nat, p: Nat, q: Nat) -> Real:
    return PWM(z, p, q) if q <= p else 0
def BW(z: Nat, p: Nat, q: Nat) -> Real:
    return BWt(z, max(p, q), min(p, q))
@table(4, Bn(), Bnp())
def BLW(z: Nat, p: Nat, q: Nat) -> Real:
    return sum(BLc(p, y) * BW(z, BLi(p, y), q) for y in range(9))
@table(4, Bn(), Bnp())
def BV(z: Nat, p: Nat, q: Nat) -> Real:
    return PVM(z, p, q)
@table(Bn(), Bnp())
def BS(p: Nat, q: Nat) -> Real:
    return POM(0, p, q)
@table(Bn(), Bn())
def BT(p: Nat, q: Nat) -> Real:
    return -sum(BLc(q, y) * BS(p, BLi(q, y)) for y in range(9))
BN = Bn() + Bn() + An2
def BG0(z: Nat, i: Nat, j: Nat) -> Real:
    return sum(BLc(j, y) * BLW(z, i, BLi(j, y)) for y in range(9)) if i < Bn() else (sum(BLc(j, y) * BV(z, i - Bn(), BLi(j, y)) for y in range(9)) if j < Bn() else PZM(z, i - Bn(), j - Bn())) if i < Bn() + Bn() else BLW(z, j, i - (Bn() + Bn())) if j < Bn() else BV(z, j - Bn(), i - (Bn() + Bn())) if j < Bn() + Bn() else BW(z, i - (Bn() + Bn()), j - (Bn() + Bn()))

def Onb() -> Nat: ...
Onl = Onb() + Ar() + Ar()
def Omi(p: Nat) -> Nat: ...
def Oms(p: Nat) -> Nat: ...
def Opa(a: Nat) -> Nat: ...
def Oed(a: Nat, p: Nat) -> Real: ...
def Ogd(z: Nat, a: Nat, p: Nat) -> Real: ...
def OF(a: Nat, b: Nat) -> Real: ...
def Oat(p: Nat) -> Nat: ...
def Osg(a: Nat, p: Nat, x: Real) -> Real:
    return x if Oms(p) == 0 else sgn(Oms(p) + Opa(a), x)
@table(Onb(), Bn())
def Oe(a: Nat, p: Nat) -> Real:
    return Osg(a, p, Oed(a, Omi(p)))
@table(Onl, Bn())
def Ov(a: Nat, p: Nat) -> Real:
    return Osg(a, p, Ogd(0, a, Omi(p)))
def Og2(a: Nat, p: Nat) -> Real: ...
def Omr(p: Nat) -> Nat: ...
def Og(z: Nat, a: Nat, p: Nat) -> Real:
    return Osg(a, p, Ogd(1, a, Omi(p))) if z == 1 else Og2(a, p) if z == 2 else sgn(Opa(a) + Bpw(p, 2), Og2(a, Omr(p)))
@table(Ar() + Ar(), An2)
def Od(a: Nat, p: Nat) -> Real:
    return (APh(a, p) if p < Anp() else 0) if a < Ar() else Kz(a - Ar(), p)
Ot0 = 1 / 2 - 68 * par(0)
Ot = Ot0 - par(3)
assert 96 <= Pn and 0 < par(8) and 0 < par(9) and all(0 <= par(4 + z) for z in range(4)) and Pk0(0) + par(8) + sum(par(4 + z) for z in range(4)) * 4 <= Ot
@table(Onb(), Bn())
def OTe(a: Nat, q: Nat) -> Real:
    return sum(Oe(a, p) * BT(p, q) for p in range(Bn()))
assert psd(Onb(), lambda a, b: kron(a, b) - sum(Oe(b, q) * OTe(a, q) for q in range(Bn())))
@table(Pn, Bn())
def OPb(j: Nat, p: Nat) -> Real:
    return prod(qm_overlap(Pa(j), Px(j, k), 0, Bex(Bsh(p)), Bce(Bsh(p), k), Bpw(p, k)) for k in range(3))
@table(Pn, Onb())
def OPe(j: Nat, a: Nat) -> Real:
    return sum(Oe(a, p) * OPb(j, p) for p in range(Bn()))
Opk = 1 / par(8) - 1 / par(9)
def OPD(i: Nat, j: Nat) -> Real:
    return (1 / Plam(i) if i == j else 0) - 1 / par(8) * cou(Pa(i), Pa(j), nsq(Px(j, 0) - Px(i, 0), Px(j, 1) - Px(i, 1), Px(j, 2) - Px(i, 2))) + Opk * sum(OPe(i, b) * OPe(j, b) for b in range(Onb()))
assert psd(Pn, lambda i, j: 0 if i < j else (2 - kron(i, j)) * OPD(i, j))
@table(Onl, An2)
def OFd(a: Nat, p: Nat) -> Real:
    return sum(OF(a, Onb() + b) * Od(b, p) for b in range(Ar() + Ar()))
def Ogg(z: Nat, a: Nat, p: Nat) -> Real:
    return sum(OF(a, b) * Oe(b, p) for b in range(Onb())) - Ot * Ov(a, p) - Og(1, a, p) - Og(2, a, p) - Og(3, a, p) if z == 0 else Og(z, a, p)
@table(4, Onl, BN)
def Ox(z: Nat, a: Nat, i: Nat) -> Real:
    return Ogg(z, a, i) if i < Bn() else Ov(a, i - Bn()) if i < Bn() + Bn() else -(kron(Oat(i - (Bn() + Bn())) % 4, z) * OFd(a, i - (Bn() + Bn())))
@table(4, BN, BN)
def OG(z: Nat, i: Nat, j: Nat) -> Real:
    return 0 if i < j else (2 - kron(i, j)) * BG0(z, i, j)
@table(4, Onl, BN)
def OGx(z: Nat, a: Nat, i: Nat) -> Real:
    return sum(OG(z, i, j) * Ox(z, a, j) for j in range(i + 1))
@table(Bn(), Bn())
def OH(p: Nat, q: Nat) -> Real:
    return 0 if p < q else (2 - kron(p, q)) * (Ot * BT(p, q) + sum(PUM(z, p, q) for z in range(4)))
@table(Onl, Bn())
def OHv(a: Nat, p: Nat) -> Real:
    return sum(OH(p, q) * Ov(a, q) for q in range(p + 1))
@table(Onl, Bn())
def OLb(b: Nat, q: Nat) -> Real:
    return OTe(b, q) if b < Onb() else sum(Od(b - Onb(), p) * BS(p, q) for p in range(An2))
@table(Onl, Onl)
def OLv(a: Nat, b: Nat) -> Real:
    return sum(Ov(a, q) * OLb(b, q) for q in range(Bn()))
@table(Onl, Onl)
def OM(a: Nat, b: Nat) -> Real:
    return 2 * OF(a, b) + sum(Ov(a, p) * OHv(b, p) for p in range(Bn())) - 2 * sum(OF(a, c) * OLv(b, c) for c in range(Onl)) - par(9) * sum((kron(a, c) - OLv(a, c)) * (kron(b, c) - OLv(b, c)) for c in range(Onb())) - sum(Ox(z, a, i) * OGx(z, b, i) for z in range(4) for i in range(BN))

def WSd(i: Nat, b: Nat) -> Real: ...
def WLd(b: Nat, a: Nat) -> Real: ...
def WBd(c: Nat, b: Nat) -> Real: ...
def Wwd(m: Nat) -> Real: ...
def Wkd(k: Nat) -> Real: ...
def Wfn(g: Nat, p: Nat) -> Nat: ...
def Wff(g: Nat, p: Nat, z: Nat) -> Nat: ...
def Wfj(g: Nat, p: Nat, z: Nat) -> Nat: ...
def Wfz(g: Nat, f: Nat, j: Nat) -> Nat: ...
WM = Wn() + 8
@table(8, 8)
def Ww(i: Nat, j: Nat) -> Real:
    return exp(Wwd(tri(i, j)))
assert 0 < par(10) and 0 < par(11) and all(sum(1 / Ww(i, j) for j in range(8)) <= 1 for i in range(8))
assert all(all(Wff(g, p, z) < 2 and Wfj(g, p, z) < WN() and WP(Wff(g, p, z) + g, Wfj(g, p, z)) == p and Wfz(g, Wff(g, p, z), Wfj(g, p, z)) == z for p in range(WM) for z in range(Wfn(g, p))) and all(Wfz(g, f, j) < Wfn(g, WP(f + g, j)) and Wff(g, WP(f + g, j), Wfz(g, f, j)) == f and Wfj(g, WP(f + g, j), Wfz(g, f, j)) == j for f in range(2) for j in range(WN())) for g in range(2))
@table(Wn(), Bn())
def Wb(j: Nat, p: Nat) -> Real:
    return prod(qm_overlap(Wa(j), Wx(j, k), 0, Bex(Bsh(p)), Bce(Bsh(p), k), Bpw(p, k)) for k in range(3))
@table(WM, Onb())
def WZ(j: Nat, b: Nat) -> Real:
    return sum(Oe(b, p) * Wb(j, p) for p in range(Bn())) if j < Wn() else WSd(j - Wn(), b)
@table(Wn(), Ar())
def WSp(j: Nat, a: Nat) -> Real:
    return sum(APh(a, p) * Wb(j, p) for p in range(Anp()))
@table(WM, Ar())
def WPr(j: Nat, a: Nat) -> Real:
    return sum(WZ(j, b) * WLd(b, a) for b in range(Onb()))
@table(WM, Onb())
def WZB(j: Nat, c: Nat) -> Real:
    return sum(WZ(j, b) * WBd(c, b) for b in range(Onb()))
def WD0(i: Nat, j: Nat) -> Real:
    return cou(Wa(i), Wa(j), nsq(Wx(j, 0) - Wx(i, 0), Wx(j, 1) - Wx(i, 1), Wx(j, 2) - Wx(i, 2))) - sum(WZ(i, b) * WZ(j, b) for b in range(Onb()))
@table(Wn(), Wn())
def WD1(i: Nat, j: Nat) -> Real:
    return WD0(i, j) if j <= i else 0
def WD(i: Nat, j: Nat) -> Real:
    return WD1(max(i, j), min(i, j))
def WX0(i: Nat, j: Nat) -> Real:
    return 1 / par(10) * (WD(i, j) if i < Wn() and j < Wn() else 0) + sum(WZB(i, b) * WZB(j, b) for b in range(Onb())) + 0.00000000000000000001 * kron(i, j)
@table(WM, WM)
def WX1(i: Nat, j: Nat) -> Real:
    return WX0(i, j) if j <= i else 0
@table(WM, WM)
def WX(i: Nat, j: Nat) -> Real:
    return WX1(max(i, j), min(i, j))
@table(Wn(), Wn())
def WY(i: Nat, j: Nat) -> Real:
    return gof(Wa(i), Wa(j), nsq(Wx(i, 0) - Wx(j, 0), Wx(i, 1) - Wx(j, 1), Wx(i, 2) - Wx(j, 2)), 0) + sum(WPr(j, a) * WSp(i, a) for a in range(Ar())) + sum(WPr(i, a) * (WSp(j, a) + WPr(j, a)) for a in range(Ar()))
@table(WN(), 2, WN())
def WKK(j: Nat, f: Nat, l: Nat) -> Real:
    return WR(f, max(j, l), min(j, l)) + (WX(WP(0, j), WP(f, l)) * WY(WP(1, j), WP(f + 1, l)) + WX(WP(1, j), WP(f + 1, l)) * WY(WP(0, j), WP(f, l))) / 4
@table(WN(), 8, 8)
def WKC(j: Nat, a: Nat, b: Nat) -> Real:
    return sum(WKK(j, f, l) * (Wcd(a, b, l) if f == 0 else Wcd(b, a, l)) for f in range(2) for l in range(WN()))
@table(8, 8, 8, WM)
def Wt(i: Nat, j: Nat, k: Nat, p: Nat) -> Real:
    return sum(WC(Wff(0, p, z), Wfj(0, p, z), i, j) * (2 * WPr(WP(Wff(0, p, z) + 1, Wfj(0, p, z)), k)) for z in range(Wfn(0, p)))
@table(8, 8, 8, WM)
def WXt(i: Nat, j: Nat, k: Nat, p: Nat) -> Real:
    return sum(WX(p, r) * Wt(i, j, k, r) for r in range(WM))
def Wtt(i: Nat, j: Nat, k: Nat, a: Nat, b: Nat, c: Nat) -> Real:
    return sum(Wt(i, j, k, p) * WXt(a, b, c, p) for p in range(WM))
@table(8, 8, 8, 8)
def WOA(p: Nat, j: Nat, r: Nat, l: Nat) -> Real:
    return sum(2 * Wtt(i, j, p, i, l, r) - Wtt(i, j, p, l, i, r) - Wtt(j, i, p, i, l, r) for i in range(8))
@table(8, 8, 8, 8)
def WOB(p: Nat, j: Nat, r: Nat, l: Nat) -> Real:
    return sum(Wtt(j, i, p, l, i, r) for i in range(8))
@table(8, 8, 8, 8)
def WT9(p: Nat, q: Nat, r: Nat, s: Nat) -> Real:
    return sum(WC(0, j, p, q) * WKC(j, r, s) for j in range(WN())) + 3 / 4 * (WOA(p, r, s, q) - WOB(p, s, r, q))
@table(8, 8)
def Wh9(p: Nat, r: Nat) -> Real:
    return 3 / 4 * (sum(WOA(p, q, r, q) for q in range(8)) + 2 * sum(WOB(p, q, r, q) for q in range(8)) - 2 * sum(2 * WXt(i, r, p, Wn() + i) - WXt(r, i, p, Wn() + i) for i in range(8))) - 1 / 4 * sum(2 * Wtt(i, j, p, i, j, r) - Wtt(i, j, p, j, i, r) for i in range(8) for j in range(8))
Wc9 = 3 / 2 * sum(WX(Wn() + i, Wn() + i) for i in range(8))
@table(Ar(), Ar(), WN())
def WPP(a: Nat, b: Nat, j: Nat) -> Real:
    return WPr(WP(0, j), a) * WPr(WP(1, j), b)
@table(Ar(), Ar(), 8, 8)
def WPT(a: Nat, b: Nat, i: Nat, k: Nat) -> Real:
    return sum(WPP(a, b, j) * Wcd(i, k, j) for j in range(WN()))
@table(Wn(), 8)
def WZc(q: Nat, k: Nat) -> Real:
    return sum(WC(Wff(1, q, z), Wfj(1, q, z), i, j) * (2 * WXt(i, j, k, WP(Wff(1, q, z), Wfj(1, q, z))) - WXt(j, i, k, WP(Wff(1, q, z), Wfj(1, q, z)))) for z in range(Wfn(1, q)) for i in range(8) for j in range(8))
@table(2, WN(), 8, 8)
def Wd1(f: Nat, l: Nat, i: Nat, j: Nat) -> Real:
    return 2.53 * WC(f, l, i, j) - 0.79 * WC(f, l, j, i)
@table(2, WN(), 8, 8)
def Wd2(f: Nat, l: Nat, i: Nat, j: Nat) -> Real:
    return Ww(i, j) * Wd1(f, l, i, j)
def Wdd(f: Nat, l: Nat, g: Nat, m: Nat) -> Real:
    return sum(Wd2(f, l, i, j) * Wd1(g, m, i, j) for i in range(8) for j in range(8))
@table(2, WN(), WN())
def Wdt(f: Nat, l: Nat, m: Nat) -> Real:
    return Wdd(0, l, f, m) if m <= l else 0
def WN0(q: Nat, r: Nat) -> Real:
    return sum(WX(WP(Wff(1, q, z), Wfj(1, q, z)), WP(Wff(1, r, y), Wfj(1, r, y))) * Wdt((Wff(1, q, z) + Wff(1, r, y)) % 2, max(Wfj(1, q, z), Wfj(1, r, y)), min(Wfj(1, q, z), Wfj(1, r, y))) for z in range(Wfn(1, q)) for y in range(Wfn(1, r)))
@table(Wn(), Wn())
def WNN(q: Nat, r: Nat) -> Real:
    return WN0(q, r)
assert psd(Wn(), lambda q, r: WNN(q, r))
assert show(par(10) + 3 / 8 * (1 + par(11)) * sum(WNN(q, r) * WD(q, r) for q in range(Wn()) for r in range(Wn())) + sum(exp(-Wkd(k)) / 16 * sum(WZc(q, k) * WD(q, r) * WZc(r, k) for q in range(Wn()) for r in range(Wn())) for k in range(8))) <= par(3)
@table(Onl, Wn())
def WL(i: Nat, q: Nat) -> Real:
    return WZ(q, i) if i < Onb() else (-WPr(q, i - Onb()) if i - Onb() < 8 else WPr(q, i - Onb())) if i < Onb() + Ar() else 0
@table(Onl, Wn())
def WNL(i: Nat, q: Nat) -> Real:
    return sum(WNN(q, r) * WL(i, r) for r in range(Wn()))
@table(Onl, Onl)
def WMM(i: Nat, j: Nat) -> Real:
    return 3 / 8 * (1 + 1 / par(11)) * sum(WL(i, q) * WNL(j, q) for q in range(Wn())) - par(3) * (kron(i, j) if i < Onb() and j < Onb() else 0)
@table(8, Onl)
def WAr(k: Nat, i: Nat) -> Real:
    return (WZ(Wn() + k, i) if i < Onb() else -WPr(Wn() + k, i - Onb()) if i < Onb() + Ar() else 0) + 1 / 2 * sum(WZc(q, k) * WL(i, q) for q in range(Wn())) - exp(Wkd(k)) * kron(Onb() + k, i)

def Kd(i: Nat, j: Nat) -> Real:
    return nsq(Kx(i, 0) - Kx(j, 0), Kx(i, 1) - Kx(j, 1), Kx(i, 2) - Kx(j, 2))
@table(24 + Kn(), 24 + Kn())
def KK(i: Nat, j: Nat) -> Real:
    return Kk(Kt(i)) * (exp(-(Ke(Kt(i)) / (1 + Ke(Kt(i)) * (abs(Kw(i)) + abs(Kw(j))))) * Kd(i, j)) / sqrt(1 + Ke(Kt(i)) * (abs(Kw(i)) + abs(Kw(j)))) ** 3) if Kt(j) == Kt(i) else 0
@table(24 + Kn(), 24 + Kn())
def Kpc(i: Nat, j: Nat) -> Real:
    return Kc(i) * Kc(j) * exp(-(Ka(i) * Ka(j) / (Ka(i) + Ka(j))) * Kd(i, j))
@table(24 + Kn(), 24 + Kn(), 3)
def Kpx(i: Nat, j: Nat, k: Nat) -> Real:
    return (Ka(i) * Kx(i, k) + Ka(j) * Kx(j, k)) / (Ka(i) + Ka(j))
def QGn(z: Nat) -> Nat:
    return 1
def QGc(z: Nat, t: Nat) -> Real:
    return Kpc(24 + z // Kn(), 24 + z % Kn())
def QGa(z: Nat, t: Nat) -> Real:
    return Ka(24 + z // Kn()) + Ka(24 + z % Kn())
def QGx(z: Nat, k: Nat) -> Real:
    return Kpx(24 + z // Kn(), 24 + z % Kn(), k)
def QSn(z: Nat) -> Nat:
    return 1
def QSc(z: Nat, t: Nat) -> Real:
    return Kc(24 + z)
def QSa(z: Nat, t: Nat) -> Real:
    return Ka(24 + z)
def QSx(z: Nat, k: Nat) -> Real:
    return Kx(24 + z, k)

def QGF0(z: Nat, m: Nat, n: Nat) -> Real:
    d = nsq(Apc(m, 0) - QGx(z, 0), Apc(m, 1) - QGx(z, 1), Apc(m, 2) - QGx(z, 2))
    return sum(0 if QGc(z, t) == 0 else QGc(z, t) * gof(Ape(m), abs(QGa(z, t)), d, n) for t in range(QGn(z)))
def QGcut() -> Nat: ...
@table(Kn() * Kn(), tri(Ans(), 0), 2 * Alm() + 1)
def QGF1(z: Nat, m: Nat, n: Nat) -> Real:
    return QGF0(z, m, n) if n + QGcut() <= Apl(m) else 0
def QGF(z: Nat, m: Nat, n: Nat) -> Real:
    return QGF1(z, m, n) if n + QGcut() <= Apl(m) else QGF0(z, m, n)
def QGH0(z: Nat, h: Nat) -> Real:
    x0 = Apc(Ahp(h), 0) - QGx(z, 0)
    x1 = Apc(Ahp(h), 1) - QGx(z, 1)
    x2 = Apc(Ahp(h), 2) - QGx(z, 2)
    return sum(hcx(Aht(h, 0), i0, x0, sum(hcx(Aht(h, 1), i1, x1, sum(hcx(Aht(h, 2), i2, x2, QGF(z, Ahp(h), Aht(h, 0) - i0 + (Aht(h, 1) - i1) + (Aht(h, 2) - i2))) for i2 in range(Aht(h, 2) // 2 + 1))) for i1 in range(Aht(h, 1) // 2 + 1))) for i0 in range(Aht(h, 0) // 2 + 1))
@table(Kn() * Kn(), Anh())
def QGH1(z: Nat, h: Nat) -> Real:
    return QGH0(z, h) if Aht(h, 0) + Aht(h, 1) + Aht(h, 2) + QGcut() <= Apl(Ahp(h)) else 0
def QGH(z: Nat, h: Nat) -> Real:
    return QGH1(z, h) if Aht(h, 0) + Aht(h, 1) + Aht(h, 2) + QGcut() <= Apl(Ahp(h)) else QGH0(z, h)
def QGM(z: Nat, p: Nat, q: Nat) -> Real:
    return sum(AE(Ash(p), Ash(q), 0, Apw(p, 0), Apw(q, 0), t0) * sum(AE(Ash(p), Ash(q), 1, Apw(p, 1), Apw(q, 1), t1) * sum(AE(Ash(p), Ash(q), 2, Apw(p, 2), Apw(q, 2), t2) * QGH(z, Ahid(p, q, t0, t1, t2)) for t2 in range(Apw(p, 2) + Apw(q, 2) + 1)) for t1 in range(Apw(p, 1) + Apw(q, 1) + 1)) for t0 in range(Apw(p, 0) + Apw(q, 0) + 1))

def QSF0(z: Nat, m: Nat, n: Nat) -> Real:
    d = nsq(Bpc(m, 0) - QSx(z, 0), Bpc(m, 1) - QSx(z, 1), Bpc(m, 2) - QSx(z, 2))
    return sum(0 if QSc(z, t) == 0 else QSc(z, t) * gof(Bpe(m), abs(QSa(z, t)), d, n) for t in range(QSn(z)))
def QScut() -> Nat: ...
@table(Kn(), tri(Bns(), 0), 2 * Blm() + 1)
def QSF1(z: Nat, m: Nat, n: Nat) -> Real:
    return QSF0(z, m, n) if n + QScut() <= Bpl(m) else 0
def QSF(z: Nat, m: Nat, n: Nat) -> Real:
    return QSF1(z, m, n) if n + QScut() <= Bpl(m) else QSF0(z, m, n)
def QSH0(z: Nat, h: Nat) -> Real:
    x0 = Bpc(Bhp(h), 0) - QSx(z, 0)
    x1 = Bpc(Bhp(h), 1) - QSx(z, 1)
    x2 = Bpc(Bhp(h), 2) - QSx(z, 2)
    return sum(hcx(Bht(h, 0), i0, x0, sum(hcx(Bht(h, 1), i1, x1, sum(hcx(Bht(h, 2), i2, x2, QSF(z, Bhp(h), Bht(h, 0) - i0 + (Bht(h, 1) - i1) + (Bht(h, 2) - i2))) for i2 in range(Bht(h, 2) // 2 + 1))) for i1 in range(Bht(h, 1) // 2 + 1))) for i0 in range(Bht(h, 0) // 2 + 1))
@table(Kn(), Bnh())
def QSH1(z: Nat, h: Nat) -> Real:
    return QSH0(z, h) if Bht(h, 0) + Bht(h, 1) + Bht(h, 2) + QScut() <= Bpl(Bhp(h)) else 0
def QSH(z: Nat, h: Nat) -> Real:
    return QSH1(z, h) if Bht(h, 0) + Bht(h, 1) + Bht(h, 2) + QScut() <= Bpl(Bhp(h)) else QSH0(z, h)
def QSM(z: Nat, p: Nat, q: Nat) -> Real:
    return sum(BE(Bsh(p), Bsh(q), 0, Bpw(p, 0), Bpw(q, 0), t0) * sum(BE(Bsh(p), Bsh(q), 1, Bpw(p, 1), Bpw(q, 1), t1) * sum(BE(Bsh(p), Bsh(q), 2, Bpw(p, 2), Bpw(q, 2), t2) * QSH(z, Bhid(p, q, t0, t1, t2)) for t2 in range(Bpw(p, 2) + Bpw(q, 2) + 1)) for t1 in range(Bpw(p, 1) + Bpw(q, 1) + 1)) for t0 in range(Bpw(p, 0) + Bpw(q, 0) + 1))

def KAd(j: Nat, p: Nat, q: Nat) -> Real: ...
def Kkl(a: Nat) -> Real: ...
@table(Ar(), Ar(), Kn())
def KA(p: Nat, q: Nat, j: Nat) -> Real:
    return KAd(j, p, q) - KAd(j, q, p)
@table(Ar(), Ar(), Kn())
def KKA(p: Nat, q: Nat, i: Nat) -> Real:
    return sum(KK(24 + i, 24 + j) * KA(p, q, j) for j in range(Kn()))
@table(Ar(), Kn(), Anp())
def Ku(a: Nat, j: Nat, p: Nat) -> Real:
    return sum(KA(a, q, j) * APh(q, p) for q in range(Ar()))
def Kgg(i: Nat, j: Nat) -> Real:
    @table(Anp(), Anp())
    def mm(p: Nat, q: Nat) -> Real:
        return QGM(i * Kn() + j, p, q)
    return sum(exp(-Kkl(a)) * sum(Ku(a, i, p) * sum(Ku(a, j, q) * mm(p, q) for q in range(Anp())) for p in range(Anp())) for a in range(Ar()))
@table(Kn(), Anp(), An2)
def Kgs(j: Nat, p: Nat, q: Nat) -> Real:
    return QSM(j, p, q)
Kres = sum(Kgg(i, j) for i in range(Kn()) for j in range(Kn())) + sum(exp(-Kkl(a)) * (sum(Kz(a, p) * sum(Kz(a, q) * BS(p, q) for q in range(An2)) for p in range(An2)) - 2 * sum(Ku(a, j, p) * sum(Kz(a, q) * Kgs(j, p, q) for q in range(An2)) for j in range(Kn()) for p in range(Anp()))) for a in range(Ar()))
Kcon = -136 * Y2c(3, 0) - 17 / 2 * sum(Kk(t) for t in range(3)) - sum(KK(i, j) * (Kq(i) * Kq(j)) for i in range(24) for j in range(24)) / 2
assert Y2n(3) == 4 and Y2a(3, 0) == 0 and all(0 <= Kk(t) and 0 < Ke(t) for t in range(3)) and all(Kt(j) < 3 for j in range(24 + Kn()))

def Dgb(y: Nat, s: Nat, m: Nat) -> Nat: ...
def Dgs(s: Nat, i: Nat) -> Real: ...
def Dgi(p: Nat, q: Nat) -> Nat: ...
def Dqb(y: Nat, s: Nat, m: Nat) -> Nat: ...
def Dqs(s: Nat, i: Nat) -> Real: ...
def Dy(p: Nat, q: Nat) -> Real: ...
def DH(p: Nat, q: Nat) -> Real: ...
def Dc() -> Real: ...
def Dg0(s: Nat, i: Nat, j: Nat) -> Real:
    return unz(Dgb(0, s, tri(i, j)), Dgb(1, s, tri(i, j)), Dgb(2, s, tri(i, j))) * Dgs(s, i) * Dgs(s, j)
def DG(s: Nat, p: Nat, q: Nat, r: Nat, t: Nat) -> Real:
    return Dg0(s, Dgi(p, q), Dgi(r, t))
@table(2, Zn(0), Zn(0))
def Dq0(s: Nat, i: Nat, j: Nat) -> Real:
    return unz(Dqb(0, s, tri(i, j)), Dqb(1, s, tri(i, j)), Dqb(2, s, tri(i, j))) * Dqs(s, i) * Dqs(s, j)
def DQ(p: Nat, q: Nat, r: Nat, t: Nat) -> Real:
    return sum(Zk(s, p, q) * Zk(s, r, t) * Dq0(s, Zi(s, p, q), Zi(s, r, t)) for s in range(2))
@table(Ar(), Ar(), Ar(), Ar())
def DP(p: Nat, q: Nat, r: Nat, s: Nat) -> Real:
    return ZT(p, q, r, s) + 2 * (WPT(p, q, r, s) if r < 8 and s < 8 else 0) - (WT9(p, q, r, s) if p < 8 and q < 8 and r < 8 and s < 8 else 0) - 1 / 2 * sum(KA(p, r, j) * KKA(s, q, j) for j in range(Kn())) - DG(0, p, r, s, q) + 2 * DG(1, p, s, r, q) + DG(1, p, r, s, q) - DQ(p, q, r, s)
@table(Ar(), Ar())
def DA(a: Nat, b: Nat) -> Real:
    return (Wh9(a, b) if a < 8 and b < 8 else 0) + 1 / 2 * sum(KA(a, q, j) * KKA(b, q, j) for q in range(Ar()) for j in range(Kn())) + sum(DG(0, a, q, b, q) for q in range(Ar())) + Dy(a, b) + 3 * sum(DG(1, a, q, b, q) for q in range(Ar())) + sum(DQ(p, b, a, p) + DQ(b, p, p, a) - 2 * DQ(p, b, p, a) - 2 * DQ(b, p, a, p) for p in range(Ar())) - DH(a, b) + kron(a, b) * exp(Kkl(a))
@table(Ar(), Onl)
def DR(k: Nat, i: Nat) -> Real:
    return (WAr(k, i) if k < 8 else 0) + kron(Onb() + (Ar() + k), i) - (0 if i < Onb() else DA(i - Onb(), k) if i < Onb() + Ar() else 0)
def DM(i: Nat, j: Nat) -> Real:
    return OM(i, j) - WMM(i, j) + sum(DR(k, i) * kron(Onb() + k, j) for k in range(Ar()))
def DE(i: Nat, b: Nat) -> Real:
    return kron(b, i) if i < Onb() else -WLd(b, i - Onb()) if i < Onb() + Ar() else 0
DL = ENuc + 17 * par(2) + Kcon - Kres / 2 - Wc9 - Dc() - 2 * sum(DH(p, p) for p in range(Ar())) - sum(4 * DQ(p, q, p, q) - 2 * DQ(p, q, q, p) for p in range(Ar()) for q in range(Ar()))
DLs = show(DL)
assert psd(Onl + Onb(), lambda i, j: (DM(i, j) if j < Onl else DE(i, j - Onl)) if i < Onl else DE(j, i - Onl) if j < Onl else sum(WBd(c, i - Onl) * WBd(c, j - Onl) for c in range(Onb())))
assert psd(Ar() * Ar(), lambda i, j: DP(i // Ar(), i % Ar(), j // Ar(), j % Ar()) + DP(i % Ar(), i // Ar(), j % Ar(), j // Ar()))
assert psd(Ar() * Ar() + 1, lambda i, j: (DG(0, i // Ar(), i % Ar(), j // Ar(), j % Ar()) if j < Ar() * Ar() else Dy(i // Ar(), i % Ar())) if i < Ar() * Ar() else 0 if j < Ar() * Ar() else Dc())
assert psd(Ar() * Ar(), lambda i, j: DG(1, i // Ar(), i % Ar(), j // Ar(), j % Ar()))
assert psd(Ar() * Ar(), lambda i, j: DQ(i // Ar(), i % Ar(), j // Ar(), j % Ar()))
assert psd(Ar(), lambda i, j: DH(i, j))

assert -79.5121 <= DL
UEs = show(UEv / UN)
assert UEv < -78.11163 * UN
```

## Proof

Comments that start with `-->` or `/->` are Lean's own output: what is new in the first goal and its hypotheses before the next tactic, apart from very long entries. In them, … is a subterm that hasn't changed since that goal or hypothesis was last shown.

```lean
-- Left out here: 1235 repetitive declarations (Config, unit, unitOf, …, Facts).
section
noncomputable section
namespace W
open QM Finset Numerics

def TS : Submodule ℝ (Space → ℝ) where
  carrier := {f | Trial f}
  add_mem' := fun h g => Trial.add h g
  zero_mem' := Trial.zero
  smul_mem' := fun c _ h => Trial.const_mul h c
def T : Type := TS
instance instTG : AddCommGroup T := inferInstanceAs (AddCommGroup TS)
instance instTM : Module ℝ T := inferInstanceAs (Module ℝ TS)
def T.f (u : T) : Space → ℝ := Subtype.val (p := (· ∈ TS)) u
@[fun_prop] theorem T.trial (u : T) : Trial u.f := Subtype.property (p := (· ∈ TS)) u
@[fun_prop] theorem T.rapid (u : T) : Rapid u.f := u.trial.rapid
@[ext] theorem T.ext {u v : T} (h : ∀ x, u.f x = v.f x) : u = v := Subtype.ext (funext h)
@[simp] theorem T.add (u v : T) : (u + v).f = fun x => u.f x + v.f x := rfl
@[simp] theorem T.sub (u v : T) : (u - v).f = fun x => u.f x - v.f x := rfl
@[simp] theorem T.neg (u : T) : (-u).f = fun x => -u.f x := rfl
@[simp] theorem T.zero : (0 : T).f = fun _ => 0 := rfl
@[simp] theorem T.smul (c : ℝ) (u : T) : (c • u).f = fun x => c * u.f x := rfl
@[simp] theorem T.sum {ι : Type*} (s : Finset ι) (u : ι → T) : (∑ i ∈ s, u i).f = fun x => ∑ i ∈ s, (u i).f x := by
  classical
  induction s using Finset.induction with
  | empty => simp
  | insert a s h ih => simp [sum_insert h, ih]
open Classical in
def mk (f : Space → ℝ) : T := if h : Trial f then (⟨f, h⟩ : TS) else (0 : TS)
theorem mk_f {f : Space → ℝ} (h : Trial f) : (mk f).f = f := by
  have : mk f = (⟨f, h⟩ : TS) := dif_pos h
  rw [this]; /-> ⊢ T.f ⟨f, h⟩ = f -/ rfl
def symB {M : Type} [AddCommGroup M] [Module ℝ M] (B : T → T → M) (hs : ∀ u v, B u v = B v u)
    (ha : ∀ u v w, B (u + v) w = B u w + B v w) (hm : ∀ (c : ℝ) u w, B (c • u) w = c • B u w) : T →ₗ[ℝ] T →ₗ[ℝ] M :=
  LinearMap.mk₂ ℝ B ha hm (fun u v w => by rw [hs, ha, hs v, hs w]) (fun c u v => by rw [hs, hm, hs v])
def ip : T →ₗ[ℝ] T →ₗ[ℝ] ℝ := symB (fun u v => ∫ x, u.f x * v.f x) (by simp [mul_comm])
  (fun u v w => by simp only [T.add, add_mul]; /-> ⊢ ∫ (x : Space), u.f x * w.f x + v.f x * w.f x = (∫ (x : Space), u.f x * w.f x) + ∫ (x : Space), v.f x * w.f x -/ exact integral_add (by fun_prop) (by fun_prop))
  (fun c u w => by simp [mul_assoc, integral_const_mul])
theorem ip_eq (u v : T) : ip u v = ∫ x, u.f x * v.f x := rfl
theorem ip_comm (u v : T) : ip u v = ip v u := by simp [ip_eq, mul_comm]
theorem pm0 (u v : T) : (mk fun x => u.f x * v.f x).f = fun x => u.f x * v.f x := mk_f (by fun_prop)
def pm : T →ₗ[ℝ] T →ₗ[ℝ] T := symB (fun u v => mk fun x => u.f x * v.f x) (by simp [mul_comm])
  (fun u v w => by ext x; rw [T.add (mk _), pm0, pm0, pm0]; /-> x : Space  ⊢ (fun x => (u + v).f x * w.f x) x = (fun x => (fun x => u.f x * w.f x) x + (fun x => v.f x * w.f x) x) x -/ simp [add_mul])
  (fun c u w => by ext x; rw [T.smul _ (mk _), pm0, pm0]; /-> x : Space  ⊢ (fun x => (c • u).f x * w.f x) x = (fun x => c * (fun x => u.f x * w.f x) x) x -/ simp [mul_assoc])
@[simp] theorem pm_f (u v : T) : (pm u v).f = fun x => u.f x * v.f x := pm0 u v
theorem pm_comm (u v : T) : pm u v = pm v u := by ext; /-> x✝ : Space  ⊢ ((pm u) v).f x✝ = ((pm v) u).f x✝ -/ simp [mul_comm]

def GS (n : ℕ) (c a : ℕ → ℝ) (s : ℝ) : ℝ := ∑ t ∈ range n, c t * Real.exp (-|a t| * s)
def rg (n : ℕ) (c a : ℕ → ℝ) (C : Space) (x : Space) : ℝ := GS n c a (‖x - C‖ ^ 2)
@[fun_prop] theorem temp_rg (n c a C) : Tempered (rg n c a C) :=
  by unfold rg GS; /-> ⊢ Tempered fun x => ∑ t ∈ range n, c t * Real.exp (-|a t| * ‖x - C‖ ^ 2) -/ exact Tempered.sum _ fun _ _ => (Tempered.const _).mul (Tempered.gaussian (by fun_prop) (abs_nonneg _))
def mulT (V : Space → ℝ) (h : Tempered V) : T →ₗ[ℝ] T where
  toFun u := (⟨fun x => V x * u.f x, u.trial.tempered_mul h⟩ : TS)
  map_add' u v := T.ext fun x => mul_add (V x) (u.f x) (v.f x)
  map_smul' c u := T.ext fun x => mul_left_comm (V x) c (u.f x)
@[simp] theorem mulT_f (V h u) : (mulT V h u).f = fun x => V x * u.f x := rfl
def mg (n : ℕ) (c a : ℕ → ℝ) (C : Space) : T →ₗ[ℝ] T := mulT _ (temp_rg n c a C)
@[simp] theorem mg_f (n c a C u) : (mg n c a C u).f = fun x => GS n c a (‖x - C‖ ^ 2) * u.f x := rfl
theorem mg_symm (n c a C u v) : ip (mg n c a C u) v = ip (mg n c a C v) u := by
  simp only [ip_eq, mg_f, mul_right_comm]

theorem int2 (n c a) (u v : T) : Integrable (fun z : Space × Space => u.f z.1 * v.f z.2 * rg n c a 0 (z.1 - z.2)) (volume.prod volume) := by
  simpa only [mul_comm] using HermiteGaussian.integrable_pair (temp_rg n c a 0).slow.weight u.rapid v.rapid
def I2 (n : ℕ) (c a : ℕ → ℝ) : T →ₗ[ℝ] T →ₗ[ℝ] ℝ := symB (fun u v => ∫ x, ∫ y, u.f x * v.f y * rg n c a 0 (x - y))
  (fun u v => by
    --> ⊢ ∫ (x : Space) (y : Space), u.f x * v.f y * rg n c a 0 (x - y) = ∫ (x : Space) (y : Space), v.f x * u.f y * rg n c a 0 (x - y)
    rw [integral_integral_swap (int2 n c a u v)]
    --> ⊢ ∫ (y : Space) (x : Space), u.f x * v.f y * rg n c a 0 (x - y) = …
    congr 1; ext x; congr 1; ext y; simp only [rg, sub_zero, norm_sub_rev x y]; /-> x y : Space  ⊢ u.f y * v.f x * GS n c a (‖y - x‖ ^ 2) = v.f x * u.f y * GS n c a (‖y - x‖ ^ 2) -/ ring)
  (fun u v w => by
    --> ⊢ ∫ (x : Space) (y : Space), (u + v).f x * w.f y * rg n c a 0 (x - y) = (∫ (x : Space) (y : Space), u.f x * w.f y * rg n c a 0 (x - y)) + ∫ (x : Space) (y : Space), v.f x * w.f y * rg n c a 0 (x - y)
    rw [integral_integral (int2 n c a (u + v) w), integral_integral (int2 n c a u w), integral_integral (int2 n c a v w), ← integral_add (int2 n c a u w) (int2 n c a v w)]
    --> ⊢ ∫ (z : Space × Space), (u + v).f z.1 * w.f z.2 * rg n c a 0 (z.1 - z.2) ∂volume.prod volume = ∫ (a_1 : Space × Space), u.f a_1.1 * w.f a_1.2 * rg n c a 0 (a_1.1 - a_1.2) + v.f a_1.1 * w.f a_1.2 * rg n c a 0 (a_1.1 - a_1.2) ∂volume.prod volume
    simp [add_mul])
  (fun c u w => by simp [mul_assoc, integral_const_mul])
theorem I2_eq (n c a u v) : I2 n c a u v = ∫ x, ∫ y, u.f x * v.f y * rg n c a 0 (x - y) := rfl
theorem I2_comm (n c a u v) : I2 n c a u v = I2 n c a v u := by
    rw [I2_eq, I2_eq, integral_integral_swap (int2 n c a u v)]
    --> ⊢ ∫ (y : Space) (x : Space), u.f x * v.f y * rg n c a 0 (x - y) = ∫ (x : Space) (y : Space), v.f x * u.f y * rg n c a 0 (x - y)
    congr 1; ext x; congr 1; ext y; simp only [rg, sub_zero, norm_sub_rev x y]; ring

def dp : T →ₗ[ℝ] T →ₗ[ℝ] ℝ := symB (fun u v => ∑ k, ∫ x, pd (unit k) u.f x * pd (unit k) v.f x) (by simp [mul_comm])
  (fun u v w => by
    --> ⊢ ∑ k, ∫ (x : Space), pd (unit k) (u + v).f x * pd (unit k) w.f x = (∑ k, ∫ (x : Space), pd (unit k) u.f x * pd (unit k) w.f x) + ∑ k, ∫ (x : Space), pd (unit k) v.f x * pd (unit k) w.f x
    rw [← sum_add_distrib]; refine sum_congr rfl fun k _ => ?_
    --> k : Fin 3;  x✝ : k ∈ univ  ⊢ … = (∫ (x : Space), …) + …
    have := u.trial; have := v.trial; have := w.trial
    --> this✝¹ : Trial u.f;  this✝ : Trial v.f;  this : Trial w.f
    rw [← integral_add (by fun_prop) (by fun_prop)]
    --> ⊢ … = ∫ (a : Space), pd (unit k) u.f a * pd (unit k) w.f a + pd (unit k) v.f a * pd (unit k) w.f a
    refine integral_congr_ae ?_
    --> ⊢ (fun x => …) =ᵐ[volume] fun a => …
    filter_upwards [u.trial.ae_differentiableAt, v.trial.ae_differentiableAt] with x h1 h2
    --> x : Space;  h1 : DifferentiableAt ℝ u.f x;  h2 : DifferentiableAt ℝ v.f x
    --> ⊢ … = pd (unit k) u.f x * pd (unit k) w.f x + pd (unit k) v.f x * pd (unit k) w.f x
    rw [T.add, pd_add h1 h2, add_mul])
  (fun c u w => by simp [pd_const_mul, mul_assoc, integral_const_mul, mul_sum])
theorem dp_eq (u v : T) : dp u v = ∑ k, ∫ x, pd (unit k) u.f x * pd (unit k) v.f x := rfl
theorem dp_comm (u v : T) : dp u v = dp v u := by simp [dp_eq, mul_comm]
theorem dp_self (u : T) : dp u u = ∫ x, gradSq u.f x := by
  have := u.trial
  --> this : Trial u.f
  rw [dp_eq, ← integral_finsetSum _ fun k _ => by fun_prop]; /-> ⊢ ∫ (a : Space), ∑ i, pd (unit i) u.f a * pd (unit i) u.f a = ∫ (x : Space), gradSq u.f x -/ simp [gradSq, sq]
theorem dp_nonneg (u : T) : 0 ≤ dp u u := by rw [dp_eq]; /-> ⊢ 0 ≤ ∑ k, ∫ (x : Space), pd (unit k) u.f x * pd (unit k) u.f x -/ exact sum_nonneg fun _ _ => integral_nonneg fun _ => mul_self_nonneg _

def v3 (X : ℕ → ℝ) : Space := !₂[X 0, X 1, X 2]
@[simp] theorem v3_app (X : ℕ → ℝ) (k : Fin 3) : v3 X k = X k := by fin_cases k <;> rfl
theorem norm_nsq (x : Space) : ‖x‖ ^ 2 = nsq (x 0) (x 1) (x 2) := by
  rw [EuclideanSpace.real_norm_sq_eq]; simp [Fin.sum_univ_three, nsq, sq]
theorem v3_nsq (X Y : ℕ → ℝ) : ‖v3 X - v3 Y‖ ^ 2 = nsq (X 0 - Y 0) (X 1 - Y 1) (X 2 - Y 2) := by
  simp [norm_nsq]

theorem sc {M : Type*} [AddCommMonoid M] {n : ℕ} {f g : ℕ → M} (h : ∀ i < n, f i = g i) : ∑ i ∈ range n, f i = ∑ i ∈ range n, g i :=
  sum_congr rfl fun i hi => h i (mem_range.1 hi)
section
variable {M N : Type*} [AddCommGroup M] [Module ℝ M] [AddCommGroup N] [Module ℝ N]
def lc (n : ℕ) (c : ℕ → ℝ) (f : ℕ → M) : M := ∑ i ∈ range n, c i • f i
theorem map_lc (L : M →ₗ[ℝ] N) (n c f) : L (lc n c f) = lc n c fun i => L (f i) := by simp [lc]
theorem lcr {L : M →ₗ[ℝ] ℝ} {n c f} {g : ℕ → ℝ} (h : ∀ i < n, g i = L (f i)) : ∑ i ∈ range n, c i * g i = L (lc n c f) := by
  simp only [lc, map_sum, map_smul, smul_eq_mul]; exact sc fun i hi => by rw [h i hi]
theorem lcl {B : M →ₗ[ℝ] N →ₗ[ℝ] ℝ} {n c f v} {g : ℕ → ℝ} (h : ∀ i < n, g i = B (f i) v) : ∑ i ∈ range n, c i * g i = B (lc n c f) v :=
  lcr (L := B.flip v) h
theorem quad_lc {B : M →ₗ[ℝ] N →ₗ[ℝ] ℝ} {n f g} {A : ℕ → ℕ → ℝ} (h : ∀ i < n, ∀ j < n, A i j = B (f i) (g j)) (c) :
    quad n A c = B (lc n c f) (lc n c g) := by
  rw [← lcl fun i hi => lcr fun j hj => h i hi j hj]
  --> ⊢ quad n A c = ∑ i ∈ range n, c i * ∑ i_1 ∈ range n, c i_1 * A i i_1
  simp only [quad, mul_sum]; /-> ⊢ ∑ i ∈ range n, ∑ j ∈ range n, c i * A i j * c j = ∑ x ∈ range n, ∑ i ∈ range n, c x * (c i * A x i) -/ exact sc fun i _ => sc fun j _ => by ring
end
theorem kron_eq (i j) : kron i j = if i = j then 1 else 0 := rfl
theorem quad_kron (n x) : quad n kron x = ∑ i ∈ range n, x i ^ 2 :=
  sc fun i hi => by simp [kron, hi, sq]
theorem tri_sym (H : Gen.Facts) {n : ℕ} (hn : n ≤ 200) {f g : ℕ → ℕ → ℝ} (hs : ∀ p q, g p q = g q p)
    (h : ∀ p < n, ∀ q < n, f p q = g p q) : ∀ p < n, ∀ q < n, f (tr1 (tri p q)) (tr2 (tri p q)) = g p q := by
  intro p hp q hq
  --> p : ℕ;  hp : p < n;  q : ℕ;  hq : q < n
  obtain ⟨a, b⟩ := H.1 p (by omega) q (by omega)
  --> a : tr1 (tri p q) = max p q;  b : tr2 (tri p q) = min p q
  rw [a, b, h _ (by omega) _ (by omega)]
  --> ⊢ g (max p q) (min p q) = g p q
  rcases le_total p q with l | l <;> simp [l, hs p q]
theorem step (H : Gen.Facts) {n r : ℕ} (hr : r ≤ 200) (L : T →ₗ[ℝ] ℝ) (β : ℕ → T) (cn : ℕ → ℕ) (ci : ℕ → ℕ → ℕ) (cv : ℕ → ℕ → ℝ)
    (hi : ∀ a < r, ∀ z < cn a, ci a z < n) (J : ℕ → ℝ) (h : ∀ p < n, ∀ q < n, J (tri p q) = L (pm (β p) (β q))) :
    ∀ a < r, ∀ b < r, ∑ y ∈ range (cn (tr2 (tri a b))), cv (tr2 (tri a b)) y * ∑ z ∈ range (cn (tr1 (tri a b))),
      cv (tr1 (tri a b)) z * J (tri (ci (tr1 (tri a b)) z) (ci (tr2 (tri a b)) y)) =
      L (pm (lc (cn a) (cv a) fun z => β (ci a z)) (lc (cn b) (cv b) fun z => β (ci b z))) :=
  tri_sym H hr (f := fun a b => ∑ y ∈ range (cn b), cv b y * ∑ z ∈ range (cn a), cv a z * J (tri (ci a z) (ci b y)))
    (fun _ _ => by rw [pm_comm]) fun a ha b hb =>
    lcr (L := pm.compr₂ L _) fun y hy => lcl (B := pm.compr₂ L) fun z hz => h _ (hi a ha z hz) _ (hi b hb y hy)
theorem nuclei_eq : nuclei = (List.range 4).map fun a => (NZ a, v3 (NX a)) := rfl
end W
end
end

-- Module Herm
section
noncomputable section
namespace W
open QM Finset Numerics HermiteGaussian

def l3 (l : ℕ → ℕ) : Fin 3 → ℕ := fun k => l k
def gt (a : ℝ) (A : ℕ → ℝ) (l : ℕ → ℕ) : T := mk (gto a (v3 A) (l3 l))
theorem gt_f {a} (h : 0 < a) (A l) : (gt a A l).f = gto a (v3 A) (l3 l) := mk_f (trial_gto h)
def hg (p : ℝ) (P : ℕ → ℝ) (t u v : ℕ) : T := mk fun x => hermiteGauss p ![t, u, v] (v3 P - x)
theorem hg_f {p} (h : 0 < p) (P t u v) : (hg p P t u v).f = fun x => hermiteGauss p ![t, u, v] (v3 P - x) :=
  mk_f (trial_hermiteGauss h (Proper.id.const_sub _))

theorem hco_zero {t i} (h : t < 2 * i) : hco t i = 0 := by rw [hco]; /-> ⊢ (if t < 2 * i then 0 else if i = 0 then 1 else if t = 0 then 0 else hco (t - 1) i + ↑(t - 1) * hco (t - 2) (i - 1)) = 0 -/ simp [h]
theorem hco_eq (x : ℝ) (n : ℕ) : ∀ i, qm_gauss_coefficient (n + i) n x = hco (n + i) i * x ^ (n - i) := by
  induction n with
  | zero =>
    --> ⊢ ∀ (i : ℕ), qm_gauss_coefficient (0 + i) 0 x = hco (0 + i) i * x ^ (0 - i)
    rintro (_ | i)
    --> ⊢ qm_gauss_coefficient (0 + 0) 0 x = hco (0 + 0) 0 * x ^ (0 - 0)
    · rw [qm_gauss_coefficient, hco]; /-> ⊢ (if 0 + 0 < 0 ∨ 2 * 0 < 0 + 0 then 0 else if 0 = 0 then 1 else x * qm_gauss_coefficient (0 + 0 - 1) (0 - 1) x + ↑(0 + 0 - 1) * qm_gauss_coefficient (0 + 0 - 2) (0 - 1) x) = (if 0 + 0 < 2 * 0 then 0 else if 0 = 0 then 1 else if 0 + 0 = 0 then 0 else hco (0 + 0 - 1) 0 + ↑(0 + 0 - 1) * hco (0 + 0 - 2) (0 - 1)) * x ^ (0 - 0) -/ simp
    --> i : ℕ  ⊢ qm_gauss_coefficient (0 + (i + 1)) 0 x = hco (0 + (i + 1)) (i + 1) * x ^ (0 - (i + 1))
    · rw [coefficient_eq_zero (by omega), hco_zero (by omega)]; /-> ⊢ 0 = 0 * x ^ (0 - (i + 1)) -/ simp
  | succ n ih =>
    --> ih : ∀ (i : ℕ), qm_gauss_coefficient (n + i) n x = hco (n + i) i * x ^ (n - i)
    --> ⊢ ∀ (i : ℕ), qm_gauss_coefficient (n + 1 + i) (n + 1) x = hco (n + 1 + i) i * x ^ (n + 1 - i)
    rintro (_ | i)
    --> ⊢ qm_gauss_coefficient (n + 1 + 0) (n + 1) x = hco (n + 1 + 0) 0 * x ^ (n + 1 - 0)
    · have := ih 0
      --> this : qm_gauss_coefficient (n + 0) n x = hco (n + 0) 0 * x ^ (n - 0)
      have z (t) : hco t 0 = 1 := by rw [hco]; /-> ⊢ (if t < 2 * 0 then 0 else if 0 = 0 then 1 else if t = 0 then 0 else hco (t - 1) 0 + ↑(t - 1) * hco (t - 2) (0 - 1)) = 1 -/ simp
      simp only [add_zero, z, Nat.sub_zero] at this ⊢
      --> this : qm_gauss_coefficient n n x = 1 * x ^ n
      --> ⊢ qm_gauss_coefficient (n + 1) (n + 1) x = 1 * x ^ (n + 1)
      rw [coefficient_succ, this]
      --> ⊢ x * (1 * x ^ n) + ↑n * qm_gauss_coefficient (n - 1) n x = 1 * x ^ (n + 1)
      rcases n with _ | n
      --> ih : ∀ (i : ℕ), qm_gauss_coefficient (0 + i) 0 x = hco (0 + i) i * x ^ (0 - i)
      --> this : qm_gauss_coefficient 0 0 x = 1 * x ^ 0
      --> ⊢ x * (1 * x ^ 0) + ↑0 * qm_gauss_coefficient (0 - 1) 0 x = 1 * x ^ (0 + 1)
      · simp
      --> ih : ∀ (i : ℕ), qm_gauss_coefficient (n + 1 + i) (n + 1) x = hco (n + 1 + i) i * x ^ (n + 1 - i)
      --> this : qm_gauss_coefficient (n + 1) (n + 1) x = 1 * x ^ (n + 1)
      --> ⊢ x * (1 * x ^ (n + 1)) + ↑(n + 1) * qm_gauss_coefficient (n + 1 - 1) (n + 1) x = 1 * x ^ (n + 1 + 1)
      · rw [coefficient_eq_zero (by omega)]; /-> ⊢ x * (1 * x ^ (n + 1)) + ↑(n + 1) * 0 = 1 * x ^ (n + 1 + 1) -/ ring
    --> i : ℕ
    --> ⊢ qm_gauss_coefficient (n + 1 + (i + 1)) (n + 1) x = hco (n + 1 + (i + 1)) (i + 1) * x ^ (n + 1 - (i + 1))
    · by_cases h : n < i
      --> h : n < i
      · rw [coefficient_eq_zero (by omega), hco_zero (by omega)]; /-> ⊢ 0 = 0 * x ^ (n + 1 - (i + 1)) -/ simp
      --> h : ¬n < i
      rw [show n + 1 + (i + 1) = n + (i + 1) + 1 by omega, coefficient_succ, ih, show n + (i + 1) - 1 = n + i by omega, ih]
      --> ⊢ x * (hco (n + (i + 1)) (i + 1) * x ^ (n - (i + 1))) + ↑(n + (i + 1)) * (hco (n + i) i * x ^ (n - i)) = hco (n + (i + 1) + 1) (i + 1) * x ^ (n + 1 - (i + 1))
      conv_rhs => rw [hco, if_neg (by omega), if_neg (by omega), if_neg (by omega)]
      --> ⊢ … = (hco (n + (i + 1) + 1 - 1) (i + 1) + ↑(n + (i + 1) + 1 - 1) * hco (n + (i + 1) + 1 - 2) (i + 1 - 1)) * x ^ (n + 1 - (i + 1))
      rw [show n + (i + 1) + 1 - 2 = n + i by omega]
      --> ⊢ … = (hco (n + (i + 1) + 1 - 1) (i + 1) + ↑(n + (i + 1) + 1 - 1) * hco (n + i) (i + 1 - 1)) * x ^ (n + 1 - (i + 1))
      simp only [Nat.add_sub_cancel, Nat.add_sub_add_right]
      --> ⊢ … = (hco (n + (i + 1)) (i + 1) + ↑(n + (i + 1)) * hco (n + i) i) * x ^ (n - i)
      by_cases e : n = i
      --> e : n = i
      · rw [hco_zero (by omega)]; /-> ⊢ x * (0 * x ^ (n - (i + 1))) + … = (0 + ↑(n + (i + 1)) * hco (n + i) i) * x ^ (n - i) -/ ring
      --> e : ¬n = i
      · rw [show n - i = n - (i + 1) + 1 by omega]; /-> ⊢ … + ↑(n + (i + 1)) * (hco (n + i) i * x ^ (n - (i + 1) + 1)) = … * x ^ (n - (i + 1) + 1) -/ ring

theorem D_hcx (t : ℕ) (p x : ℝ) (m : ℕ) (c : ℝ) :
    ∑ i ∈ range (t / 2 + 1), hcx t i x ((-2 * p) ^ (m + (t - i)) * (Real.exp (-p * x ^ 2) * c)) = (-2 * p) ^ m * (D t p x * c) := by
  rw [D_eq_sum (Nat.lt_succ_self t), ← sum_range_reflect _ t.succ, sum_mul, mul_sum]
  --> ⊢ … = ∑ i ∈ range t.succ, (-2 * p) ^ m * (qm_gauss_coefficient t (t.succ - 1 - i) x * ((-2 * p) ^ (t.succ - 1 - i) * Real.exp (-p * x ^ 2)) * c)
  refine sum_subset_zero_on_sdiff (range_mono (by omega)) (fun i hi => ?_) fun i hi => ?_
  --> i : ℕ;  hi : i ∈ range t.succ \ range (t / 2 + 1)
  --> ⊢ (-2 * p) ^ m * (qm_gauss_coefficient t (t.succ - 1 - i) x * ((-2 * p) ^ (t.succ - 1 - i) * Real.exp (-p * x ^ 2)) * c) = 0
  · simp only [mem_sdiff, mem_range] at hi
    --> hi : i < t.succ ∧ ¬i < t / 2 + 1
    rw [coefficient_eq_zero (by omega)]; /-> ⊢ (-2 * p) ^ m * (0 * ((-2 * p) ^ (t.succ - 1 - i) * Real.exp (-p * x ^ 2)) * c) = 0 -/ simp
  --> i : ℕ;  hi : i ∈ range (t / 2 + 1)
  --> ⊢ hcx t i x ((-2 * p) ^ (m + (t - i)) * (Real.exp (-p * x ^ 2) * c)) = (-2 * p) ^ m * (qm_gauss_coefficient t (t.succ - 1 - i) x * ((-2 * p) ^ (t.succ - 1 - i) * Real.exp (-p * x ^ 2)) * c)
  · rw [mem_range] at hi
    --> hi : i < t / 2 + 1
    have := hco_eq x (t - i) i
    --> this : qm_gauss_coefficient (t - i + i) (t - i) x = hco (t - i + i) i * x ^ (t - i - i)
    rw [show t - i + i = t by omega, show t - i - i = t - 2 * i by omega] at this
    --> this : qm_gauss_coefficient t (t - i) x = hco t i * x ^ (t - 2 * i)
    have z (t) : hco t 0 = 1 := by rw [hco]; simp
    have e (f) : hcx t i x f = hco t i * x ^ (t - 2 * i) * f := by
      unfold hcx; split_ifs with a b
      --> a : t = 0  ⊢ f = hco t i * x ^ (t - 2 * i) * f
      · obtain rfl : i = 0 := by omega
        --> ⊢ f = hco t 0 * x ^ (t - 2 * 0) * f
        simp [a, z]
      --> a : ¬t = 0;  b : t = 1  ⊢ x * f = hco t i * x ^ (t - 2 * i) * f
      · obtain rfl : i = 0 := by omega
        --> ⊢ x * f = hco t 0 * x ^ (t - 2 * 0) * f
        simp [b, z]
      --> a : ¬t = 0;  b : ¬t = 1  ⊢ hco t i * x ^ (t - 2 * i) * f = hco t i * x ^ (t - 2 * i) * f
      · rfl
    rw [Nat.succ_sub_one, this, e, pow_add]; /-> ⊢ hco t i * x ^ (t - 2 * i) * ((-2 * p) ^ m * (-2 * p) ^ (t - i) * (Real.exp (-p * x ^ 2) * c)) = (-2 * p) ^ m * (hco t i * x ^ (t - 2 * i) * ((-2 * p) ^ (t - i) * Real.exp (-p * x ^ 2)) * c) -/ ac_rfl

def rad (F : ℕ → ℝ) (t u v : ℕ) (x y z : ℝ) : ℝ :=
  ∑ i ∈ range (t / 2 + 1), hcx t i x (∑ j ∈ range (u / 2 + 1), hcx u j y (∑ k ∈ range (v / 2 + 1), hcx v k z (F (t - i + (u - j) + (v - k)))))
theorem hcx_lin (t i x) : ∃ c, ∀ f, hcx t i x f = c * f :=
  ⟨hcx t i x 1, fun f => by unfold hcx; /-> ⊢ (if t = 0 then f else if t = 1 then x * f else hco t i * x ^ (t - 2 * i) * f) = (if t = 0 then 1 else if t = 1 then x * 1 else hco t i * x ^ (t - 2 * i) * 1) * f -/ split_ifs <;> ring⟩
theorem rad_sum (n) (F : ℕ → ℕ → ℝ) (t u v x y z) :
    rad (fun m => ∑ i ∈ range n, F i m) t u v x y z = ∑ i ∈ range n, rad (F i) t u v x y z := by
  choose c hc using hcx_lin
  --> c : ℕ → ℕ → ℝ → ℝ;  hc : ∀ (t i : ℕ) (x f : ℝ), hcx t i x f = c t i x * f
  simp only [rad, hc, mul_sum]
  --> ⊢ ∑ x_1 ∈ range (t / 2 + 1), ∑ x_2 ∈ range (u / 2 + 1), ∑ x_3 ∈ range (v / 2 + 1), ∑ i ∈ range n, c t x_1 x * (c u x_2 y * (c v x_3 z * F i (t - x_1 + (u - x_2) + (v - x_3)))) = ∑ i ∈ range n, ∑ x_1 ∈ range (t / 2 + 1), ∑ x_2 ∈ range (u / 2 + 1), ∑ i_1 ∈ range (v / 2 + 1), c t x_1 x * (c u x_2 y * (c v i_1 z * F i (t - x_1 + (u - x_2) + (v - i_1))))
  simp only [sum_comm (t := range n)]
theorem rad_mul (a : ℝ) (F : ℕ → ℝ) (t u v x y z) : rad (fun m => a * F m) t u v x y z = a * rad F t u v x y z := by
  choose c hc using hcx_lin
  --> c : ℕ → ℕ → ℝ → ℝ;  hc : ∀ (t i : ℕ) (x f : ℝ), hcx t i x f = c t i x * f
  simp only [rad, hc, mul_sum]
  --> ⊢ ∑ x_1 ∈ range (t / 2 + 1), ∑ x_2 ∈ range (u / 2 + 1), ∑ i ∈ range (v / 2 + 1), c t x_1 x * (c u x_2 y * (c v i z * (a * F (t - x_1 + (u - x_2) + (v - i))))) = ∑ x_1 ∈ range (t / 2 + 1), ∑ x_2 ∈ range (u / 2 + 1), ∑ i ∈ range (v / 2 + 1), a * (c t x_1 x * (c u x_2 y * (c v i z * F (t - x_1 + (u - x_2) + (v - i)))))
  exact sc fun _ _ => sc fun _ _ => sc fun _ _ => by ring
theorem rad_gof (p a : ℝ) (t u v x y z) : rad (gof p a (nsq x y z)) t u v x y z =
    √(Real.pi / (p + a)) ^ 3 * (D t (p * a / (p + a)) x * D u (p * a / (p + a)) y * D v (p * a / (p + a)) z) := by
  set b := p * a / (p + a) with hb
  --> ⊢ rad (gof p a (nsq x y z)) t u v x y z = √(Real.pi / (p + a)) ^ 3 * (D t b x * D u b y * D v b z)
  set s := √(Real.pi / (p + a)) ^ 3 with hs
  --> ⊢ rad (gof p a (nsq x y z)) t u v x y z = s * (D t b x * D u b y * D v b z)
  have e (n) : gof p a (nsq x y z) n = (-2 * b) ^ n * (Real.exp (-b * z ^ 2) * (Real.exp (-b * y ^ 2) * (Real.exp (-b * x ^ 2) * s))) := by
    simp only [gof, PI, ← hb, ← hs, nsq, mul_add, Real.exp_add, ← sq, mul_neg, neg_mul]; /-> ⊢ s * ((-(2 * b)) ^ n * (Real.exp (-(b * x ^ 2)) * Real.exp (-(b * y ^ 2)) * Real.exp (-(b * z ^ 2)))) = (-(2 * b)) ^ n * (Real.exp (-(b * z ^ 2)) * (Real.exp (-(b * y ^ 2)) * (Real.exp (-(b * x ^ 2)) * s))) -/ ring
  simp only [rad, e, D_hcx, mul_left_comm (D _ _ _) (Real.exp _)]
  --> ⊢ ∑ x_1 ∈ range (t / 2 + 1), hcx t x_1 x ((-2 * b) ^ (t - x_1) * (Real.exp (-b * x ^ 2) * (D u b y * (D v b z * s)))) = s * (D t b x * D u b y * D v b z)
  have := D_hcx t b x 0
  --> this : ∀ (c : ℝ), ∑ i ∈ range (t / 2 + 1), hcx t i x ((-2 * b) ^ (0 + (t - i)) * (Real.exp (-b * x ^ 2) * c)) = (-2 * b) ^ 0 * (D t b x * c)
  simp only [zero_add] at this
  --> this : ∀ (c : ℝ), ∑ x_1 ∈ range (t / 2 + 1), hcx t x_1 x ((-2 * b) ^ (t - x_1) * (Real.exp (-b * x ^ 2) * c)) = (-2 * b) ^ 0 * (D t b x * c)
  rw [this]; /-> ⊢ (-2 * b) ^ 0 * (D t b x * (D u b y * (D v b z * s))) = s * (D t b x * D u b y * D v b z) -/ ring

theorem pot_h (n c a) {p} (hp : 0 < p) (P C : ℕ → ℝ) (t u v) :
    ∫ x, rg n c a (v3 C) x * hermiteGauss p ![t, u, v] (v3 P - x) =
    rad (fun m => ∑ i ∈ range n, c i * gof p |a i| (nsq (P 0 - C 0) (P 1 - C 1) (P 2 - C 2)) m) t u v (P 0 - C 0) (P 1 - C 1) (P 2 - C 2) := by
  simp only [rg, GS, sum_mul, mul_assoc, rad_sum, rad_mul]
  --> ⊢ ∫ (x : Space), ∑ x_1 ∈ range n, c x_1 * (Real.exp (-|a x_1| * ‖x - v3 C‖ ^ 2) * …) = ∑ x ∈ range n, c x * rad (gof p |a x| …) t u v (P 0 - C 0) (P 1 - C 1) (P 2 - C 2)
  rw [integral_finsetSum]
  --> ⊢ ∑ i ∈ range n, ∫ (a_1 : Space), c i * (Real.exp (-|a i| * ‖a_1 - v3 C‖ ^ 2) * hermiteGauss p ![t, u, v] (v3 P - a_1)) = …
  · refine sc fun i _ => ?_
    --> i : ℕ;  x✝ : i < n  ⊢ … = c i * rad (gof p |a i| …) t u v (P 0 - C 0) (P 1 - C 1) (P 2 - C 2)
    rw [integral_const_mul, hermiteGauss_gaussian hp (abs_nonneg _), rad_gof, hermiteGauss_eq_prod]
    --> ⊢ c i * (√(Real.pi / (p + |a i|)) ^ 3 * ∏ k, D (![t, u, v] k) (p * |a i| / (p + |a i|)) ((v3 P - v3 C).ofLp k)) = c i * (√(Real.pi / (p + |a i|)) ^ 3 * (D t (p * |a i| / (p + |a i|)) (P 0 - C 0) * D u (p * |a i| / (p + |a i|)) (P 1 - C 1) * D v (p * |a i| / (p + |a i|)) (P 2 - C 2)))
    simp [Fin.prod_univ_three]
  --> ⊢ ∀ i ∈ range n, Integrable (fun x => c i * (Real.exp (-|a i| * ‖x - v3 C‖ ^ 2) * …)) volume
  · intro i _
    --> i : ℕ;  a✝ : i ∈ range n
    exact (((trial_hermiteGauss hp (Proper.id.const_sub _)).tempered_mul (Tempered.gaussian (by fun_prop) (abs_nonneg _))).integrable).const_mul _

def I1 (n : ℕ) (c a : ℕ → ℝ) (C : Space) : T →ₗ[ℝ] ℝ where
  toFun u := ∫ x, rg n c a C x * u.f x
  map_add' u v := by simp only [T.add, mul_add]; /-> ⊢ ∫ (x : Space), rg n c a C x * u.f x + rg n c a C x * v.f x = (∫ (x : Space), rg n c a C x * u.f x) + ∫ (x : Space), rg n c a C x * v.f x -/ exact integral_add (mg n c a C u).trial.integrable (mg n c a C v).trial.integrable
  map_smul' k u := by simp [mul_left_comm _ k, integral_const_mul]
theorem I1_pm (n c a C u v) : I1 n c a C (pm u v) = ip (mg n c a C u) v := by
  simp [I1, ip_eq, rg, mul_assoc]
theorem I1_hg (n c a) {p} (hp : 0 < p) (P C : ℕ → ℝ) (t u v) : I1 n c a (v3 C) (hg p P t u v) =
    rad (fun m => ∑ i ∈ range n, c i * gof p |a i| (nsq (P 0 - C 0) (P 1 - C 1) (P 2 - C 2)) m) t u v (P 0 - C 0) (P 1 - C 1) (P 2 - C 2) := by
  rw [← pot_h _ _ _ hp]; /-> ⊢ (I1 n c a (v3 C)) (hg p P t u v) = ∫ (x : Space), rg n c a (v3 C) x * hermiteGauss p ![t, u, v] (v3 P - x) -/ simp [I1, hg_f hp]
theorem I2_hg (n c a) {p q} (hp : 0 < p) (hq : 0 < q) (P Q : ℕ → ℝ) (t u v t' u' v') : I2 n c a (hg p P t u v) (hg q Q t' u' v') =
    (fun r : ℝ => if (t' + u' + v') % 2 = 0 then r else -r)
    (rad (fun m => √(PI / (p + q)) ^ 3 * ∑ i ∈ range n, c i * gof (p * q / (p + q)) |a i| (nsq (P 0 - Q 0) (P 1 - Q 1) (P 2 - Q 2)) m) (t + t') (u + u') (v + v') (P 0 - Q 0) (P 1 - Q 1) (P 2 - Q 2)) := by
  rw [I2_eq, hg_f hp, hg_f hq, hermiteGauss_interaction hp hq (temp_rg n c a 0).slow.weight, rad_mul, ← pot_h _ _ _ (by positivity)]
  --> ⊢ (-1) ^ (![t', u', v'] 0 + ![t', u', v'] 1 + ![t', u', v'] 2) * √(Real.pi / (p + q)) ^ 3 * ∫ (x : Space), rg n c a 0 (x - v3 Q) * hermiteGauss (p * q / (p + q)) (![t, u, v] + ![t', u', v']) (v3 P - x) = … (√(PI / (p + q)) ^ 3 * ∫ (x : Space), rg n c a (v3 Q) x * hermiteGauss (p * q / (p + q)) ![t + t', u + u', v + v'] (v3 P - x))
  have e : ![t, u, v] + ![t', u', v'] = ![t + t', u + u', v + v'] := by simp
  rw [e, neg_one_pow_eq_ite]
  --> ⊢ (if Even … then 1 else -1) * √(Real.pi / (p + q)) ^ 3 * ∫ (x : Space), rg n c a 0 (x - v3 Q) * … = (fun r => if (t' + u' + v') % 2 = 0 then r else -r) (√(PI / (p + q)) ^ 3 * ∫ (x : Space), rg n c a (v3 Q) x * hermiteGauss (p * q / (p + q)) ![t + t', u + u', v + v'] (v3 P - x))
  simp only [rg, sub_zero, Nat.even_iff, PI, Matrix.cons_val]
  --> ⊢ (if (t' + u' + v') % 2 = 0 then 1 else -1) * √(Real.pi / (p + q)) ^ 3 * ∫ (x : Space), GS n c a (‖x - v3 Q‖ ^ 2) * … = if (t' + u' + v') % 2 = 0 then √(Real.pi / (p + q)) ^ 3 * ∫ (x : Space), GS n c a (‖x - v3 Q‖ ^ 2) * … else -(√(Real.pi / (p + q)) ^ 3 * ∫ (x : Space), GS n c a (‖x - v3 Q‖ ^ 2) * hermiteGauss (p * q / (p + q)) ![t + t', u + u', v + v'] (v3 P - x))
  split_ifs <;> ring

theorem pm_gt (L : T →ₗ[ℝ] ℝ) {a b} (ha : 0 < a) (hb : 0 < b) (A B l m) : L (pm (gt a A l) (gt b B m)) =
    ∑ t ∈ range (l 0 + m 0 + 1), qm_product a (A 0) (l 0) b (B 0) (m 0) t *
    ∑ u ∈ range (l 1 + m 1 + 1), qm_product a (A 1) (l 1) b (B 1) (m 1) u *
    ∑ v ∈ range (l 2 + m 2 + 1), qm_product a (A 2) (l 2) b (B 2) (m 2) v * L (hg (a + b) (fun k => (a * A k + b * B k) / (a + b)) t u v) := by
  refine Eq.trans ?_ (lcr fun t _ => lcr fun u _ => lcr fun v _ => rfl).symm
  --> ⊢ L ((pm (gt a A l)) (gt b B m)) = L (lc (l 0 + m 0 + 1) (qm_product a (A 0) (l 0) b (B 0) (m 0)) fun t => lc (l 1 + m 1 + 1) (qm_product a (A 1) (l 1) b (B 1) (m 1)) fun u => lc (l 2 + m 2 + 1) (qm_product a (A 2) (l 2) b (B 2) (m 2)) (hg (a + b) … t u))
  congr 1; ext x
  --> x : Space  ⊢ ((pm (gt a A l)) (gt b B m)).f x = ….f x
  have e : productCentre a (v3 A) b (v3 B) = v3 fun k => (a * A k + b * B k) / (a + b) := by
    ext k; /-> k : Fin 3  ⊢ (productCentre a (v3 A) b (v3 B)).ofLp k = (v3 fun k => (a * A k + b * B k) / (a + b)).ofLp k -/ simp [productCentre]
  simp only [pm_f, gt_f ha, gt_f hb, gto_mul (add_pos ha hb), lc, T.sum, T.smul, hg_f (add_pos ha hb), e]
  rfl

theorem prod_rec (a A b B : ℝ) (I J : ℕ) (e : ℕ → ℕ → ℕ → ℝ)
    (h : ∀ i j t, e i j t = if i + j < t ∨ I < i ∨ J < j then 0 else if i > 0 then
      (if t = 0 then 0 else 1 / (2 * (a + b)) * e (i - 1) j (t - 1)) + b * (B - A) / (a + b) * e (i - 1) j t + ((t + 1 : ℕ) : ℝ) * e (i - 1) j (t + 1)
      else if j > 0 then
      (if t = 0 then 0 else 1 / (2 * (a + b)) * e i (j - 1) (t - 1)) + a * (A - B) / (a + b) * e i (j - 1) t + ((t + 1 : ℕ) : ℝ) * e i (j - 1) (t + 1)
      else Real.exp (-(a * b / (a + b)) * (A - B) ^ 2)) : ∀ i ≤ I, ∀ j ≤ J, ∀ t, e i j t = qm_product a A i b B j t := by
  intro i
  --> i : ℕ  ⊢ i ≤ I → ∀ j ≤ J, ∀ (t : ℕ), e i j t = qm_product a A i b B j t
  induction i with
  | zero =>
    --> ⊢ 0 ≤ I → ∀ j ≤ J, ∀ (t : ℕ), e 0 j t = qm_product a A 0 b B j t
    intro _ j
    --> a✝ : 0 ≤ I;  j : ℕ  ⊢ j ≤ J → ∀ (t : ℕ), e 0 j t = qm_product a A 0 b B j t
    induction j with
    --> ⊢ 0 ≤ J → ∀ (t : ℕ), e 0 0 t = qm_product a A 0 b B 0 t
    | zero => intro _ t; rw [h]; simp only [qm_product]; rw [qm_expansion]; /-> a✝ : 0 ≤ J;  t : ℕ  ⊢ (long) -/ simp
    | succ j ih =>
      --> ih : j ≤ J → ∀ (t : ℕ), e 0 j t = qm_product a A 0 b B j t
      --> ⊢ j + 1 ≤ J → ∀ (t : ℕ), e 0 (j + 1) t = qm_product a A 0 b B (j + 1) t
      intro hj t; rw [h]; simp only [qm_product]; rw [qm_expansion]
      --> hj : j + 1 ≤ J;  t : ℕ  ⊢ (long)
      simp only [Nat.add_sub_cancel, ih (by omega), qm_product, not_lt.2 hj, Nat.not_lt_zero, or_false, gt_iff_lt, if_false, Nat.succ_pos, if_true]
      split_ifs <;> ring
  | succ i ih =>
    --> ih : i ≤ I → ∀ j ≤ J, ∀ (t : ℕ), e i j t = qm_product a A i b B j t
    --> ⊢ i + 1 ≤ I → ∀ j ≤ J, ∀ (t : ℕ), e (i + 1) j t = qm_product a A (i + 1) b B j t
    intro hi j hj t; rw [h]; simp only [qm_product]; rw [qm_expansion]
    --> hi : i + 1 ≤ I;  j : ℕ;  hj : j ≤ J;  t : ℕ  ⊢ (long)
    simp only [Nat.add_sub_cancel, ih (by omega) j hj, qm_product, not_lt.2 hj, not_lt.2 hi, or_false, gt_iff_lt, Nat.succ_pos, if_true]
    split_ifs <;> ring
theorem memo {c : Prop} [Decidable c] (x y : ℝ) : (if c then (if c then x else y) else x) = x := by split_ifs <;> rfl
def sg (a : ℝ) (A : ℕ → ℝ) : T := gt a A fun _ => 0
theorem sg_f {a} (h : 0 < a) (A) : (sg a A).f = fun x => Real.exp (-a * ‖x - v3 A‖ ^ 2) := by
  ext x; /-> x : Space  ⊢ (sg a A).f x = Real.exp (-a * ‖x - v3 A‖ ^ 2) -/ simp [sg, gt_f h, gto, l3]
theorem ip_gt {a b} (ha : 0 < a) (hb : 0 < b) (A B l m) : ip (gt a A l) (gt b B m) = ∏ k ∈ range 3, qm_overlap a (A k) (l k) b (B k) (m k) := by
  rw [ip_eq, gt_f ha, gt_f hb, gto_overlap (add_pos ha hb), prod_range]; /-> ⊢ ∏ k, qm_overlap a ((v3 A).ofLp k) (l3 l k) b ((v3 B).ofLp k) (l3 m k) = ∏ i, qm_overlap a (A ↑i) (l ↑i) b (B ↑i) (m ↑i) -/ simp [l3]
theorem ip_sg {a b} (ha : 0 < a) (hb : 0 < b) (A B) : ip (sg a A) (sg b B) = gof a b (nsq (A 0 - B 0) (A 1 - B 1) (A 2 - B 2)) 0 := by
  have := hermiteGauss_gaussian (l := 0) (P := v3 A) (C := v3 B) ha hb.le
  --> this : ∫ (x : Space), Real.exp (-b * ‖x - v3 B‖ ^ 2) * hermiteGauss a 0 (v3 A - x) = √(Real.pi / (a + b)) ^ 3 * hermiteGauss (a * b / (a + b)) 0 (v3 A - v3 B)
  simp only [hermiteGauss_zero, v3_nsq] at this
  --> this : ∫ (x : Space), Real.exp (-b * ‖x - v3 B‖ ^ 2) * Real.exp (-a * ‖v3 A - x‖ ^ 2) = √(Real.pi / (a + b)) ^ 3 * Real.exp (-(a * b / (a + b)) * nsq (A 0 - B 0) (A 1 - B 1) (A 2 - B 2))
  simp only [gof, pow_zero, one_mul, PI, ← this, ip_eq, sg_f ha, sg_f hb, norm_sub_rev (v3 A)]
  --> ⊢ ∫ (x : Space), Real.exp (-a * ‖x - v3 A‖ ^ 2) * Real.exp (-b * ‖x - v3 B‖ ^ 2) = ∫ (x : Space), Real.exp (-b * ‖x - v3 B‖ ^ 2) * Real.exp (-a * ‖x - v3 A‖ ^ 2)
  simp only [mul_comm]
end W
end
end

-- Module BasU
def BasU.Facts : Prop :=
  (∀ «p» : ℕ, «p» < (Numerics.«Unp») → (((Numerics.«Ush» «p») < (200 : ℕ)) ∧ (∀ «k» : ℕ, «k» < (3 : ℕ) → ((Numerics.«Upw» «p» «k») ≤ (Numerics.«UL» (Numerics.«Ush» «p»)))))) ∧
  (∀ «p» : ℕ, «p» < (Numerics.«Unp») → (∀ «q» : ℕ, «q» < (Numerics.«Unp») → (∀ «t» : ℕ, «t» < … (the rest restates the numerics in Lean)
section
noncomputable section
namespace W
open QM Finset Numerics

def Ub (p : ℕ) : T := gt (Uex (Ush p)) (Uce (Ush p)) (Upw p)
def Uh (h : ℕ) : T := hg (Upe (Uhp h)) (Upc (Uhp h)) (Uht h 0) (Uht h 1) (Uht h 2)
theorem Upos (s) : 0 < Uex s := Real.exp_pos _
theorem Uppos (s) : 0 < Upe s := add_pos (Upos _) (Upos _)
def UHS (p q : ℕ) (F : ℕ → ℝ) : ℝ := ∑ t ∈ range (Upw p 0 + Upw q 0 + 1), UE (Ush p) (Ush q) 0 (Upw p 0) (Upw q 0) t *
  ∑ u ∈ range (Upw p 1 + Upw q 1 + 1), UE (Ush p) (Ush q) 1 (Upw p 1) (Upw q 1) u *
  ∑ v ∈ range (Upw p 2 + Upw q 2 + 1), UE (Ush p) (Ush q) 2 (Upw p 2) (Upw q 2) v * F (Uhid p q t u v)
theorem UHS_eq (G : Gen.Facts) (H : BasU.Facts) (L : T →ₗ[ℝ] ℝ) (F : ℕ → ℝ) (hF : ∀ h, F h = L (Uh h)) :
    ∀ p < Unp, ∀ q < Unp, UHS p q F = L (pm (Ub p) (Ub q)) := by
  intro p hp q hq
  --> p : ℕ;  hp : p < Unp;  q : ℕ;  hq : q < Unp
  have e (k) (hk : k < 3) := prod_rec (Uex (Ush p)) (Uce (Ush p) k) (Uex (Ush q)) (Uce (Ush q) k) (UL (Ush p)) (UL (Ush q)) (UE (Ush p) (Ush q) k)
    (fun i j t => by rw [UE]) _ ((H.1 p hp).2 k hk) _ ((H.1 q hq).2 k hk)
  --> e : ∀ k < 3, ∀ (t : ℕ), UE (Ush p) (Ush q) k (Upw p k) (Upw q k) t = qm_product (Uex (Ush p)) (Uce (Ush p) k) (Upw p k) (Uex (Ush q)) (Uce (Ush q) k) (Upw q k) t
  rw [Ub, Ub, pm_gt L (Upos _) (Upos _)]
  refine sc fun t ht => congrArg₂ _ (e 0 (by omega) t) (sc fun u hu => congrArg₂ _ (e 1 (by omega) u) (sc fun v hv => congrArg₂ _ (e 2 (by omega) v) ?_))
  --> t : ℕ;  ht : t < Upw p 0 + Upw q 0 + 1;  u : ℕ;  hu : u < Upw p 1 + Upw q 1 + 1;  v : ℕ
  --> hv : v < Upw p 2 + Upw q 2 + 1
  --> ⊢ F (Uhid p q t u v) = L (hg (Uex (Ush p) + Uex (Ush q)) (fun k => (Uex (Ush p) * Uce (Ush p) k + Uex (Ush q) * Uce (Ush q) k) / (Uex (Ush p) + Uex (Ush q))) t u v)
  obtain ⟨a, b, c, d⟩ := H.2.1 p hp q hq t ht u hu v hv
  --> a : Uhp (Uhid p q t u v) = tri (Ush p) (Ush q);  b : Uht (Uhid p q t u v) 0 = t
  --> c : Uht (Uhid p q t u v) 1 = u;  d : Uht (Uhid p q t u v) 2 = v
  obtain ⟨x, y⟩ := G.1 _ (H.1 p hp).1 _ (H.1 q hq).1
  --> x : tr1 (tri (Ush p) (Ush q)) = max (Ush p) (Ush q)
  --> y : tr2 (tri (Ush p) (Ush q)) = min (Ush p) (Ush q)
  rw [hF, Uh, a, b, c, d]; unfold Upc Upe; rw [x, y]
  --> ⊢ L (hg (Uex (max (Ush p) (Ush q)) + Uex (min (Ush p) (Ush q))) (fun k => (Uex (max (Ush p) (Ush q)) * Uce (max (Ush p) (Ush q)) k + Uex (min (Ush p) (Ush q)) * Uce (min (Ush p) (Ush q)) k) / (Uex (max (Ush p) (Ush q)) + Uex (min (Ush p) (Ush q)))) t u v) = …
  rcases le_total (Ush p) (Ush q) with l | l
  --> l : Ush p ≤ Ush q
  · simp only [max_eq_right l, min_eq_left l, add_comm]
  --> l : Ush q ≤ Ush p
  · simp only [max_eq_left l, min_eq_right l]
end W
end
end

-- Module Lin
section
noncomputable section
namespace W
open QM Finset Numerics
variable {M N : Type*} [AddCommGroup M] [Module ℝ M] [AddCommGroup N] [Module ℝ N]
theorem lc_congr {n c} {f g : ℕ → M} (h : ∀ i < n, f i = g i) : lc n c f = lc n c g := sc fun i hi => by rw [h i hi]
theorem lc_lc (n m) (c : ℕ → ℝ) (d : ℕ → ℕ → ℝ) (f : ℕ → M) : lc n (fun p => ∑ b ∈ range m, c b * d b p) f = lc m c fun b => lc n (d b) f := by
  simp only [lc, sum_smul, smul_sum, mul_smul]; exact sum_comm
theorem lc_kron {n i} (f : ℕ → M) (h : i < n) : lc n (kron i) f = f i := by simp [lc, kron, h]
theorem lc_addc (n) (c d : ℕ → ℝ) (f : ℕ → M) : lc n (fun p => c p + d p) f = lc n c f + lc n d f := by simp [lc, add_smul, sum_add_distrib]
theorem lc_subc (n) (c d : ℕ → ℝ) (f : ℕ → M) : lc n (fun p => c p - d p) f = lc n c f - lc n d f := by simp [lc, sub_smul]
theorem lc_mulc (n) (a : ℝ) (d : ℕ → ℝ) (f : ℕ → M) : lc n (fun p => a * d p) f = a • lc n d f := by simp [lc, mul_smul, smul_sum]
theorem lc_add (n c) (f g : ℕ → M) : lc n c (fun p => f p + g p) = lc n c f + lc n c g := by simp [lc, sum_add_distrib]
theorem lc_sub (n c) (f g : ℕ → M) : lc n c (fun p => f p - g p) = lc n c f - lc n c g := by simp [lc, smul_sub]
theorem lc_smul (n c) (a : ℝ) (g : ℕ → M) : lc n c (fun p => a • g p) = a • lc n c g := by simp only [lc, smul_sum, smul_comm a]
theorem lc_sum (n c m) (g : ℕ → ℕ → M) : lc n c (fun p => ∑ a ∈ range m, g a p) = ∑ a ∈ range m, lc n c (g a) := by
  simp only [lc, smul_sum]; /-> ⊢ ∑ x ∈ range n, ∑ x_1 ∈ range m, c x • g x_1 x = ∑ a ∈ range m, ∑ i ∈ range n, c i • g a i -/ exact sum_comm
def stp (cn : ℕ → ℕ) (ci : ℕ → ℕ → ℕ) (cv : ℕ → ℕ → ℝ) (J : ℕ → ℝ) (m : ℕ) : ℝ :=
  ∑ y ∈ range (cn (tr2 m)), cv (tr2 m) y * ∑ z ∈ range (cn (tr1 m)), cv (tr1 m) z * J (tri (ci (tr1 m) z) (ci (tr2 m) y))
theorem quad_congr {n} {A B : ℕ → ℕ → ℝ} (h : ∀ i < n, ∀ j < n, A i j = B i j) (x) : quad n A x = quad n B x :=
  sc fun i hi => sc fun j hj => by rw [h i hi j hj]
theorem sum_lt {M : Type*} [AddCommMonoid M] {n m : ℕ} (h : m ≤ n) (f : ℕ → M) : ∑ i ∈ range n, (if i < m then f i else 0) = ∑ i ∈ range m, f i := by
  rw [← sum_filter]; congr 1; ext; simp; omega
end W
end
end

-- Module Rad
section
noncomputable section
namespace W
open QM Finset Numerics
structure CD (f : ℝ → ℝ) : Prop where
  cv : ConvexOn ℝ (Set.Ioi 0) f
  an : AntitoneOn f (Set.Ioi 0)
  nn : ∀ s, 0 < s → 0 ≤ f s
theorem CD.const {c : ℝ} (h : 0 ≤ c) : CD fun _ => c := ⟨convexOn_const _ (convex_Ioi 0), antitoneOn_const, fun _ _ => h⟩
theorem CD.add {f g} (h : CD f) (k : CD g) : CD fun s => f s + g s := ⟨h.cv.add k.cv, h.an.add k.an, fun s p => add_nonneg (h.nn s p) (k.nn s p)⟩
theorem CD.mul {f g} (h : CD f) (k : CD g) : CD fun s => f s * g s :=
  ⟨h.cv.mul k.cv h.nn k.nn (h.an.monovaryOn k.an), fun a ha b hb l => mul_le_mul (h.an ha hb l) (k.an ha hb l) (k.nn b hb) (h.nn a ha), fun s p => mul_nonneg (h.nn s p) (k.nn s p)⟩
theorem CD.comp {f} (h : CD f) : CD fun s => f √s := by
  have p {s : ℝ} (h : s ∈ Set.Ioi 0) : √s ∈ Set.Ioi (0:ℝ) := Real.sqrt_pos.2 h
  refine ⟨⟨convex_Ioi 0, fun x hx y hy a b ha hb e => ?_⟩, fun a ha b hb l => h.an (p ha) (p hb) (Real.sqrt_le_sqrt l), fun s q => h.nn _ (p q)⟩
  --> x : ℝ;  hx : x ∈ Set.Ioi 0;  y : ℝ;  hy : y ∈ Set.Ioi 0;  a b : ℝ;  ha : 0 ≤ a;  hb : 0 ≤ b
  --> e : a + b = 1  ⊢ (fun s => f √s) (a • x + b • y) ≤ a • (fun s => f √s) x + b • (fun s => f √s) y
  exact (h.an (convex_Ioi 0 (p hx) (p hy) ha hb e) (p (convex_Ioi 0 hx hy ha hb e))
    (Real.strictConcaveOn_sqrt.concaveOn.2 (Set.Ioi_subset_Ici_self hx) (Set.Ioi_subset_Ici_self hy) ha hb e)).trans (h.cv.2 (p hx) (p hy) ha hb e)
theorem CD.exp {a : ℝ} (h : 0 ≤ a) : CD fun s => Real.exp (-a * s) := by
  refine ⟨⟨convex_Ioi 0, fun x _ y _ p q hp hq e => ?_⟩, fun x _ y _ l => Real.exp_le_exp.2 (by nlinarith), fun _ _ => (Real.exp_pos _).le⟩
  --> x : ℝ;  x✝¹ : x ∈ Set.Ioi 0;  y : ℝ;  x✝ : y ∈ Set.Ioi 0;  p q : ℝ;  hp : 0 ≤ p;  hq : 0 ≤ q
  --> e : p + q = 1
  --> ⊢ (fun s => Real.exp (-a * s)) (p • x + q • y) ≤ p • (fun s => Real.exp (-a * s)) x + q • (fun s => Real.exp (-a * s)) y
  refine le_of_eq_of_le ?_ (convexOn_exp.2 (Set.mem_univ (-a * x)) (Set.mem_univ (-a * y)) hp hq e)
  --> ⊢ (fun s => Real.exp (-a * s)) (p • x + q • y) = Real.exp (p • (-a * x) + q • (-a * y))
  simp only [smul_eq_mul]; congr 1; /-> ⊢ -a * (p * x + q * y) = p * (-a * x) + q * (-a * y) -/ ring
theorem CD.inv : CD fun s => s⁻¹ :=
  ⟨by simpa using convexOn_zpow (𝕜 := ℝ) (-1), fun _ ha _ _ l => inv_anti₀ ha l, fun _ p => inv_nonneg.2 p.le⟩
theorem CD.yuk : CD fun s => yuk √s := ((CD.exp (a := 0.13) (by norm_num)).mul CD.inv).comp
theorem CD.gs (n) (c a : ℕ → ℝ) : CD (GS n (fun t => max (c t) 0) a) := by
  unfold GS
  --> ⊢ CD fun s => ∑ t ∈ range n, (fun t => max (c t) 0) t * Real.exp (-|a t| * s)
  induction n with
  --> ⊢ CD fun s => ∑ t ∈ range 0, (fun t => max (c t) 0) t * Real.exp (-|a t| * s)
  | zero => simpa using CD.const le_rfl
  --> ih : CD fun s => ∑ t ∈ range n, (fun t => max (c t) 0) t * Real.exp (-|a t| * s)
  --> ⊢ CD fun s => ∑ t ∈ range (n + 1), (fun t => max (c t) 0) t * Real.exp (-|a t| * s)
  | succ n ih => simp only [sum_range_succ]; /-> ⊢ CD fun s => ∑ x ∈ range n, max (c x) 0 * Real.exp (-|a x| * s) + max (c n) 0 * Real.exp (-|a n| * s) -/ exact ih.add ((CD.const (le_max_right _ _)).mul (.exp (abs_nonneg _)))
theorem GS_split (n c a s) : GS n c a s = GS n (fun t => max (c t) 0) a s - GS n (fun t => max (-c t) 0) a s := by
  simp only [GS, ← sum_sub_distrib, ← sub_mul, max_zero_sub_max_neg_zero_eq_self]
theorem msh_pos (i) : 0 < msh i := by unfold msh MQ; /-> ⊢ 0 < 1e-17 * 1.001 ^ i -/ positivity
theorem msh_succ (i) : msh (i + 1) = 1.001 * msh i := by unfold msh MQ; /-> ⊢ 1e-17 * 1.001 ^ (i + 1) = 1.001 * (1e-17 * 1.001 ^ i) -/ ring
theorem mid {A B} (hA : CD A) (hB : CD B) (N : ℕ)
    (h : ∀ i < N, A (msh (i + 1)) ≤ B (msh (i + 1)) ∧ A (msh (i + 2)) ≤ B (msh (i + 1)) + MQ * (B (msh (i + 1)) - B (msh i)))
    {s} (l : msh 1 ≤ s) (u : s < msh (N + 1)) : A s ≤ B s := by
  induction N with
  --> h : ∀ i < 0, A (msh (i + 1)) ≤ B (msh (i + 1)) ∧ A (msh (i + 2)) ≤ B (msh (i + 1)) + MQ * (B (msh (i + 1)) - B (msh i))
  --> u : s < msh (0 + 1)
  | zero => exact absurd l (not_le.2 u)
  | succ N ih =>
    --> ih : (∀ i < N, A (msh (i + 1)) ≤ B (msh (i + 1)) ∧ A (msh (i + 2)) ≤ B (msh (i + 1)) + MQ * (B (msh (i + 1)) - B (msh i))) → s < msh (N + 1) → A s ≤ B s
    --> h : ∀ i < N + 1, …;  u : s < msh (N + 1 + 1)
    by_cases k : s < msh (N + 1)
    --> k : s < msh (N + 1)
    · exact ih (fun i hi => h i (by omega)) k
    --> k : ¬s < msh (N + 1)
    obtain ⟨h1, h2⟩ := h N (by omega)
    --> h1 : A (msh (N + 1)) ≤ B (msh (N + 1))
    --> h2 : A (msh (N + 2)) ≤ B (msh (N + 1)) + MQ * (B (msh (N + 1)) - B (msh N))
    rcases (not_lt.1 k).eq_or_lt with e | k
    --> e : msh (N + 1) = s
    · rwa [← e]
    --> k : msh (N + 1) < s
    have p := msh_pos N
    --> p : 0 < msh N
    have a := hA.cv.secant_mono_aux1 (msh_pos (N + 1)) (msh_pos (N + 1 + 1)) k u
    --> a : (msh (N + 1 + 1) - msh (N + 1)) * A s ≤ (msh (N + 1 + 1) - s) * A (msh (N + 1)) + (s - msh (N + 1)) * A (msh (N + 1 + 1))
    have b := hB.cv.secant_mono_aux1 (y := msh (N + 1)) p ((msh_pos _).trans k) (by rw [msh_succ]; linarith) k
    --> b : (s - msh N) * B (msh (N + 1)) ≤ (s - msh (N + 1)) * B (msh N) + (msh (N + 1) - msh N) * B s
    simp only [msh_succ, MQ] at *
    --> l : 1.001 * msh 0 ≤ s
    --> ih : (∀ i < N, A (1.001 * msh i) ≤ B (1.001 * msh i) ∧ A (1.001 * (1.001 * msh i)) ≤ B (1.001 * msh i) + 1.001 * (B (1.001 * msh i) - B (msh i))) → s < 1.001 * msh N → A s ≤ B s
    --> h : ∀ i < N + 1, A (1.001 * msh i) ≤ B (1.001 * msh i) ∧ A (1.001 * (1.001 * msh i)) ≤ B (1.001 * msh i) + 1.001 * (B (1.001 * msh i) - B (msh i))
    --> u : s < 1.001 * (1.001 * msh N);  k✝ : ¬s < 1.001 * msh N;  h1 : A (1.001 * msh N) ≤ B (1.001 * msh N)
    --> h2 : A (1.001 * (1.001 * msh N)) ≤ B (1.001 * msh N) + 1.001 * (B (1.001 * msh N) - B (msh N))
    --> k : 1.001 * msh N < s
    --> a : (1.001 * (1.001 * msh N) - 1.001 * msh N) * A s ≤ (1.001 * (1.001 * msh N) - s) * A (1.001 * msh N) + (s - 1.001 * msh N) * A (1.001 * (1.001 * msh N))
    --> b : (s - msh N) * B (1.001 * msh N) ≤ (s - 1.001 * msh N) * B (msh N) + (1.001 * msh N - msh N) * B s
    have x := mul_le_mul_of_nonneg_left h1 (sub_pos.2 u).le
    --> x : (1.001 * (1.001 * msh N) - s) * A (1.001 * msh N) ≤ (1.001 * (1.001 * msh N) - s) * B (1.001 * msh N)
    have y := mul_le_mul_of_nonneg_left h2 (sub_pos.2 k).le
    --> y : (s - 1.001 * msh N) * A (1.001 * (1.001 * msh N)) ≤ (s - 1.001 * msh N) * (B (1.001 * msh N) + 1.001 * (B (1.001 * msh N) - B (msh N)))
    refine le_of_mul_le_mul_left ?_ p
    --> ⊢ msh N * A s ≤ msh N * B s
    linarith
def nearG (n : ℕ) (c a : ℕ → ℝ) : ℝ := ∑ t ∈ range n, min (c t) (c t * Real.exp (-|a t| * msh 1))
def farG (n : ℕ) (c a : ℕ → ℝ) : ℝ := ∑ t ∈ range n, if a t = 0 then c t else min 0 (c t * Real.exp (-|a t| * msh (MN + 1)))
theorem nearG_le (n c a) {s} (p : 0 < s) (h : s ≤ msh 1) : nearG n c a ≤ GS n c a s := sum_le_sum fun t _ => by
  --> ⊢ min (c t) (c t * Real.exp (-|a t| * msh 1)) ≤ c t * Real.exp (-|a t| * s)
  have := abs_nonneg (a t)
  --> this : 0 ≤ |a t|
  have x : Real.exp (-|a t| * s) ≤ 1 := Real.exp_le_one_iff.2 (by nlinarith)
  have y : Real.exp (-|a t| * msh 1) ≤ Real.exp (-|a t| * s) := Real.exp_le_exp.2 (by nlinarith)
  rcases le_total (c t) 0 with l | l
  --> l : c t ≤ 0
  · exact min_le_of_left_le (by nlinarith)
  --> l : 0 ≤ c t
  · exact min_le_of_right_le (by nlinarith)
theorem farG_le (n c a) {s} (h : msh (MN + 1) ≤ s) : farG n c a ≤ GS n c a s := sum_le_sum fun t _ => by
  --> ⊢ (if a t = 0 then c t else min 0 (c t * Real.exp (-|a t| * msh (MN + 1)))) ≤ c t * Real.exp (-|a t| * s)
  split_ifs with e
  --> e : a t = 0  ⊢ c t ≤ c t * Real.exp (-|a t| * s)
  · simp [e]
  --> e : ¬a t = 0  ⊢ min 0 (c t * Real.exp (-|a t| * msh (MN + 1))) ≤ c t * Real.exp (-|a t| * s)
  have := abs_nonneg (a t)
  --> this : 0 ≤ |a t|
  have y : Real.exp (-|a t| * s) ≤ Real.exp (-|a t| * msh (MN + 1)) := Real.exp_le_exp.2 (by nlinarith)
  rcases le_total (c t) 0 with l | l
  --> l : c t ≤ 0
  · exact min_le_of_right_le (by nlinarith)
  --> l : 0 ≤ c t
  · exact min_le_of_left_le (by positivity)
theorem radial (n1 c1 a1 n2 c2 a2 n3 c3 a3) (y e : ℝ) (P M Q N A B : ℕ → ℝ)
    (hP : ∀ i, P i = GS n1 (fun t => max (c1 t) 0) a1 (msh i)) (hM : ∀ i, M i = GS n1 (fun t => max (-c1 t) 0) a1 (msh i))
    (hQ : ∀ i, Q i = GS n2 (fun t => max (c2 t) 0) a2 (msh i) + GS n3 (fun t => max (c3 t) 0) a3 (msh i) + max y 0 * myk i + e / msh i)
    (hN : ∀ i, N i = GS n2 (fun t => max (-c2 t) 0) a2 (msh i) + GS n3 (fun t => max (-c3 t) 0) a3 (msh i) + max (-y) 0 * myk i)
    (hA : ∀ i, A i = 1 + P i * N i + M i * Q i) (hB : ∀ i, B i = P i * Q i + M i * N i)
    (h : (∀ i < MN, (A (i + 1) ≤ B (i + 1) ∧ A (i + 2) ≤ B (i + 1) + MQ * (B (i + 1) - B i)) ∧
      M (i + 1) ≤ P (i + 1) ∧ M (i + 2) ≤ P (i + 1) + MQ * (P (i + 1) - P i)) ∧ max (-y) 0 * √(msh 1) ≤ e ∧
      0 ≤ nearG n1 c1 a1 ∧ 1 ≤ nearG n1 c1 a1 * (nearG n2 c2 a2 + nearG n3 c3 a3 + max y 0 * myk 1 + (e - max (-y) 0 * √(msh 1)) / msh 1) ∧
      0 ≤ farG n1 c1 a1 ∧ 1 ≤ farG n1 c1 a1 * (farG n2 c2 a2 + farG n3 c3 a3 - max (-y) 0 * myk (MN + 1)))
    {r : ℝ} (hr : 0 < r) : 0 < GS n1 c1 a1 (r ^ 2) ∧ 1 / GS n1 c1 a1 (r ^ 2) ≤ GS n2 c2 a2 (r ^ 2) + GS n3 c3 a3 (r ^ 2) + y * yuk r + e / r ^ 2 := by
  obtain ⟨h, he, l1, l2, u1, u2⟩ := h
  --> h : ∀ i < MN, …;  he : max (-y) 0 * √(msh 1) ≤ e;  l1 : 0 ≤ nearG n1 c1 a1
  --> l2 : 1 ≤ nearG n1 c1 a1 * (nearG n2 c2 a2 + nearG n3 c3 a3 + max y 0 * myk 1 + (e - max (-y) 0 * √(msh 1)) / msh 1)
  --> u1 : 0 ≤ farG n1 c1 a1
  --> u2 : 1 ≤ farG n1 c1 a1 * (farG n2 c2 a2 + farG n3 c3 a3 - max (-y) 0 * myk (MN + 1))
  have e0 : 0 ≤ e := le_trans (by positivity) he
  suffices k : ∀ s, 0 < s → 0 ≤ GS n1 c1 a1 s ∧ 1 ≤ GS n1 c1 a1 s * (GS n2 c2 a2 s + GS n3 c3 a3 s + (max y 0 - max (-y) 0) * yuk √s + e / s) by
    --> k : ∀ (s : ℝ), 0 < s → 0 ≤ GS n1 c1 a1 s ∧ 1 ≤ GS n1 c1 a1 s * (GS n2 c2 a2 s + GS n3 c3 a3 s + (max y 0 - max (-y) 0) * yuk √s + e / s)
    obtain ⟨a, b⟩ := k (r ^ 2) (by positivity)
    --> a : 0 ≤ GS n1 c1 a1 (r ^ 2)
    --> b : 1 ≤ GS n1 c1 a1 (r ^ 2) * (GS n2 c2 a2 (r ^ 2) + GS n3 c3 a3 (r ^ 2) + (max y 0 - max (-y) 0) * yuk √(r ^ 2) + e / r ^ 2)
    rw [Real.sqrt_sq hr.le, max_zero_sub_max_neg_zero_eq_self] at b
    --> b : 1 ≤ GS n1 c1 a1 (r ^ 2) * (GS n2 c2 a2 (r ^ 2) + GS n3 c3 a3 (r ^ 2) + y * yuk r + e / r ^ 2)
    have : 0 < GS n1 c1 a1 (r ^ 2) := a.lt_of_ne fun z => by rw [← z] at b; /-> b : 1 ≤ 0 * (GS n2 c2 a2 (r ^ 2) + GS n3 c3 a3 (r ^ 2) + y * yuk r + e / r ^ 2);  z : 0 = GS n1 c1 a1 (r ^ 2)  ⊢ False -/ linarith
    exact ⟨this, (div_le_iff₀' this).2 b⟩
  intro s p
  --> s : ℝ;  p : 0 < s
  have mono {a b c d : ℝ} (h0 : 0 ≤ a) (h1 : 1 ≤ a * b) (h2 : a ≤ c) (h3 : b ≤ d) : 0 ≤ c ∧ 1 ≤ c * d :=
    ⟨h0.trans h2, h1.trans (mul_le_mul h2 h3 (by by_contra! z; nlinarith) (h0.trans h2))⟩
  rcases le_total s (msh 1) with l | l
  --> l : s ≤ msh 1
  · refine mono l1 l2 (nearG_le _ _ _ p l) ?_
    --> ⊢ nearG n2 c2 a2 + nearG n3 c3 a3 + max y 0 * myk 1 + (e - max (-y) 0 * √(msh 1)) / msh 1 ≤ … + e / s
    have a := mul_le_mul_of_nonneg_left (CD.yuk.an p (msh_pos 1) l) (le_max_right y 0)
    --> a : max y 0 * yuk √(msh 1) ≤ max y 0 * yuk √s
    have c := div_le_div_of_nonneg_left (sub_nonneg.2 he) p l
    --> c : (e - max (-y) 0 * √(msh 1)) / msh 1 ≤ (e - max (-y) 0 * √(msh 1)) / s
    rw [sub_div _ _ s] at c
    --> c : (e - max (-y) 0 * √(msh 1)) / msh 1 ≤ e / s - max (-y) 0 * √(msh 1) / s
    have b : max (-y) 0 * yuk √s ≤ max (-y) 0 * √(msh 1) / s := by
      rw [le_div_iff₀ p, mul_assoc]
      --> ⊢ max (-y) 0 * (yuk √s * s) ≤ max (-y) 0 * √(msh 1)
      gcongr
      --> ⊢ yuk √s * s ≤ √(msh 1)
      rw [yuk, div_mul_eq_mul_div, mul_div_assoc, Real.div_sqrt]
      --> ⊢ Real.exp (-0.13 * √s) * √s ≤ √(msh 1)
      have := Real.sqrt_nonneg s
      --> this : 0 ≤ √s
      exact (mul_le_of_le_one_left this (Real.exp_le_one_iff.2 (by linarith))).trans (Real.sqrt_le_sqrt l)
    simp only [myk] at a ⊢
    --> ⊢ nearG n2 c2 a2 + nearG n3 c3 a3 + max y 0 * yuk √(msh 1) + (e - max (-y) 0 * √(msh 1)) / msh 1 ≤ …
    linarith [nearG_le n2 c2 a2 p l, nearG_le n3 c3 a3 p l]
  --> l : msh 1 ≤ s
  rcases le_or_gt (msh (MN + 1)) s with u | u
  --> u : msh (MN + 1) ≤ s
  · refine mono u1 u2 (farG_le _ _ _ u) ?_
    --> ⊢ farG n2 c2 a2 + farG n3 c3 a3 - max (-y) 0 * myk (MN + 1) ≤ … + e / s
    have a := mul_le_mul_of_nonneg_left (CD.yuk.an (msh_pos _) p u) (le_max_right (-y) 0)
    --> a : max (-y) 0 * yuk √s ≤ max (-y) 0 * yuk √(msh (MN + 1))
    have b := mul_nonneg (le_max_right y 0) (CD.yuk.nn s p)
    --> b : 0 ≤ max y 0 * yuk √s
    simp only [myk] at a b ⊢
    --> ⊢ farG n2 c2 a2 + farG n3 c3 a3 - max (-y) 0 * yuk √(msh (MN + 1)) ≤ …
    linarith [farG_le n2 c2 a2 u, farG_le n3 c3 a3 u, div_nonneg e0 p.le]
  --> u : s < msh (MN + 1)
  simp only [hA, hB, hP, hM, hQ, hN, myk, div_eq_mul_inv] at h
  have cP := CD.gs n1 c1 a1
  --> cP : CD (GS n1 (fun t => max (c1 t) 0) a1)
  have cM := CD.gs n1 (fun t => -c1 t) a1
  --> cM : CD (GS n1 (fun t => max (-c1 t) 0) a1)
  have cQ := (((CD.gs n2 c2 a2).add (CD.gs n3 c3 a3)).add ((CD.const (le_max_right y 0)).mul CD.yuk)).add ((CD.const e0).mul CD.inv)
  --> cQ : CD fun s => GS n2 (fun t => max (c2 t) 0) a2 s + GS n3 (fun t => max (c3 t) 0) a3 s + max y 0 * yuk √s + e * s⁻¹
  have cN := ((CD.gs n2 (fun t => -c2 t) a2).add (CD.gs n3 (fun t => -c3 t) a3)).add ((CD.const (le_max_right (-y) 0)).mul CD.yuk)
  --> cN : CD fun s => GS n2 (fun t => max (-c2 t) 0) a2 s + GS n3 (fun t => max (-c3 t) 0) a3 s + max (-y) 0 * yuk √s
  have a := mid cM cP MN (fun i hi => (h i hi).2) l u
  --> a : GS n1 (fun t => max (-c1 t) 0) a1 s ≤ GS n1 (fun t => max (c1 t) 0) a1 s
  have b := mid (((CD.const zero_le_one).add (cP.mul cN)).add (cM.mul cQ)) ((cP.mul cQ).add (cM.mul cN)) MN (fun i hi => (h i hi).1) l u
  rw [GS_split n1 c1, GS_split n2 c2, GS_split n3 c3, div_eq_mul_inv]
  --> ⊢ 0 ≤ GS n1 (fun t => max (c1 t) 0) a1 s - GS n1 (fun t => max (-c1 t) 0) a1 s ∧ 1 ≤ (GS n1 (fun t => max (c1 t) 0) a1 s - GS n1 (fun t => max (-c1 t) 0) a1 s) * (GS n2 (fun t => max (c2 t) 0) a2 s - GS n2 (fun t => max (-c2 t) 0) a2 s + (GS n3 (fun t => max (c3 t) 0) a3 s - GS n3 (fun t => max (-c3 t) 0) a3 s) + (max y 0 - max (-y) 0) * yuk √s + e * s⁻¹)
  exact ⟨by linarith only [a], by linarith only [b]⟩
end W
end
end

-- Module Yuk
def Yuk.Facts : Prop :=
  (∀ «z» : ℕ, «z» < (4 : ℕ) → ((∀ «i» : ℕ, «i» < Numerics.«MN» → ((((Numerics.«RYA» «z» («i» + (1 : ℕ))) ≤ (Numerics.«RYB» «z» («i» + (1 : ℕ)))) ∧ ((Numerics.«RYA» «z» («i» + (2 : ℕ))) ≤ ((Numerics.«RYB» «z» («i» + (1 : ℕ))) + (Numerics.«MQ» * ((Numerics.«RYB» «z» («i» + (1 … (the rest restates the numerics in Lean)
section
noncomputable section
namespace W
open QM Finset Numerics

def YG (z : ℕ) : ℝ → ℝ := GS (Y2n z) (Y2c z) (Y2a z)
def RG (z : ℕ) : ℝ → ℝ := GS (Y1n z) (Y1c z) (Y1a z)
theorem yuk_gen (H : Yuk.Facts) (z) (hz : z < 4) {r : ℝ} (hr : 0 < r) : 0 < RG z (r ^ 2) ∧ 1 / RG z (r ^ 2) ≤ YG z (r ^ 2) + 0 + RYy z * yuk r + RYe z / r ^ 2 :=
  radial (Y1n z) (Y1c z) (Y1a z) (Y2n z) (Y2c z) (Y2a z) (Y3n z) (Y3c z) (Y3a z) (RYy z) (RYe z) (RYP z) (RYM z) (RYQ z) (RYN z) (RYA z) (RYB z) (fun _ => rfl) (fun _ => rfl) (fun _ => rfl) (fun _ => rfl) (fun _ => rfl) (fun _ => rfl) (H.1 z hz) hr
theorem yuk_up (H : Yuk.Facts) (z) (hz : z < 2) {r : ℝ} (hr : 0 < r) : yuk r ≤ YG z (r ^ 2) + par z * (1 / r ^ 2) := by
  obtain ⟨a, b⟩ := yuk_gen H z (by omega) hr
  --> a : 0 < RG z (r ^ 2);  b : 1 / RG z (r ^ 2) ≤ YG z (r ^ 2) + 0 + RYy z * yuk r + RYe z / r ^ 2
  rw [RYy, RYe, if_pos hz, if_pos hz] at b; rw [mul_one_div]; /-> b : 1 / RG z (r ^ 2) ≤ YG z (r ^ 2) + 0 + -1 * yuk r + par z / r ^ 2  ⊢ yuk r ≤ YG z (r ^ 2) + par z / r ^ 2 -/ linarith [one_div_pos.2 a]
theorem yuk_lo (H : Yuk.Facts) (z) (hz : z < 4) (h2 : ¬ z < 2) {r : ℝ} (hr : 0 < r) : 0 < RG z (r ^ 2) ∧ 1 / RG z (r ^ 2) ≤ YG z (r ^ 2) + yuk r := by
  simpa [RYy, RYe, h2] using yuk_gen H z hz hr
end W
end
end

-- Module Cid
section
noncomputable section
namespace W.C
open QM QM.CI Finset

variable (o v : ℕ) (t : Fin o → Fin o → Fin v → Fin v → ℝ)
def Ω : CI.Vec := basis (range o)
def P (a : Fin v) : Module.End ℝ CI.Vec := ann (o + a)
def Pd (a : Fin v) : Module.End ℝ CI.Vec := cre (o + a)
def H (i : Fin o) : Module.End ℝ CI.Vec := cre i
def Hd (i : Fin o) : Module.End ℝ CI.Vec := ann i
def D : CI.Vec := ∑ i, ∑ j, ∑ a, ∑ b, (t i j a b / 4) • Pd o v a (Pd o v b (Hd o j (Hd o i (Ω o))))
variable {o v}
theorem PΩ (a) : P o v a (Ω o) = 0 := by simp [P, Ω, ann_basis]
theorem HΩ (i) : H o i (Ω o) = 0 := by simp [H, Ω, cre_basis]
theorem PPd (a b u) : P o v a (Pd o v b u) = (if a = b then (1:ℝ) else 0) • u - Pd o v b (P o v a u) := by simp [P, Pd, ann_cre, Fin.val_inj]
theorem HHd (a b u) : H o a (Hd o b u) = (if a = b then (1:ℝ) else 0) • u - Hd o b (H o a u) := by simp [H, Hd, ann_cre, Fin.val_inj, eq_comm (a := b)]
theorem PHd (a b u) : P o v a (Hd o b u) = -Hd o b (P o v a u) := ann_ann _ _ _
theorem HPd (a b u) : H o a (Pd o v b u) = -Pd o v b (H o a u) := cre_cre _ _ _
theorem PH (a b u) : P o v a (H o b u) = -H o b (P o v a u) := by simp [P, H, ann_cre, show o + a.val ≠ b by omega]
theorem dPd (a u w) : dot (o + v) (Pd o v a u) w = dot (o + v) u (P o v a w) := dot_cre (by omega) _ _
theorem dH (a u w) : dot (o + v) (H o a u) w = dot (o + v) u (Hd o a w) := dot_cre (by omega) _ _
theorem dHd (a u w) : dot (o + v) (Hd o a u) w = dot (o + v) u (H o a w) := by rw [dot_comm, ← dH, dot_comm]
theorem zP (a u) : dot (o + v) (Ω o) (Pd o v a u) = 0 := by rw [dot_comm, dPd, PΩ, map_zero]
theorem zH (a u) : dot (o + v) (Ω o) (Hd o a u) = 0 := by rw [dot_comm, dHd, HΩ, map_zero]
theorem ΩΩ : dot (o + v) (Ω o) (Ω o) = 1 := by rw [Ω, dot_basis (range_mono (by omega))]; simp [basis]
variable {t} (h1 : ∀ i j a b, t i j a b = -t j i a b) (h2 : ∀ i j a b, t i j a b = -t i j b a)
def Ψ (t : Fin o → Fin o → Fin v → Fin v → ℝ) : CI.Vec := Ω o + D o v t
macro "wick" : tactic => `(tactic| simp only [map_add, map_sum, map_smul, map_sub, map_neg, map_zero, PΩ, HΩ, PPd, HHd, PHd, HPd, neg_zero, sub_zero, zero_sub, smul_zero, neg_neg, zero_add, add_zero, sum_const_zero])
macro "coll" : tactic => `(tactic| simp only [smul_sub, smul_neg, sum_sub_distrib, sum_neg_distrib, ite_smul, one_smul, zero_smul, smul_ite, smul_zero, sum_ite_irrel, sum_const_zero, sum_ite_eq, mem_univ, if_true])
include h2 in
theorem vP (a) : P o v a (Ψ t) = ∑ i, ∑ j, ∑ b, (t i j a b / 2) • Pd o v b (Hd o j (Hd o i (Ω o))) := by
  unfold Ψ D; wick; coll; simp only [← sum_sub_distrib]
  --> ⊢ ∑ x, ∑ x_1, ∑ x_2, ((t x x_1 a x_2 / 4) • (Pd o v x_2) ((Hd o x_1) ((Hd o x) (Ω o))) - (t x x_1 x_2 a / 4) • (Pd o v x_2) ((Hd o x_1) ((Hd o x) (Ω o)))) = …
  refine sum_congr rfl fun i _ => sum_congr rfl fun j _ => sum_congr rfl fun b _ => ?_
  --> i : Fin o;  x✝² : i ∈ univ;  j : Fin o;  x✝¹ : j ∈ univ;  b : Fin v;  x✝ : b ∈ univ
  --> ⊢ (t i j a b / 4) • … - (t i j b a / 4) • (Pd o v b) ((Hd o j) ((Hd o i) (Ω o))) = (t i j a b / 2) • (Pd o v b) ((Hd o j) ((Hd o i) (Ω o)))
  rw [h2 i j b a]; /-> ⊢ … - (-t i j a b / 4) • … = … -/ module
include h1 in
theorem vH (j) : H o j (Ψ t) = ∑ i, ∑ a, ∑ b, (t i j a b / 2) • Pd o v a (Pd o v b (Hd o i (Ω o))) := by
  unfold Ψ D; wick; coll; simp only [← sum_sub_distrib]
  --> ⊢ ∑ x, ∑ x_1, ∑ x_2, ((t x j x_1 x_2 / 4) • (Pd o v x_1) ((Pd o v x_2) ((Hd o x) (Ω o))) - (t j x x_1 x_2 / 4) • (Pd o v x_1) ((Pd o v x_2) ((Hd o x) (Ω o)))) = …
  refine sum_congr rfl fun i _ => sum_congr rfl fun a _ => sum_congr rfl fun b _ => ?_
  --> i : Fin o;  x✝² : i ∈ univ;  a : Fin v;  x✝¹ : a ∈ univ;  b : Fin v;  x✝ : b ∈ univ
  --> ⊢ (t i j a b / 4) • … - (t j i a b / 4) • (Pd o v a) ((Pd o v b) ((Hd o i) (Ω o))) = (t i j a b / 2) • (Pd o v a) ((Pd o v b) ((Hd o i) (Ω o)))
  rw [h1 j i]; module
include h2 in
theorem vPP (a b) : P o v b (P o v a (Ψ t)) = ∑ i, ∑ j, (t i j a b / 2) • Hd o j (Hd o i (Ω o)) := by
  rw [vP h2]; wick; /-> ⊢ ∑ x, ∑ x_1, ∑ x_2, (t x x_1 a x_2 / 2) • (if b = x_2 then 1 else 0) • (Hd o x_1) ((Hd o x) (Ω o)) = … -/ coll
include h1 in
theorem vHH (i j) : H o i (H o j (Ψ t)) = ∑ a, ∑ b, (t i j a b / 2) • Pd o v a (Pd o v b (Ω o)) := by
  rw [vH h1]; wick; /-> ⊢ ∑ x, ∑ x_1, ∑ x_2, (t x j x_1 x_2 / 2) • (if i = x then 1 else 0) • (Pd o v x_1) ((Pd o v x_2) (Ω o)) = … -/ coll
include h1 h2
theorem vHP (i a) : H o i (P o v a (Ψ t)) = ∑ j, ∑ b, t i j a b • Pd o v b (Hd o j (Ω o)) := by
  rw [vP h2]; wick; coll; simp only [← sum_sub_distrib, ← sum_neg_distrib]
  --> ⊢ ∑ x, ∑ x_1, -((t x i a x_1 / 2) • (Pd o v x_1) ((Hd o x) (Ω o)) - (t i x a x_1 / 2) • (Pd o v x_1) ((Hd o x) (Ω o))) = …
  refine sum_congr rfl fun j _ => sum_congr rfl fun b _ => ?_
  --> j : Fin o;  x✝¹ : j ∈ univ;  b : Fin v;  x✝ : b ∈ univ
  --> ⊢ -((t j i a b / 2) • (Pd o v b) ((Hd o j) (Ω o)) - (t i j a b / 2) • (Pd o v b) ((Hd o j) (Ω o))) = …
  rw [h1 j i]; /-> ⊢ -((-t i j a b / 2) • (Pd o v b) ((Hd o j) (Ω o)) - …) = … -/ module
macro "dotl" : tactic => `(tactic| simp only [LinearMap.map_add₂, LinearMap.map_sum₂, LinearMap.map_smul₂, dPd, dHd, smul_eq_mul])
macro "dotr" : tactic => `(tactic| simp only [map_add, map_sum, map_smul, map_sub, map_neg, map_zero, PΩ, HΩ, PPd, HHd, PHd, HPd, neg_zero, sub_zero, zero_sub, smul_zero, neg_neg, zero_add, add_zero, sum_const_zero, ΩΩ, zP, zH, smul_eq_mul, mul_zero, mul_one, mul_sub, mul_neg, sum_sub_distrib, sum_neg_distrib, mul_ite, sum_ite_irrel, sum_ite_eq, mem_univ, if_true])
theorem amp (i j a b) : dot (o + v) (Ω o) (H o i (H o j (P o v b (P o v a (Ψ t))))) = t i j a b := by
  rw [vPP h2]; dotr; rw [h1 j i]; /-> ⊢ t i j a b / 2 - -t i j a b / 2 = t i j a b -/ ring
theorem nrm : dot (o + v) (Ψ t) (Ψ t) = 1 + (∑ i, ∑ j, ∑ a, ∑ b, t i j a b * t i j a b) / 4 := by
  have : dot (o + v) (Ω o) (Ψ t) = 1 := by unfold Ψ D; /-> ⊢ ((dot (o + v)) (Ω o)) (Ω o + ∑ i, ∑ j, ∑ a, ∑ b, (t i j a b / 4) • (Pd o v a) ((Pd o v b) ((Hd o j) ((Hd o i) (Ω o))))) = 1 -/ dotr
  nth_rw 1 [Ψ]; rw [D]; dotl; /-> ⊢ ((dot (o + v)) (Ω o)) (Ψ t) + ∑ x, ∑ x_1, ∑ x_2, ∑ x_3, t x x_1 x_2 x_3 / 4 * ((dot (o + v)) (Ω o)) ((H o x) ((H o x_1) ((P o v x_3) ((P o v x_2) (Ψ t))))) = … -/ simp only [amp h1 h2, this, sum_div, div_mul_eq_mul_div]
theorem mP (a b) : dot (o + v) (P o v a (Ψ t)) (P o v b (Ψ t)) = (∑ i, ∑ j, ∑ c, t i j a c * t i j b c) / 2 := by
  nth_rw 1 [vP h2]; dotl; /-> ⊢ ∑ x, ∑ x_1, ∑ x_2, t x x_1 a x_2 / 2 * ((dot (o + v)) (Ω o)) ((H o x) ((H o x_1) ((P o v x_2) ((P o v b) (Ψ t))))) = … -/ simp only [amp h1 h2, sum_div, div_mul_eq_mul_div]
theorem mH (j k) : dot (o + v) (H o j (Ψ t)) (H o k (Ψ t)) = (∑ i, ∑ a, ∑ b, t i j a b * t i k a b) / 2 := by
  nth_rw 1 [vH h1]; dotl; /-> ⊢ ∑ x, ∑ x_1, ∑ x_2, t x j x_1 x_2 / 2 * ((dot (o + v)) (Ω o)) ((H o x) ((P o v x_2) ((P o v x_1) ((H o k) (Ψ t))))) = … -/ simp only [PH, map_neg, neg_neg, amp h1 h2, sum_div, div_mul_eq_mul_div]
theorem mPP (a b c d) : dot (o + v) (P o v b (P o v a (Ψ t))) (P o v d (P o v c (Ψ t))) = (∑ i, ∑ j, t i j a b * t i j c d) / 2 := by
  nth_rw 1 [vPP h2]; dotl; /-> ⊢ ∑ x, ∑ x_1, t x x_1 a b / 2 * ((dot (o + v)) (Ω o)) ((H o x) ((H o x_1) ((P o v d) ((P o v c) (Ψ t))))) = … -/ simp only [amp h1 h2, sum_div, div_mul_eq_mul_div]
theorem mHH (i j k l) : dot (o + v) (H o i (H o j (Ψ t))) (H o k (H o l (Ψ t))) = (∑ a, ∑ b, t i j a b * t k l a b) / 2 := by
  nth_rw 1 [vHH h1]; dotl; /-> ⊢ ∑ x, ∑ x_1, t i j x x_1 / 2 * ((dot (o + v)) (Ω o)) ((P o v x_1) ((P o v x) ((H o k) ((H o l) (Ψ t))))) = … -/ simp only [PH, map_neg, neg_neg, amp h1 h2, sum_div, div_mul_eq_mul_div]
theorem mHP (i a j b) : dot (o + v) (H o i (P o v a (Ψ t))) (H o j (P o v b (Ψ t))) = ∑ k, ∑ c, t i k a c * t j k b c := by
  nth_rw 1 [vHP h1 h2]; dotl; /-> ⊢ ∑ x, ∑ x_1, t i x a x_1 * ((dot (o + v)) (Ω o)) ((H o x) ((P o v x_1) ((H o j) ((P o v b) (Ψ t))))) = ∑ k, ∑ c, t i k a c * t j k b c -/ simp only [PH, map_neg, amp h1 h2, h1 _ j, neg_neg]
theorem m0 (i j a b) : dot (o + v) (Hd o j (Hd o i (Ψ t))) (P o v b (P o v a (Ψ t))) = t i j a b := by
  rw [dHd, dHd]; nth_rw 1 [Ψ]; rw [D]; dotl; rw [amp h1 h2, vPP h2]; /-> ⊢ t i j a b + ∑ x, ∑ x_1, ∑ x_2, ∑ x_3, t x x_1 x_2 x_3 / 4 * ((dot (o + v)) (Ω o)) ((H o x) ((H o x_1) ((P o v x_3) ((P o v x_2) ((H o i) ((H o j) (∑ i, ∑ j, (t i j a b / 2) • (Hd o j) ((Hd o i) (Ω o))))))))) = t i j a b -/ dotr
theorem z1 (i a) : dot (o + v) (Hd o i (Ψ t)) (P o v a (Ψ t)) = 0 := by
  rw [dHd, vP h2, Ψ, D]; dotl; /-> ⊢ ((dot (o + v)) (Ω o)) ((H o i) (∑ i, ∑ j, ∑ b, (t i j a b / 2) • (Pd o v b) ((Hd o j) ((Hd o i) (Ω o))))) + ∑ x, ∑ x_1, ∑ x_2, ∑ x_3, t x x_1 x_2 x_3 / 4 * ((dot (o + v)) (Ω o)) ((H o x) ((H o x_1) ((P o v x_3) ((P o v x_2) ((H o i) (∑ i, ∑ j, ∑ b, (t i j a b / 2) • (Pd o v b) ((Hd o j) ((Hd o i) (Ω o))))))))) = 0 -/ dotr
theorem z2 (i j k a) : dot (o + v) (Hd o j (Hd o i (Ψ t))) (Hd o k (P o v a (Ψ t))) = 0 := by
  rw [dHd, dHd, vP h2, Ψ, D]; dotl; /-> ⊢ ((dot (o + v)) (Ω o)) ((H o i) ((H o j) ((Hd o k) (∑ i, ∑ j, ∑ b, (t i j a b / 2) • (Pd o v b) ((Hd o j) ((Hd o i) (Ω o))))))) + ∑ x, ∑ x_1, ∑ x_2, ∑ x_3, t x x_1 x_2 x_3 / 4 * ((dot (o + v)) (Ω o)) ((H o x) ((H o x_1) ((P o v x_3) ((P o v x_2) ((H o i) ((H o j) ((Hd o k) (∑ i, ∑ j, ∑ b, (t i j a b / 2) • (Pd o v b) ((Hd o j) ((Hd o i) (Ω o))))))))))) = 0 -/ dotr
theorem z3 (i a b c) : dot (o + v) (Hd o i (P o v a (Ψ t))) (P o v b (P o v c (Ψ t))) = 0 := by
  rw [dHd, vPP h2, vP h2]; dotl; /-> ⊢ ∑ x, ∑ x_1, ∑ x_2, t x x_1 a x_2 / 2 * ((dot (o + v)) (Ω o)) ((H o x) ((H o x_1) ((P o v x_2) ((H o i) (∑ i, ∑ j, (t i j c b / 2) • (Hd o j) ((Hd o i) (Ω o))))))) = 0 -/ dotr
omit h1 h2 in
theorem n1 (i j u w) : dot (o + v) (Hd o i u) (Hd o j w) = (if i = j then 1 else 0) * dot (o + v) u w - dot (o + v) (H o j u) (H o i w) := by
  rw [dHd, HHd, dH]; /-> ⊢ ((dot (o + v)) u) ((if i = j then 1 else 0) • w - (Hd o j) ((H o i) w)) = … - ((dot (o + v)) u) ((Hd o j) ((H o i) w)) -/ simp only [map_sub, map_smul, smul_eq_mul]
omit h1 h2 in
theorem n2 (i j k l u) : dot (o + v) (Hd o j (Hd o i u)) (Hd o l (Hd o k u)) =
    ((if j = l then 1 else 0) * (if i = k then 1 else 0) - (if l = i then 1 else 0) * (if j = k then 1 else 0)) * dot (o + v) u u
    - (if j = l then 1 else 0) * dot (o + v) (H o k u) (H o i u) - (if i = k then 1 else 0) * dot (o + v) (H o l u) (H o j u)
    + (if l = i then 1 else 0) * dot (o + v) (H o k u) (H o j u) + (if j = k then 1 else 0) * dot (o + v) (H o l u) (H o i u)
    + dot (o + v) (H o k (H o l u)) (H o i (H o j u)) := by
  simp only [n1, HHd, map_sub, map_smul, LinearMap.sub_apply, LinearMap.smul_apply, smul_eq_mul]
  rw [dHd, ← dH k u]; ring

theorem energy (c : ℝ) (sp : ℕ → ℕ) (h h' : ℕ → ℕ → ℝ) (g g' : ℕ → ℕ → ℕ → ℕ → ℝ)
    (eh : ∀ p < o + v, ∀ q < o + v, (if sp p = sp q then h' p q else 0) = h p q)
    (eg : ∀ p < o + v, ∀ q < o + v, ∀ r < o + v, ∀ s < o + v, (if sp p = sp q ∧ sp r = sp s then g' p q r s else 0) = g p q r s)
    (N : ℝ) (hN : N = dot (o + v) (Ψ t) (Ψ t)) (η : Fin o → Fin o → ℝ) (hη : ∀ j k, (∑ i, ∑ a, ∑ b, t i j a b * t i k a b) / 2 = η j k) :
    CI.element (o + v) sp c h' g' (Ψ t) (Ψ t) = c * N +
      (∑ i : Fin o, ∑ j : Fin o, h i j * ((if i = j then 1 else 0) * N - η j i)) +
      (∑ a : Fin v, ∑ b : Fin v, h (o + a) (o + b) * ((∑ i, ∑ j, ∑ c, t i j a c * t i j b c) / 2)) +
      ((∑ i : Fin o, ∑ k : Fin o, ∑ j : Fin o, ∑ l : Fin o, g i k j l * (((if j = l then 1 else 0) * (if i = k then 1 else 0) - (if l = i then 1 else 0) * (if j = k then 1 else 0)) * N
        - (if j = l then 1 else 0) * η k i - (if i = k then 1 else 0) * η l j + (if l = i then 1 else 0) * η k j + (if j = k then 1 else 0) * η l i + (∑ a, ∑ b, t k l a b * t i j a b) / 2)) +
      (∑ i : Fin o, ∑ a : Fin v, ∑ j : Fin o, ∑ b : Fin v, ((g i (o + a) j (o + b) + g (o + a) i (o + b) j) * t i j a b +
        (g i j (o + a) (o + b) + g (o + a) (o + b) i j - g i (o + b) (o + a) j - g (o + a) j i (o + b)) *
          ((if i = j then 1 else 0) * ((∑ i, ∑ j, ∑ c, t i j a c * t i j b c) / 2) - ∑ k, ∑ c, t j k a c * t i k b c))) +
      (∑ i, ∑ j, ∑ a : Fin v, ∑ b : Fin v, t i j a b * ∑ c : Fin v, ∑ d : Fin v, t i j c d * g (o + a) (o + c) (o + b) (o + d)) / 2) / 2 := by
  rw [CI.element, sc fun p hp => sc fun q hq => congrArg (· * _) (eh p hp q hq),
    sc fun p hp => sc fun q hq => sc fun r hr => sc fun s hs => congrArg (· * _) (eg p hp q hq r hr s hs)]
  --> ⊢ c * ((dot (o + v)) (Ψ t)) (Ψ t) + ∑ i ∈ range (o + v), ∑ i_1 ∈ range (o + v), h i i_1 * ((dot (o + v)) ((ann i) (Ψ t))) ((ann i_1) (Ψ t)) + (∑ i ∈ range (o + v), ∑ i_1 ∈ range (o + v), ∑ i_2 ∈ range (o + v), ∑ i_3 ∈ range (o + v), g i i_1 i_2 i_3 * ((dot (o + v)) ((ann i_2) ((ann i) (Ψ t)))) ((ann i_3) ((ann i_1) (Ψ t)))) / 2 = …
  have sp (f : ℕ → ℝ) : ∑ p ∈ range (o + v), f p = ∑ i : Fin o, f i + ∑ a : Fin v, f (o + a) := by rw [sum_range_add, sum_range, sum_range]
  have a1 (i : Fin o) : ann i = Hd o i := rfl
  have a2 (a : Fin v) : ann (o + a) = P o v a := rfl
  have y0 (i j a b) := (dot_comm _ _).trans (m0 h1 h2 i j a b)
  --> y0 : ∀ (i j : Fin o) (a b : Fin v), ((dot (o + v)) ((P o v b) ((P o v a) (Ψ t)))) ((Hd o j) ((Hd o i) (Ψ t))) = t i j a b
  have y1 (i a) := (dot_comm _ _).trans (z1 h1 h2 i a)
  --> y1 : ∀ (i : Fin o) (a : Fin v), ((dot (o + v)) ((P o v a) (Ψ t))) ((Hd o i) (Ψ t)) = 0
  have y2 (i j a b) := (dot_comm _ _).trans (z2 h1 h2 i j a b)
  --> y2 : ∀ (i j a : Fin o) (b : Fin v), ((dot (o + v)) ((Hd o a) ((P o v b) (Ψ t)))) ((Hd o j) ((Hd o i) (Ψ t))) = 0
  have y3 (i j a b) := (dot_comm _ _).trans (z3 h1 h2 i j a b)
  --> y3 : ∀ (i : Fin o) (j a b : Fin v), ((dot (o + v)) ((P o v a) ((P o v b) (Ψ t)))) ((Hd o i) ((P o v j) (Ψ t))) = 0
  simp only [sp, a1, a2, PHd, map_neg, LinearMap.neg_apply, neg_neg, m0 h1 h2, z1 h1 h2, z2 h1 h2, z3 h1 h2, y0, y1, y2, y3, neg_zero, mul_zero, sum_const_zero, add_zero, zero_add]
  simp only [n2]
  simp only [n1, mHH h1 h2, mPP h1 h2, mHP h1 h2, mH h1 h2, mP h1 h2, hη, ← hN]
  obtain ⟨R, hR⟩ : ∃ R : Fin o → Fin v → Fin o → Fin v → ℝ, ∀ i a j b, (if i = j then 1 else 0) * ((∑ i, ∑ j, ∑ c, t i j a c * t i j b c) / 2) - ∑ k, ∑ c, t j k a c * t i k b c = R i a j b := ⟨_, fun _ _ _ _ => rfl⟩
  obtain ⟨Q, hQ⟩ : ∃ Q : Fin o → Fin o → Fin o → Fin o → ℝ, ∀ i k j l, ((if j = l then 1 else 0) * (if i = k then 1 else 0) - (if l = i then 1 else 0) * (if j = k then 1 else 0)) * N
        - (if j = l then 1 else 0) * η k i - (if i = k then 1 else 0) * η l j + (if l = i then 1 else 0) * η k j + (if j = k then 1 else 0) * η l i + (∑ a, ∑ b, t k l a b * t i j a b) / 2 = Q i k j l := ⟨_, fun _ _ _ _ => rfl⟩
  simp only [hR, hQ]
  have sw (f : Fin v → Fin o → ℝ) : ∑ a, ∑ i, f a i = ∑ i, ∑ a, f a i := sum_comm
  have L : (∑ i, ∑ j, ∑ a : Fin v, ∑ b : Fin v, t i j a b * ∑ c : Fin v, ∑ d : Fin v, t i j c d * g (o + a) (o + c) (o + b) (o + d)) / 2 =
      ∑ a : Fin v, ∑ c : Fin v, ∑ b : Fin v, ∑ d : Fin v, g (o + a) (o + c) (o + b) (o + d) * ((∑ i, ∑ j, t i j a b * t i j c d) / 2) := by
    simp only [sum_div, mul_sum, sw]
    --> ⊢ ∑ x, ∑ x_1, ∑ x_2, ∑ x_3, ∑ x_4, ∑ i, t x x_1 x_2 x_3 * (t x x_1 x_4 i * g (o + ↑x_2) (o + ↑x_4) (o + ↑x_3) (o + ↑i)) / 2 = ∑ x, ∑ i, ∑ a, ∑ a_1, ∑ a_2, ∑ a_3, g (o + ↑a) (o + ↑a_1) (o + ↑a_2) (o + ↑a_3) * (t x i a a_2 * t x i a_1 a_3 / 2)
    refine sum_congr rfl fun i _ => sum_congr rfl fun j _ => sum_congr rfl fun a _ => ?_
    --> i : Fin o;  x✝² : i ∈ univ;  j : Fin o;  x✝¹ : j ∈ univ;  a : Fin v;  x✝ : a ∈ univ
    --> ⊢ ∑ x, ∑ x_1, ∑ i_1, t i j a x * (t i j x_1 i_1 * g (o + ↑a) (o + ↑x_1) (o + ↑x) (o + ↑i_1)) / 2 = ∑ a_1, ∑ a_2, ∑ a_3, … * (t i j a a_2 * t i j a_1 a_3 / 2)
    rw [sum_comm]; /-> ⊢ ∑ y, ∑ x, ∑ i_1, t i j a x * (t i j y i_1 * g (o + ↑a) (o + ↑y) (o + ↑x) (o + ↑i_1)) / 2 = … -/ exact sum_congr rfl fun _ _ => sum_congr rfl fun _ _ => sum_congr rfl fun _ _ => by ring
  rw [L]
  simp only [add_mul, sub_mul, mul_neg, sum_add_distrib, sum_sub_distrib, sum_neg_distrib, sw]
  have x1 : ∑ i : Fin o, ∑ j : Fin o, ∑ a : Fin v, ∑ b : Fin v, g i (o + a) (o + b) j * R i b j a = ∑ i : Fin o, ∑ j : Fin o, ∑ b : Fin v, ∑ a : Fin v, g i (o + a) (o + b) j * R i b j a :=
    sum_congr rfl fun _ _ => sum_congr rfl fun _ _ => sum_comm
  rw [x1, sum_comm (f := fun i j : Fin o => ∑ a : Fin v, ∑ b : Fin v, g (o + a) i j (o + b) * R j a i b)]
  ring
end W.C
end
end

-- Module Sys
section
noncomputable section
namespace W
open QM Finset Numerics
def Sy : Particles 17 := screened yuk 17 9 nuclei
theorem NZ_nn (z) : 0 ≤ NZ z := by unfold NZ; /-> ⊢ 0 ≤ if z = 0 then 7 else if z = 1 then 4 else 3 -/ split_ifs <;> norm_num
theorem Sy_pot (x : Config 17) : Sy.potential x = ENuc + ∑ i, ∑ z ∈ range 4, NZ z * -yuk ‖x i - v3 (NX z)‖ + ∑ i, ∑ j ∈ Iio i, yuk ‖x i - x j‖ := by
  have a : screenedRepulsion yuk nuclei = ENuc := by
    simp only [ENuc, ← v3_nsq, Real.sqrt_sq (norm_nonneg _), nuclei_eq]
    --> ⊢ screenedRepulsion yuk (List.map (fun a => (NZ a, v3 (NX a))) (List.range 4)) = ∑ x ∈ range 4, ∑ x_1 ∈ range x, NZ x_1 * NZ x * yuk ‖v3 (NX x_1) - v3 (NX x)‖
    simp [List.range_succ, screenedRepulsion, sum_range_succ]; ring
  have b (f : ℝ × Space → ℝ) : (nuclei.map f).sum = ∑ z ∈ range 4, f (NZ z, v3 (NX z)) := by
    simp [nuclei_eq, List.range_succ, sum_range_succ, add_assoc]
  simp only [Sy, screened, a, b, sum_sub_distrib, mul_neg, sum_neg_distrib]; /-> ⊢ ENuc + (∑ x_1, ∑ j < x_1, yuk ‖x x_1 - x j‖ - ∑ x_1, ∑ x_2 ∈ range 4, NZ x_2 * yuk ‖x x_1 - v3 (NX x_2)‖) = ENuc + -∑ x_1, ∑ x_2 ∈ range 4, NZ x_2 * yuk ‖x x_1 - v3 (NX x_2)‖ + ∑ x_1, ∑ j < x_1, yuk ‖x x_1 - x j‖ -/ ring
theorem Sy_reg : Regular Sy := …  -- left out, as it's proved elsewhere
theorem ae_ok : ∀ᵐ x : Config 17, (∀ i z, 0 < ‖x i - v3 (NX z)‖) ∧ ∀ i j, i ≠ j → 0 < ‖x i - x j‖ := by
  simp only [norm_pos_iff, sub_ne_zero]
  --> ⊢ ∀ᵐ (x : Config 17), (∀ (i : Fin 17) (z : ℕ), x i ≠ v3 (NX z)) ∧ ∀ (i j : Fin 17), i ≠ j → x i ≠ x j
  exact (ae_all_iff.2 fun i => ae_all_iff.2 fun z => ae_particle (volume.ae_ne _) i).and ae_distinct
end W
end
end

-- Module Up
def Up.Facts : Prop :=
  (((Numerics.«Ur») ≤ (200 : ℕ)) ∧ (((Numerics.«Unp») ≤ (200 : ℕ)) ∧ ((∀ «a» : ℕ, «a» < (Numerics.«Ur») → (∀ «z» : ℕ, «z» < (Numerics.«Ucn» «a») → ((Numerics.«Uci» «a» «z») < (Numerics.«Unp»)))) ∧ (∀ «i» : ℕ, «i» < (Numerics.«Ur») → ((0 : ℝ) < (Numerics.«UW» «i» «i»)))))) ∧
  … (the rest restates the numerics in Lean)
section
set_option maxHeartbeats 200000
noncomputable section
namespace W
open QM Finset Numerics

def UOK : Prop := Ur ≤ 200 ∧ Unp ≤ 200 ∧ (∀ a < Ur, ∀ z < Ucn a, Uci a z < Unp) ∧ ∀ i < Ur, 0 < UW i i
def Uχ (a : ℕ) : T := lc (Ucn a) (Ucv a) fun z => Ub (Uci a z)
def Uφ (a : ℕ) : T := lc Ur (UU a) Uχ
theorem US0_eq (p q) : US0 p q = ip (Ub p) (Ub q) := (ip_gt (Upos _) (Upos _) _ _ _ _).symm
theorem Uorth (K : UOK) : ∀ a < Ur, ∀ b < Ur, ip (Uφ a) (Uφ b) = kron a b := by
  have := (orbitals_of_gramSchmidt (M := Ur) (n := Ur) (b := fun a => (Uχ a).f) (U := UU) (fun _ _ => T.trial _) US UC UW
    (fun a _ b _ => by rw [← ip_eq, eq_comm]; exact lcl (B := ip) fun y _ => lcr fun z _ => US0_eq _ _) (fun j _ i _ => by rw [UW]; rfl) (fun i p => by rw [UU]) K.2.2.2).overlap
  --> this : ∀ i < Ur, ∀ j < Ur, ∫ (y : Space), combine Ur (fun a => (Uχ a).f) UU i y * combine Ur (fun a => (Uχ a).f) UU j y = if i = j then 1 else 0
  simpa only [ip_eq, Uφ, lc, T.sum, T.smul, combine, kron] using this
theorem Uφ_eq (K : UOK) (a) : lc Unp (UPh a) Ub = Uφ a := by
  unfold UPh; rw [lc_lc]; refine lc_congr fun b hb => ?_
  --> b : ℕ;  hb : b < Ur  ⊢ lc Unp (UCh b) Ub = Uχ b
  unfold UCh; rw [lc_lc]; /-> ⊢ (lc (Ucn b) (Ucv b) fun b_1 => lc Unp (kron (Uci b b_1)) Ub) = Uχ b -/ exact lc_congr fun z hz => lc_kron _ (K.2.2.1 b hb z hz)
theorem UJ_gen (G : Gen.Facts) (H : BasU.Facts) (K : UOK) (F : ℕ → ℕ → ℕ → ℝ) (HH J1 J3 J4 J6 J8 J : ℕ → ℕ → ℝ)
    (hF : ∀ m l n, F m l n = UF0 m l n)
    (hH : ∀ h g, HH h g = if g ≤ h then sgn (Uht g 0 + Uht g 1 + Uht g 2) (rad (F (Uhp h) (Uhp g)) (Uht h 0 + Uht g 0) (Uht h 1 + Uht g 1) (Uht h 2 + Uht g 2)
      (Upc (Uhp h) 0 - Upc (Uhp g) 0) (Upc (Uhp h) 1 - Upc (Uhp g) 1) (Upc (Uhp h) 2 - Upc (Uhp g) 2)) else 0)
    (h1 : ∀ x m, J1 x m = UHS (tr1 m) (tr2 m) fun g => HH (max x g) (min x g))
    (h3 : ∀ x m, J3 x m = stp Ucn Uci Ucv (J1 x) m) (h4 : ∀ x m, J4 x m = UHS (tr1 m) (tr2 m) fun g => J3 g x)
    (h6 : ∀ x m, J6 x m = stp Ucn Uci Ucv (J4 x) m) (h8 : ∀ x m, J8 x m = stp (fun _ => Ur) (fun _ z => z) UU (J6 x) m)
    (h10 : ∀ x m, J x m = stp (fun _ => Ur) (fun _ z => z) UU (fun y => J8 y x) m) :
    ∀ a < Ur, ∀ b < Ur, ∀ c < Ur, ∀ d < Ur, J (tri a b) (tri c d) = I2 Ukn Ukc Uka (pm (Uφ a) (Uφ b)) (pm (Uφ c) (Uφ d)) := by
  set I := I2 Ukn Ukc Uka with hI
  --> ⊢ ∀ a < Ur, ∀ b < Ur, ∀ c < Ur, ∀ d < Ur, J (tri a b) (tri c d) = (I ((pm (Uφ a)) (Uφ b))) ((pm (Uφ c)) (Uφ d))
  have cm (u v) : I u v = I v u := I2_comm _ _ _ _ _
  have e0 (h g) (l : g ≤ h) : HH h g = I (Uh h) (Uh g) := by
    rw [hH, if_pos l, hI, Uh, Uh, I2_hg _ _ _ (Uppos _) (Uppos _), funext (hF _ _)]; rfl
  have e0' (h g) : HH (max h g) (min h g) = I (Uh h) (Uh g) := by
    rw [e0 _ _ min_le_max]; /-> ⊢ (I (Uh (max h g))) (Uh (min h g)) = (I (Uh h)) (Uh g) -/ rcases le_total h g with l | l <;> simp [l, cm (Uh h)]
  have hs (L : T →ₗ[ℝ] ℝ) (F) (hF : ∀ h, F h = L (Uh h)) := tri_sym G K.2.1 (fun _ _ => by rw [pm_comm]) (UHS_eq G H L F hF)
  --> hs : ∀ (L : T →ₗ[ℝ] ℝ) (F : ℕ → ℝ), (∀ (h : ℕ), F h = L (Uh h)) → ∀ p < Unp, ∀ q < Unp, UHS (tr1 (tri p q)) (tr2 (tri p q)) F = L ((pm (Ub p)) (Ub q))
  have e3 (x) : ∀ a < Ur, ∀ b < Ur, J3 x (tri a b) = I (Uh x) (pm (Uχ a) (Uχ b)) := by
    simp only [h3]; /-> ⊢ ∀ a < Ur, ∀ b < Ur, stp Ucn Uci Ucv (J1 x) (tri a b) = (I (Uh x)) ((pm (Uχ a)) (Uχ b)) -/ exact step G K.1 _ Ub _ _ _ K.2.2.1 (J1 x) (by simp only [h1]; /-> ⊢ ∀ p < Unp, ∀ q < Unp, (UHS (tr1 (tri p q)) (tr2 (tri p q)) fun g => HH (max x g) (min x g)) = (I (Uh x)) ((pm (Ub p)) (Ub q)) -/ exact hs _ _ (e0' x))
  have e6 : ∀ a < Ur, ∀ b < Ur, ∀ c < Ur, ∀ d < Ur, J6 (tri a b) (tri c d) = I (pm (Uχ a) (Uχ b)) (pm (Uχ c) (Uχ d)) := by
    intro a ha b hb
    --> a : ℕ;  ha : a < Ur;  b : ℕ;  hb : b < Ur
    simp only [h6]; /-> ⊢ ∀ c < Ur, ∀ d < Ur, stp Ucn Uci Ucv (J4 (tri a b)) (tri c d) = (I ((pm (Uχ a)) (Uχ b))) ((pm (Uχ c)) (Uχ d)) -/ exact step G K.1 _ Ub _ _ _ K.2.2.1 (J4 _) (by simp only [h4]; /-> ⊢ ∀ p < Unp, ∀ q < Unp, (UHS (tr1 (tri p q)) (tr2 (tri p q)) fun g => J3 g (tri a b)) = (I ((pm (Uχ a)) (Uχ b))) ((pm (Ub p)) (Ub q)) -/ exact hs _ _ fun x => (e3 x a ha b hb).trans (cm _ _))
  have e8 : ∀ a < Ur, ∀ b < Ur, ∀ c < Ur, ∀ d < Ur, J8 (tri a b) (tri c d) = I (pm (Uχ a) (Uχ b)) (pm (Uφ c) (Uφ d)) := by
    intro a ha b hb
    --> a : ℕ;  ha : a < Ur;  b : ℕ;  hb : b < Ur
    simp only [h8]; /-> ⊢ ∀ c < Ur, ∀ d < Ur, stp (fun x => Ur) (fun x z => z) UU (J6 (tri a b)) (tri c d) = … -/ exact step G K.1 _ Uχ (fun _ => Ur) (fun _ z => z) UU (fun _ _ _ h => h) (J6 _) (e6 a ha b hb)
  intro a ha b hb
  --> a : ℕ;  ha : a < Ur;  b : ℕ;  hb : b < Ur
  simp only [h10]
  --> ⊢ ∀ c < Ur, ∀ d < Ur, stp (fun x => Ur) (fun x z => z) UU (fun y => J8 y (tri a b)) (tri c d) = …
  exact step G K.1 _ Uχ (fun _ => Ur) (fun _ z => z) UU (fun _ _ _ h => h) (fun y => J8 y (tri a b)) fun c hc d hd => (e8 c hc d hd a ha b hb).trans (cm _ _)

def UVop (z : ℕ) : T →ₗ[ℝ] T := mg (UVn z) (UVc z) (UVa z) (v3 (UVx z))
theorem UVM_eq (G : Gen.Facts) (H : BasU.Facts) (z) : ∀ p < Unp, ∀ q < Unp, UVM z p q = ip (UVop z (Ub p)) (Ub q) := by
  simp only [UVop, ← I1_pm]
  --> ⊢ ∀ p < Unp, ∀ q < Unp, UVM z p q = (I1 (UVn z) (UVc z) (UVa z) (v3 (UVx z))) ((pm (Ub p)) (Ub q))
  refine UHS_eq G H _ (UVH z) fun h => ?_
  --> h : ℕ  ⊢ UVH z h = (I1 (UVn z) (UVc z) (UVa z) (v3 (UVx z))) (Uh h)
  have e (c x : ℝ) : (if c = 0 then 0 else c * x) = c * x := by split_ifs with e <;> simp [e]
  rw [Uh, I1_hg _ _ _ (Uppos _), UVH, UVH1, memo]
  --> ⊢ UVH0 z h = rad (fun m => ∑ i ∈ range (UVn z), UVc z i * gof (Upe (Uhp h)) |UVa z i| (nsq (Upc (Uhp h) 0 - UVx z 0) (Upc (Uhp h) 1 - UVx z 1) (Upc (Uhp h) 2 - UVx z 2)) m) (Uht h 0) (Uht h 1) (Uht h 2) (Upc (Uhp h) 0 - UVx z 0) (Upc (Uhp h) 1 - UVx z 1) (Upc (Uhp h) 2 - UVx z 2)
  simp only [UVH0, UVF, UVF1, memo, UVF0, e, rad]

def uh : T →ₗ[ℝ] T →ₗ[ℝ] ℝ := Utau • dp + ∑ z ∈ range 4, NZ z • ip.comp (UVop z)
theorem uh_eq (u v) : uh u v = Utau * dp u v + ∑ z ∈ range 4, NZ z * ip (UVop z u) v := by simp [uh]
theorem Uh2_eq (G : Gen.Facts) (H : BasU.Facts) (K : UOK) (a b) : Uh2 a b = uh (Uφ a) (Uφ b) := by
  rw [← Uφ_eq K, ← Uφ_eq K]
  --> ⊢ Uh2 a b = (uh (lc Unp (UPh a) Ub)) (lc Unp (UPh b) Ub)
  refine lcr fun q hq => lcl fun p hp => ?_
  --> q : ℕ;  hq : q < Unp;  p : ℕ;  hp : p < Unp  ⊢ Uh0 p q = (uh (Ub p)) (Ub q)
  rw [Uh0, uh_eq]; refine congrArg₂ _ (congrArg _ ?_) (sc fun z _ => by rw [UVM_eq G H z p hp q hq])
  --> ⊢ (∑ k ∈ range 3, ∏ j ∈ range 3, if j = k then qm_slopes (Uex (Ush p)) (Uce (Ush p) j) (Upw p j) (Uex (Ush q)) (Uce (Ush q) j) (Upw q j) else qm_overlap (Uex (Ush p)) (Uce (Ush p) j) (Upw p j) (Uex (Ush q)) (Uce (Ush q) j) (Upw q j)) = (dp (Ub p)) (Ub q)
  simp only [dp_eq, Ub, gt_f (Upos _), gto_slopes (add_pos (Upos _) (Upos _)), sum_range, prod_range, v3_app, l3, Fin.val_inj]
def uv (y : Space) : ℝ := ∑ z ∈ range 4, NZ z * rg (Y2n 2) (Y2c 2) (Y2a 2) (v3 (NX z)) y
def US (k : ℝ) : Particles 17 := ⟨fun _ => 1, fun x => k * ENuc + ∑ i, k * uv (x i) + ∑ i, ∑ j ∈ Iio i, k * rg Ukn Ukc Uka 0 (x i - x j), Pauli 9⟩
@[fun_prop] theorem uv_temp : Tempered uv := by unfold uv; /-> ⊢ Tempered fun y => ∑ z ∈ range 4, NZ z * rg (Y2n 2) (Y2c 2) (Y2a 2) (v3 (NX z)) y -/ fun_prop
theorem rg_weight (n c a) {N} (i j : Fin N) : Weight fun x : Config N => rg n c a 0 (x i - x j) :=
  (Tempered.slow (by fun_prop)).weight
theorem US_two (k) : TwoBody (US k).potential (k * ENuc) (fun y => k * uv y) fun y z => k * rg Ukn Ukc Uka 0 (y - z) :=
  ⟨fun _ => rfl, fun y z => by simp only [rg, sub_zero, norm_sub_rev y z], uv_temp.slow.weight.const_mul k, fun _ i j => (rg_weight _ _ _ i j).const_mul k⟩
theorem US_le (Y : Yuk.Facts) {ψ} (hψ : Test ψ) {k} (hk : 2 * Utau * k = 1) : Sy.energy ψ ≤ 2 * Utau * (US k).energy ψ := by
  have p1 := Y.2.1.2
  --> p1 : 0 ≤ par 1
  have w (k) : Weight (US k).potential := (Tempered.slow (by unfold US; fun_prop)).weight
  have w' := Sy_reg.weight
  --> w' : Weight Sy.potential
  rw [energy_eq w' hψ.trial, energy_eq (w k) hψ.trial, mul_add, ← integral_const_mul]
  --> ⊢ ∑ i, (∫ (x : Config 17), gradSqOf i ψ x) / (2 * Sy.mass i) + ∫ (x : Fin 17 → Space), Sy.potential x * ψ x ^ 2 ≤ 2 * Utau * ∑ i, (∫ (x : Config 17), gradSqOf i ψ x) / (2 * (US k).mass i) + ∫ (a : Fin 17 → Space), 2 * Utau * ((US k).potential a * ψ a ^ 2)
  have e (x) : 2 * Utau * ((US k).potential x * ψ x ^ 2) = (US 1).potential x * ψ x ^ 2 := by
    simp only [US, ← mul_sum]; rw [← hk]; /-> ⊢ 2 * Utau * ((k * ENuc + k * ∑ i, uv (x i) + k * ∑ i, ∑ i_1 < i, rg Ukn Ukc Uka 0 (x i - x i_1)) * ψ x ^ 2) = (2 * Utau * k * ENuc + 2 * Utau * k * ∑ i, uv (x i) + 2 * Utau * k * ∑ i, ∑ i_1 < i, rg Ukn Ukc Uka 0 (x i - x i_1)) * ψ x ^ 2 -/ ring
  have i0 (i j : Fin 17) : Integrable fun x : Config 17 => par 1 * (1 / ‖x i - x j‖ ^ 2 * ψ x ^ 2) := by fun_prop
  have i1 (i : Fin 17) := integrable_finsetSum (Iio i) fun j _ => i0 i j
  --> i1 : ∀ (i : Fin 17), Integrable (fun a => ∑ i_1 < i, par 1 * (1 / ‖a i - a i_1‖ ^ 2 * ψ a ^ 2)) volume
  have i2 := integrable_finsetSum univ fun i _ => i1 i
  --> i2 : Integrable (fun a => ∑ i, ∑ i_1 < i, par 1 * (1 / ‖a i - a i_1‖ ^ 2 * ψ a ^ 2)) volume
  have i3 := ((w 1).mul_rapid (hψ.trial.rapid.pow 2)).integrable
  --> i3 : Integrable (fun x => (US 1).potential x * ψ x ^ 2) volume
  have m := integral_mono_ae (w'.mul_rapid (hψ.trial.rapid.pow 2)).integrable (i3.add i2) (by
    --> ⊢ (fun x => Sy.potential x * ψ x ^ 2) ≤ᵐ[volume] (fun x => (US 1).potential x * ψ x ^ 2) + fun a => ∑ i, ∑ i_1 < i, par 1 * (1 / ‖a i - a i_1‖ ^ 2 * ψ a ^ 2)
    filter_upwards [ae_ok] with x hx
    --> x : Fin 17 → Space
    --> hx : (∀ (i : Fin 17) (z : ℕ), 0 < ‖x i - v3 (NX z)‖) ∧ ∀ (i j : Fin 17), i ≠ j → 0 < ‖x i - x j‖
    --> ⊢ Sy.potential x * ψ x ^ 2 ≤ (… + …) x
    simp only [Pi.add_apply, ← mul_assoc, ← sum_mul, ← add_mul]
    --> ⊢ Sy.potential x * ψ x ^ 2 ≤ ((US 1).potential x + ∑ i, ∑ i_1 < i, par 1 * (1 / ‖x i - x i_1‖ ^ 2)) * ψ x ^ 2
    refine mul_le_mul_of_nonneg_right ?_ (sq_nonneg _)
    --> ⊢ Sy.potential x ≤ (US 1).potential x + ∑ i, ∑ i_1 < i, par 1 * (1 / ‖x i - x i_1‖ ^ 2)
    simp only [Sy_pot, US, one_mul]
    --> ⊢ ENuc + ∑ i, ∑ z ∈ range 4, NZ z * -yuk ‖x i - v3 (NX z)‖ + ∑ i, ∑ j < i, yuk ‖x i - x j‖ ≤ ENuc + ∑ x_1, uv (x x_1) + ∑ x_1, ∑ x_2 < x_1, rg Ukn Ukc Uka 0 (x x_1 - x x_2) + …
    rw [add_assoc (ENuc + _), ← sum_add_distrib (s := univ)]
    --> ⊢ … ≤ ENuc + ∑ x_1, uv (x x_1) + ∑ x_1, (… + ∑ i < x_1, par 1 * (1 / ‖x x_1 - x i‖ ^ 2))
    refine add_le_add (add_le_add le_rfl (sum_le_sum fun i _ => sum_le_sum fun z hz => ?_)) (sum_le_sum fun i _ => ?_)
    --> i : Fin 17;  x✝ : i ∈ univ;  z : ℕ;  hz : z ∈ range 4
    --> ⊢ NZ z * -yuk ‖x i - v3 (NX z)‖ ≤ NZ z * rg (Y2n 2) (Y2c 2) (Y2a 2) (v3 (NX z)) (x i)
    · obtain ⟨a, b⟩ := yuk_lo Y 2 (by omega) (by omega) (hx.1 i z)
      --> a : 0 < RG 2 (‖x i - v3 (NX z)‖ ^ 2)
      --> b : 1 / RG 2 (‖x i - v3 (NX z)‖ ^ 2) ≤ YG 2 (‖x i - v3 (NX z)‖ ^ 2) + yuk ‖x i - v3 (NX z)‖
      exact mul_le_mul_of_nonneg_left (show _ ≤ YG 2 _ by linarith [one_div_pos.2 a]) (NZ_nn z)
    --> i : Fin 17;  x✝ : i ∈ univ
    --> ⊢ ∑ j < i, yuk ‖x i - x j‖ ≤ ∑ x_1 < i, rg Ukn Ukc Uka 0 (x i - x x_1) + ∑ i_1 < i, par 1 * (1 / ‖x i - x i_1‖ ^ 2)
    · rw [← sum_add_distrib]; refine sum_le_sum fun j hj => ?_
      --> j : Fin 17;  hj : j ∈ Iio i
      --> ⊢ yuk ‖x i - x j‖ ≤ rg Ukn Ukc Uka 0 (x i - x j) + par 1 * (1 / ‖x i - x j‖ ^ 2)
      rw [rg, sub_zero]; /-> ⊢ yuk ‖x i - x j‖ ≤ GS Ukn Ukc Uka (‖x i - x j‖ ^ 2) + par 1 * (1 / ‖x i - x j‖ ^ 2) -/ exact yuk_up Y 1 (by omega) (hx.2 i j (mem_Iio.1 hj).ne'))
  --> m : ∫ (x : Fin 17 → Space), Sy.potential x * ψ x ^ 2 ≤ ∫ (x : Fin 17 → Space), ((fun x => (US 1).potential x * ψ x ^ 2) + fun a => ∑ i, ∑ i_1 < i, par 1 * (1 / ‖a i - a i_1‖ ^ 2 * ψ a ^ 2)) x
  rw [integral_add' i3 i2, integral_finsetSum _ fun i _ => i1 i] at m
  --> m : … ≤ (∫ (a : Fin 17 → Space), (US 1).potential a * ψ a ^ 2) + ∑ i, ∫ (a : Config 17), …
  simp only [e]
  --> ⊢ … ≤ … + ∫ (a : Fin 17 → Space), (US 1).potential a * ψ a ^ 2
  grw [m]
  --> ⊢ … + ((∫ (a : Fin 17 → Space), (US 1).potential a * ψ a ^ 2) + ∑ i, ∫ (a : Config 17), ∑ i_1 < i, par 1 * (1 / ‖a i - a i_1‖ ^ 2 * ψ a ^ 2)) ≤ …
  rw [add_comm (∫ x, _), ← add_assoc, add_le_add_iff_right, mul_sum, ← sum_add_distrib]
  --> ⊢ ∑ x, ((∫ (x_1 : Config 17), gradSqOf x ψ x_1) / (2 * Sy.mass x) + ∫ (a : Config 17), ∑ i < x, par 1 * (1 / ‖a x - a i‖ ^ 2 * ψ a ^ 2)) ≤ ∑ i, 2 * Utau * ((∫ (x : Config 17), gradSqOf i ψ x) / (2 * (US k).mass i))
  refine sum_le_sum fun i _ => ?_
  --> i : Fin 17;  x✝ : i ∈ univ
  --> ⊢ (∫ (x : Config 17), gradSqOf i ψ x) / (2 * Sy.mass i) + ∫ (a : Config 17), ∑ i_1 < i, par 1 * (1 / ‖a i - a i_1‖ ^ 2 * ψ a ^ 2) ≤ …
  have g : 0 ≤ ∫ x, gradSqOf i ψ x := integral_nonneg fun x => by unfold gradSqOf; /-> x : Config 17  ⊢ 0 x ≤ ∑ k, pd (unitOf i k) ψ x ^ 2 -/ positivity
  rw [integral_finsetSum _ fun j _ => i0 i j]
  --> ⊢ … + ∑ i_1 < i, ∫ (a : Config 17), … ≤ …
  simp only [integral_const_mul]
  --> ⊢ … + ∑ x < i, par 1 * ∫ (a : Config 17), 1 / ‖a i - a x‖ ^ 2 * ψ a ^ 2 ≤ …
  have := (sum_le_sum fun j (hj : j ∈ Iio i) => mul_le_mul_of_nonneg_left (hardy_pair hψ (mem_Iio.1 hj).ne') p1).trans
    (sum_le_sum_of_subset_of_nonneg (subset_univ _) fun _ _ _ => by positivity)
  --> this : ∑ i_1 < i, par 1 * ∫ (x : Config 17), 1 / ‖x i - x i_1‖ ^ 2 * ψ x ^ 2 ≤ ∑ i_1, par 1 * (4 * ∫ (x : Config 17), gradSqOf i ψ x)
  rw [sum_const, card_univ, Fintype.card_fin, nsmul_eq_mul] at this
  --> this : … ≤ ↑17 * (par 1 * …)
  rw [show Sy.mass i = 1 from rfl, show (US k).mass i = 1 from rfl, Utau]; push_cast at this; /-> this : ∑ i_1 < i, par 1 * ∫ (x : Config 17), 1 / ‖x i - x i_1‖ ^ 2 * ψ x ^ 2 ≤ 17 * (par 1 * (4 * ∫ (x : Config 17), gradSqOf i ψ x))  ⊢ (∫ (x : Config 17), gradSqOf i ψ x) / (2 * 1) + … ≤ 2 * (1 / 2 + 68 * par 1) * ((∫ (x : Config 17), gradSqOf i ψ x) / (2 * 1)) -/ linarith only [this]
def tt (i j : Fin Uo) (a b : Fin Uv) : ℝ := Ut i j a b
theorem tt1 (F : Up.Facts) (i j a b) : tt i j a b = -tt j i a b := ((F.2.2.1 _ i.2 _ j.2 _ a.2).2 _ b.2).1
theorem tt2 (F : Up.Facts) (i j a b) : tt i j a b = -tt i j b a := ((F.2.2.1 _ i.2 _ j.2 _ a.2).2 _ b.2).2.1
theorem UN_eq (F : Up.Facts) : UN = CI.dot (Uo + Uv) (C.Ψ tt) (C.Ψ tt) := by
  rw [C.nrm (tt1 F) (tt2 F)]; /-> ⊢ UN = 1 + (∑ i, ∑ j, ∑ a, ∑ b, tt i j a b * tt i j a b) / 4 -/ simp only [UN, sum_range, tt]
theorem UEn_eq (G : Gen.Facts) (H : BasU.Facts) (F : Up.Facts) : UEn = CI.element (Uo + Uv) Usp ENuc (fun p q => uh (Uφ (Uor p)) (Uφ (Uor q)))
    (fun p q r s => I2 Ukn Ukc Uka (pm (Uφ (Uor p)) (Uφ (Uor q))) (pm (Uφ (Uor r)) (Uφ (Uor s)))) (C.Ψ tt) (C.Ψ tt) := by
  have K : UOK := F.1
  unfold UEn
  extract_lets UF1 UF UH0 UHH UJ1 UJ2 UJ3 UJ4 UJ5 UJ6 UJ7 UJ8 UJ9 UJ gg
  --> UF1 UF : ℕ → ℕ → ℕ → ℝ;  UH0 : ℕ → ℕ → ℝ → ℝ → ℝ → ℝ;  UHH UJ1 : ℕ → ℕ → ℝ;  UJ2 : ℕ → ℕ → ℕ → ℝ
  --> UJ3 UJ4 : ℕ → ℕ → ℝ;  UJ5 : ℕ → ℕ → ℕ → ℝ;  UJ6 : ℕ → ℕ → ℝ;  UJ7 : ℕ → ℕ → ℕ → ℝ;  UJ8 : ℕ → ℕ → ℝ
  --> UJ9 : ℕ → ℕ → ℕ → ℝ;  UJ : ℕ → ℕ → ℝ;  gg : ℕ → ℕ → ℕ → ℕ → ℝ  ⊢ (long)
  have J := UJ_gen G H K UF UHH UJ1 UJ3 UJ4 UJ6 UJ8 UJ (fun _ _ _ => memo _ _) (fun _ _ => rfl) (fun _ _ => rfl) (fun _ _ => rfl) (fun _ _ => rfl) (fun _ _ => rfl) (fun _ _ => rfl) (fun _ _ => rfl)
  --> J : ∀ a < Ur, ∀ b < Ur, ∀ c < Ur, ∀ d < Ur, UJ (tri a b) (tri c d) = ((I2 Ukn Ukc Uka) ((pm (Uφ a)) (Uφ b))) ((pm (Uφ c)) (Uφ d))
  --> ⊢ (long)
  have o {p} (hp : p < Uo + Uv) := (F.2.1.2.2 p hp).1
  --> o : ∀ {p : ℕ}, p < Uo + Uv → Uor p < Ur  ⊢ (long)
  rw [C.energy (tt1 F) (tt2 F) ENuc Usp Uhs _ gg _ (fun p _ q _ => by rw [Uhs, Uh2_eq G H K])
    (fun p hp q hq r hr s hs => by rw [← J _ (o hp) _ (o hq) _ (o hr) _ (o hs)]) UN (UN_eq F) (fun j k => (∑ i, ∑ a, ∑ b, tt i j a b * tt i k a b) / 2) fun _ _ => rfl]
  clear J; clear_value gg
  have b (i j : Fin Uo) (a : Fin Uv) (f : ℕ → ℝ) : ∑ x : Fin (Uln i j a), Ut i j a (Ulo i j a + x) * f (Ulo i j a + x) = ∑ b : Fin Uv, Ut i j a b * f b := by
    obtain ⟨l, h⟩ := F.2.2.1 _ i.2 _ j.2 _ a.2
    --> l : Ulo ↑i ↑j ↑a + Uln ↑i ↑j ↑a ≤ Uv
    --> h : ∀ b < Uv, Ut (↑i) (↑j) (↑a) b = -Ut (↑j) (↑i) (↑a) b ∧ Ut (↑i) (↑j) (↑a) b = -Ut (↑i) (↑j) b ↑a ∧ (Ut (↑i) (↑j) (↑a) b = 0 ∨ Ulo ↑i ↑j ↑a ≤ b ∧ b < Ulo ↑i ↑j ↑a + Uln ↑i ↑j ↑a ∧ (Usp (Uo + ↑a) = Usp ↑i ∧ Usp (Uo + b) = Usp ↑j ∨ Usp (Uo + ↑a) = Usp ↑j ∧ Usp (Uo + b) = Usp ↑i))
    rw [← sum_range fun b => Ut i j a b * f b, ← sum_range fun x => Ut i j a (Ulo i j a + x) * f (Ulo i j a + x)]
    --> ⊢ ∑ i_1 ∈ range (Uln ↑i ↑j ↑a), Ut (↑i) (↑j) (↑a) (Ulo ↑i ↑j ↑a + i_1) * f (Ulo ↑i ↑j ↑a + i_1) = ∑ i_1 ∈ range Uv, Ut (↑i) (↑j) (↑a) i_1 * f i_1
    have := sum_Ico_eq_sum_range (fun b => Ut i j a b * f b) (Ulo i j a) (Ulo i j a + Uln i j a)
    --> this : ∑ k ∈ Ico (Ulo ↑i ↑j ↑a) (Ulo ↑i ↑j ↑a + Uln ↑i ↑j ↑a), Ut (↑i) (↑j) (↑a) k * f k = ∑ k ∈ range (Ulo ↑i ↑j ↑a + Uln ↑i ↑j ↑a - Ulo ↑i ↑j ↑a), Ut (↑i) (↑j) (↑a) (Ulo ↑i ↑j ↑a + k) * f (Ulo ↑i ↑j ↑a + k)
    rw [Nat.add_sub_cancel_left] at this; rw [← this]
    --> this : … = ∑ k ∈ range (Uln ↑i ↑j ↑a), …
    --> ⊢ ∑ k ∈ Ico (Ulo ↑i ↑j ↑a) (Ulo ↑i ↑j ↑a + Uln ↑i ↑j ↑a), Ut (↑i) (↑j) (↑a) k * f k = …
    refine sum_subset (fun x hx => mem_range.2 ((mem_Ico.1 hx).2.trans_le l)) fun x hx n => ?_
    --> x : ℕ;  hx : x ∈ range Uv;  n : x ∉ Ico (Ulo ↑i ↑j ↑a) (Ulo ↑i ↑j ↑a + Uln ↑i ↑j ↑a)
    --> ⊢ Ut (↑i) (↑j) (↑a) x * f x = 0
    rw [(h x (mem_range.1 hx)).2.2.resolve_right fun k => n (mem_Ico.2 ⟨k.1, k.2.1⟩), zero_mul]
  have b1 (i j a k l c) := b i j a (Ut k l c)
  --> b1 : ∀ (i j : Fin Uo) (a : Fin Uv) (k l c : ℕ), ∑ x, Ut (↑i) (↑j) (↑a) (Ulo ↑i ↑j ↑a + ↑x) * Ut k l c (Ulo ↑i ↑j ↑a + ↑x) = ∑ b, Ut ↑i ↑j ↑a ↑b * Ut k l c ↑b
  --> ⊢ (long)
  have b2 (i j a k l c) := b i j a fun d => gg k l c (Uo + d)
  --> b2 : ∀ (i j : Fin Uo) (a : Fin Uv) (k l c : ℕ), ∑ x, Ut (↑i) (↑j) (↑a) (Ulo ↑i ↑j ↑a + ↑x) * gg k l c (Uo + (Ulo ↑i ↑j ↑a + ↑x)) = ∑ b, Ut ↑i ↑j ↑a ↑b * gg k l c (Uo + ↑b)
  --> ⊢ (long)
  have b3 (i j : Fin Uo) (a : Fin Uv) := b i j a fun b => ∑ c : Fin Uv, ∑ d : Fin Uv, Ut i j c d * gg (Uo + a) (Uo + c) (Uo + b) (Uo + d)
  --> b3 : ∀ (i j : Fin Uo) (a : Fin Uv), ∑ x, Ut (↑i) (↑j) (↑a) (Ulo ↑i ↑j ↑a + ↑x) * ∑ c, ∑ d, Ut ↑i ↑j ↑c ↑d * gg (Uo + ↑a) (Uo + ↑c) (Uo + (Ulo ↑i ↑j ↑a + ↑x)) (Uo + ↑d) = ∑ b, Ut ↑i ↑j ↑a ↑b * ∑ c, ∑ d, Ut ↑i ↑j ↑c ↑d * gg (Uo + ↑a) (Uo + ↑c) (Uo + ↑b) (Uo + ↑d)
  --> ⊢ (long)
  simp only [Uet, Uga, sum_range, b1, b2, b3, tt, kron, Fin.val_inj]
theorem upper (G : Gen.Facts) (H : BasU.Facts) (Y : Yuk.Facts) (F : Up.Facts) {E : ℝ} (h : E ≤ quantity) : E * UN ≤ UEv := by
  have p1 := Y.2.1.2
  --> p1 : 0 ≤ par 1
  have tp : 0 < 2 * Utau := by unfold Utau; /-> ⊢ 0 < 2 * (1 / 2 + 68 * par 1) -/ positivity
  obtain ⟨k, hk⟩ : ∃ k, 2 * Utau * k = 1 := ⟨_, mul_inv_cancel₀ tp.ne'⟩
  have A : AtLeast (US k) (k * E) := fun ψ a b => le_of_mul_le_mul_left (by
    --> ψ : (Fin 17 → Space) → ℝ;  a : Test ψ;  b : (US k).Allowed ψ
    --> ⊢ 2 * Utau * (k * E * ∫ (x : Fin 17 → Space), ψ x ^ 2) ≤ 2 * Utau * (US k).energy ψ
    rw [← mul_assoc, ← mul_assoc, hk, one_mul]; exact (Sy_reg.le_groundEnergy_iff.1 h ψ a b).trans (US_le Y a hk)) tp
  obtain ⟨o17, osp, inj⟩ := F.2.1
  --> o17 : Uo = 17;  osp : ∀ p < Uo, Usp p = p % 2
  --> inj : ∀ p < Uo + Uv, Uor p < Ur ∧ ∀ q < Uo + Uv, p = q ∨ Usp p ≠ Usp q ∨ Uor p ≠ Uor q
  have so : CI.SpinOrbitals (Uo + Uv) Usp fun p => (Uφ (Uor p)).f := ⟨fun _ _ => T.trial _, fun p hp q hq s => by
    --> p : ℕ;  hp : p < Uo + Uv;  q : ℕ;  hq : q < Uo + Uv;  s : Usp p = Usp q
    --> ⊢ ∫ (y : Space), (Uφ (Uor p)).f y * (Uφ (Uor q)).f y = if p = q then 1 else 0
    rw [← ip_eq, Uorth F.1 _ (inj p hp).1 _ (inj q hq).1, kron]
    --> ⊢ (if Uor p = Uor q then 1 else 0) = if p = q then 1 else 0
    rcases (inj p hp).2 q hq with e | e | e
    --> e : p = q
    · simp [e]
    --> e : Usp p ≠ Usp q
    · exact absurd s e
    --> e : Uor p ≠ Uor q
    · rw [if_neg e, if_neg fun z : p = q => e (congrArg _ z)]⟩
  have m0 : C.Ω Uo ∈ CI.sector (Uo + Uv) Usp 9 8 := by
    have f (s) : {p ∈ range Uo | Usp p = s} = {p ∈ range Uo | p % 2 = s} := filter_congr fun p hp => by rw [osp p (mem_range.1 hp)]
    refine CI.basis_mem ⟨range_mono (Nat.le_add_right _ _), ?_⟩
    --> ⊢ #(range Uo) = 9 + 8 ∧ #({p ∈ range Uo | Usp p = 0}) = 9 ∧ #({p ∈ range Uo | Usp p = 1}) = 8
    rw [f, f, o17]; /-> ⊢ #(range 17) = 9 + 8 ∧ #({p ∈ range 17 | p % 2 = 0}) = 9 ∧ #({p ∈ range 17 | p % 2 = 1}) = 8 -/ decide
  have m : C.Ψ tt ∈ CI.sector (Uo + Uv) Usp 9 8 := by
    refine add_mem m0 (sum_mem fun i _ => sum_mem fun j _ => sum_mem fun a _ => sum_mem fun b _ => ?_)
    --> i : Fin Uo;  x✝³ : i ∈ univ;  j : Fin Uo;  x✝² : j ∈ univ;  a : Fin Uv;  x✝¹ : a ∈ univ;  b : Fin Uv
    --> x✝ : b ∈ univ
    --> ⊢ (tt i j a b / 4) • (C.Pd Uo Uv a) ((C.Pd Uo Uv b) ((C.Hd Uo j) ((C.Hd Uo i) (C.Ω Uo)))) ∈ CI.sector (Uo + Uv) Usp 9 8
    have x (i j : Fin Uo) (s : Usp (Uo + a) = Usp i ∧ Usp (Uo + b) = Usp j) : CI.cre (Uo + a) (CI.cre (Uo + b) (CI.ann j (CI.ann i (C.Ω Uo)))) ∈ CI.sector (Uo + Uv) Usp 9 8 := by
      have := CI.excite_mem (CI.excite_mem m0 (Nat.add_lt_add_left b.2 Uo) s.2) (Nat.add_lt_add_left a.2 Uo) s.1
      --> this : (CI.cre (Uo + ↑a)) ((CI.ann ↑i) ((CI.cre (Uo + ↑b)) ((CI.ann ↑j) (C.Ω Uo)))) ∈ CI.sector (Uo + Uv) Usp 9 8
      rwa [CI.ann_cre, if_neg (i.2.trans_le (Nat.le_add_right _ _)).ne, CI.ann_ann, map_neg, zero_sub, neg_neg] at this
    rcases ((F.2.2.1 _ i.2 _ j.2 _ a.2).2 _ b.2).2.2 with e | ⟨_, _, s | s⟩
    --> e : Ut ↑i ↑j ↑a ↑b = 0
    · simp [tt, e]
    --> left✝¹ : Ulo ↑i ↑j ↑a ≤ ↑b;  left✝ : ↑b < Ulo ↑i ↑j ↑a + Uln ↑i ↑j ↑a
    --> s : Usp (Uo + ↑a) = Usp ↑i ∧ Usp (Uo + ↑b) = Usp ↑j
    · exact Submodule.smul_mem _ _ (x i j s)
    --> left✝¹ : Ulo ↑i ↑j ↑a ≤ ↑b;  left✝ : ↑b < Ulo ↑i ↑j ↑a + Uln ↑i ↑j ↑a
    --> s : Usp (Uo + ↑a) = Usp ↑j ∧ Usp (Uo + ↑b) = Usp ↑i
    · have := x j i s
      --> this : (CI.cre (Uo + ↑a)) ((CI.cre (Uo + ↑b)) ((CI.ann ↑i) ((CI.ann ↑j) (C.Ω Uo)))) ∈ CI.sector (Uo + Uv) Usp 9 8
      rw [CI.ann_ann, map_neg, map_neg, neg_mem_iff] at this
      --> this : (CI.cre (Uo + ↑a)) ((CI.cre (Uo + ↑b)) ((CI.ann ↑j) ((CI.ann ↑i) (C.Ω Uo)))) ∈ CI.sector (Uo + Uv) Usp 9 8
      exact Submodule.smul_mem _ _ this
  have r := A.admits (Tempered.slow (by unfold US; fun_prop)).weight ((smoothable_pauli 9).admits (CI.trial_wave (v := C.Ψ tt) so) CI.pauli_wave)
  --> r : k * E * ∫ (x : Config 17), CI.wave 17 9 (Uo + Uv) Usp (fun p => (Uφ (Uor p)).f) (C.Ψ tt) x ^ 2 ≤ (US k).energy (CI.wave 17 9 (Uo + Uv) Usp (fun p => (Uφ (Uor p)).f) (C.Ψ tt))
  simp only [sq] at r
  --> r : k * E * ∫ (x : Config 17), … * CI.wave 17 9 (Uo + Uv) Usp (fun p => (Uφ (Uor p)).f) (C.Ψ tt) x ≤ …
  rw [← form_self, CI.element_wave (elements_form (fun _ => rfl) (US_two k)) so rfl m m, CI.overlap_wave so rfl m m, ← UN_eq F] at r
  --> r : k * E * UN ≤ CI.element (Uo + Uv) Usp (k * ENuc) (fun p q => form₁ (fun y => k * uv y) (Uφ (Uor p)).f (Uφ (Uor q)).f) (fun p q r s => ∫ (y : Space) (z : Space), ((Uφ (Uor p)).f * (Uφ (Uor q)).f) y * ((Uφ (Uor r)).f * (Uφ (Uor s)).f) z * (k * rg Ukn Ukc Uka 0 (y - z))) (C.Ψ tt) (C.Ψ tt)
  have r := mul_le_mul_of_nonneg_left r tp.le
  --> r : 2 * Utau * (k * E * UN) ≤ 2 * Utau * …
  rw [← mul_assoc, ← mul_assoc, hk, one_mul] at r
  --> r : E * UN ≤ 2 * Utau * CI.element (Uo + Uv) Usp (k * ENuc) (fun p q => form₁ (fun y => k * uv y) (Uφ (Uor p)).f (Uφ (Uor q)).f) (fun p q r s => ∫ (y : Space) (z : Space), ((Uφ (Uor p)).f * (Uφ (Uor q)).f) y * ((Uφ (Uor r)).f * (Uφ (Uor s)).f) z * (k * rg Ukn Ukc Uka 0 (y - z))) (C.Ψ tt) (C.Ψ tt)
  refine r.trans_eq ?_
  --> ⊢ 2 * Utau * CI.element (Uo + Uv) Usp (k * ENuc) (fun p q => form₁ (fun y => k * uv y) (Uφ (Uor p)).f (Uφ (Uor q)).f) (fun p q r s => ∫ (y : Space) (z : Space), ((Uφ (Uor p)).f * (Uφ (Uor q)).f) y * ((Uφ (Uor r)).f * (Uφ (Uor s)).f) z * (k * rg Ukn Ukc Uka 0 (y - z))) (C.Ψ tt) (C.Ψ tt) = UEv
  have e1 (u v : T) : form₁ (fun y => k * uv y) u.f v.f = k * uh u v := by
    rw [form₁_eq (uv_temp.slow.weight.const_mul k) u.trial v.trial, ← sum_div, ← dp_eq, uh_eq, lcl (B := ip) fun _ _ => rfl, ip_eq]
    --> ⊢ (dp u) v / 2 + ∫ (x : Space), k * uv x * (u.f x * v.f x) = k * (Utau * (dp u) v + ∫ (x : Space), (lc 4 NZ fun z => (UVop z) u).f x * v.f x)
    have this (x) : k * uv x * (u.f x * v.f x) = k * ((lc 4 NZ fun z => UVop z u).f x * v.f x) := by
      have : (lc 4 NZ fun z => UVop z u).f x = uv x * u.f x := by
        simp only [lc, T.sum, T.smul, uv, sum_mul, mul_assoc]; /-> ⊢ ∑ i ∈ range 4, NZ i * ((UVop i) u).f x = ∑ x_1 ∈ range 4, NZ x_1 * (rg (Y2n 2) (Y2c 2) (Y2a 2) (v3 (NX x_1)) x * u.f x) -/ rfl
      rw [this]; /-> ⊢ k * uv x * (u.f x * v.f x) = k * (uv x * u.f x * v.f x) -/ ring
    simp only [this, integral_const_mul]; /-> ⊢ (dp u) v / 2 + k * ∫ (a : Space), (lc 4 NZ fun z => (UVop z) u).f a * v.f a = k * (Utau * (dp u) v + ∫ (a : Space), (lc 4 NZ fun z => (UVop z) u).f a * v.f a) -/ linear_combination -dp u v / 2 * hk
  have e2 (a b c d : T) : ∫ y, ∫ z, (a.f * b.f) y * (c.f * d.f) z * (k * rg Ukn Ukc Uka 0 (y - z)) = k * I2 Ukn Ukc Uka (pm a b) (pm c d) := by
    simp only [mul_left_comm _ k, integral_const_mul, I2_eq, pm_f, Pi.mul_apply]
  have e3 (p : Prop) [Decidable p] (x y : ℝ) : (if p then k * x else 0) * y = k * ((if p then x else 0) * y) := by split_ifs <;> ring
  rw [UEv, UEn_eq G H F]
  --> ⊢ … = CI.element (Uo + Uv) Usp ENuc (fun p q => (uh (Uφ (Uor p))) (Uφ (Uor q))) (fun p q r s => ((I2 Ukn Ukc Uka) ((pm (Uφ (Uor p))) (Uφ (Uor q)))) ((pm (Uφ (Uor r))) (Uφ (Uor s)))) (C.Ψ tt) (C.Ψ tt)
  simp only [CI.element, e1, e2, e3, ← mul_sum]
  rw [eq_inv_of_mul_eq_one_right hk]; have : Utau ≠ 0 := by linarith
  field_simp
end W
end
end

-- Module BasA
def BasA.Facts : Prop :=
  (∀ «p» : ℕ, «p» < (Numerics.«Anp») → (((Numerics.«Ash» «p») < (200 : ℕ)) ∧ (∀ «k» : ℕ, «k» < (3 : ℕ) → ((Numerics.«Apw» «p» «k») ≤ (Numerics.«AL» (Numerics.«Ash» «p»)))))) ∧
  (∀ «p» : ℕ, «p» < (Numerics.«Anp») → (∀ «q» : ℕ, «q» < (Numerics.«Anp») → (∀ «t» : ℕ, «t» < … (the rest restates the numerics in Lean)
section
noncomputable section
namespace W
open QM Finset Numerics

def Ab (p : ℕ) : T := gt (Aex (Ash p)) (Ace (Ash p)) (Apw p)
def Ah (h : ℕ) : T := hg (Ape (Ahp h)) (Apc (Ahp h)) (Aht h 0) (Aht h 1) (Aht h 2)
theorem Apos (s) : 0 < Aex s := Real.exp_pos _
theorem Appos (s) : 0 < Ape s := add_pos (Apos _) (Apos _)
def AHS (p q : ℕ) (F : ℕ → ℝ) : ℝ := ∑ t ∈ range (Apw p 0 + Apw q 0 + 1), AE (Ash p) (Ash q) 0 (Apw p 0) (Apw q 0) t *
  ∑ u ∈ range (Apw p 1 + Apw q 1 + 1), AE (Ash p) (Ash q) 1 (Apw p 1) (Apw q 1) u *
  ∑ v ∈ range (Apw p 2 + Apw q 2 + 1), AE (Ash p) (Ash q) 2 (Apw p 2) (Apw q 2) v * F (Ahid p q t u v)
theorem AHS_eq (G : Gen.Facts) (H : BasA.Facts) (L : T →ₗ[ℝ] ℝ) (F : ℕ → ℝ) (hF : ∀ h, F h = L (Ah h)) :
    ∀ p < Anp, ∀ q < Anp, AHS p q F = L (pm (Ab p) (Ab q)) := by
  intro p hp q hq
  --> p : ℕ;  hp : p < Anp;  q : ℕ;  hq : q < Anp
  have e (k) (hk : k < 3) := prod_rec (Aex (Ash p)) (Ace (Ash p) k) (Aex (Ash q)) (Ace (Ash q) k) (AL (Ash p)) (AL (Ash q)) (AE (Ash p) (Ash q) k)
    (fun i j t => by rw [AE]) _ ((H.1 p hp).2 k hk) _ ((H.1 q hq).2 k hk)
  --> e : ∀ k < 3, ∀ (t : ℕ), AE (Ash p) (Ash q) k (Apw p k) (Apw q k) t = qm_product (Aex (Ash p)) (Ace (Ash p) k) (Apw p k) (Aex (Ash q)) (Ace (Ash q) k) (Apw q k) t
  rw [Ab, Ab, pm_gt L (Apos _) (Apos _)]
  refine sc fun t ht => congrArg₂ _ (e 0 (by omega) t) (sc fun u hu => congrArg₂ _ (e 1 (by omega) u) (sc fun v hv => congrArg₂ _ (e 2 (by omega) v) ?_))
  --> t : ℕ;  ht : t < Apw p 0 + Apw q 0 + 1;  u : ℕ;  hu : u < Apw p 1 + Apw q 1 + 1;  v : ℕ
  --> hv : v < Apw p 2 + Apw q 2 + 1
  --> ⊢ F (Ahid p q t u v) = L (hg (Aex (Ash p) + Aex (Ash q)) (fun k => (Aex (Ash p) * Ace (Ash p) k + Aex (Ash q) * Ace (Ash q) k) / (Aex (Ash p) + Aex (Ash q))) t u v)
  obtain ⟨a, b, c, d⟩ := H.2.1 p hp q hq t ht u hu v hv
  --> a : Ahp (Ahid p q t u v) = tri (Ash p) (Ash q);  b : Aht (Ahid p q t u v) 0 = t
  --> c : Aht (Ahid p q t u v) 1 = u;  d : Aht (Ahid p q t u v) 2 = v
  obtain ⟨x, y⟩ := G.1 _ (H.1 p hp).1 _ (H.1 q hq).1
  --> x : tr1 (tri (Ash p) (Ash q)) = max (Ash p) (Ash q)
  --> y : tr2 (tri (Ash p) (Ash q)) = min (Ash p) (Ash q)
  rw [hF, Ah, a, b, c, d]; unfold Apc Ape; rw [x, y]
  --> ⊢ L (hg (Aex (max (Ash p) (Ash q)) + Aex (min (Ash p) (Ash q))) (fun k => (Aex (max (Ash p) (Ash q)) * Ace (max (Ash p) (Ash q)) k + Aex (min (Ash p) (Ash q)) * Ace (min (Ash p) (Ash q)) k) / (Aex (max (Ash p) (Ash q)) + Aex (min (Ash p) (Ash q)))) t u v) = …
  rcases le_total (Ash p) (Ash q) with l | l
  --> l : Ash p ≤ Ash q
  · simp only [max_eq_right l, min_eq_left l, add_comm]
  --> l : Ash q ≤ Ash p
  · simp only [max_eq_left l, min_eq_right l]
end W
end
end

-- Module Act
def Act.Facts : Prop :=
  (((Numerics.«Ar») ≤ (200 : ℕ)) ∧ (((Numerics.«Anp») ≤ (200 : ℕ)) ∧ ((∀ «a» : ℕ, «a» < (Numerics.«Ar») → (∀ «z» : ℕ, «z» < (Numerics.«Acn» «a») → ((Numerics.«Aci» «a» «z») < (Numerics.«Anp»)))) ∧ (∀ «i» : ℕ, «i» < (Numerics.«Ar») → ((0 : ℝ) < (Numerics.«AW» «i» «i»)))))) ∧
  True
section
set_option maxHeartbeats 200000
noncomputable section
namespace W
open QM Finset Numerics

def AOK : Prop := Ar ≤ 200 ∧ Anp ≤ 200 ∧ (∀ a < Ar, ∀ z < Acn a, Aci a z < Anp) ∧ ∀ i < Ar, 0 < AW i i
def Aχ (a : ℕ) : T := lc (Acn a) (Acv a) fun z => Ab (Aci a z)
def Aφ (a : ℕ) : T := lc Ar (AU a) Aχ
theorem AS0_eq (p q) : AS0 p q = ip (Ab p) (Ab q) := (ip_gt (Apos _) (Apos _) _ _ _ _).symm
theorem Aorth (K : AOK) : ∀ a < Ar, ∀ b < Ar, ip (Aφ a) (Aφ b) = kron a b := by
  have := (orbitals_of_gramSchmidt (M := Ar) (n := Ar) (b := fun a => (Aχ a).f) (U := AU) (fun _ _ => T.trial _) AS AC AW
    (fun a _ b _ => by rw [← ip_eq, eq_comm]; exact lcl (B := ip) fun y _ => lcr fun z _ => AS0_eq _ _) (fun j _ i _ => by rw [AW]; rfl) (fun i p => by rw [AU]) K.2.2.2).overlap
  --> this : ∀ i < Ar, ∀ j < Ar, ∫ (y : Space), combine Ar (fun a => (Aχ a).f) AU i y * combine Ar (fun a => (Aχ a).f) AU j y = if i = j then 1 else 0
  simpa only [ip_eq, Aφ, lc, T.sum, T.smul, combine, kron] using this
theorem Aφ_eq (K : AOK) (a) : lc Anp (APh a) Ab = Aφ a := by
  unfold APh; rw [lc_lc]; refine lc_congr fun b hb => ?_
  --> b : ℕ;  hb : b < Ar  ⊢ lc Anp (ACh b) Ab = Aχ b
  unfold ACh; rw [lc_lc]; /-> ⊢ (lc (Acn b) (Acv b) fun b_1 => lc Anp (kron (Aci b b_1)) Ab) = Aχ b -/ exact lc_congr fun z hz => lc_kron _ (K.2.2.1 b hb z hz)
theorem AJ_gen (G : Gen.Facts) (H : BasA.Facts) (K : AOK) (F : ℕ → ℕ → ℕ → ℝ) (HH J1 J3 J4 J6 J8 J : ℕ → ℕ → ℝ)
    (hF : ∀ m l n, F m l n = AF0 m l n)
    (hH : ∀ h g, HH h g = if g ≤ h then sgn (Aht g 0 + Aht g 1 + Aht g 2) (rad (F (Ahp h) (Ahp g)) (Aht h 0 + Aht g 0) (Aht h 1 + Aht g 1) (Aht h 2 + Aht g 2)
      (Apc (Ahp h) 0 - Apc (Ahp g) 0) (Apc (Ahp h) 1 - Apc (Ahp g) 1) (Apc (Ahp h) 2 - Apc (Ahp g) 2)) else 0)
    (h1 : ∀ x m, J1 x m = AHS (tr1 m) (tr2 m) fun g => HH (max x g) (min x g))
    (h3 : ∀ x m, J3 x m = stp Acn Aci Acv (J1 x) m) (h4 : ∀ x m, J4 x m = AHS (tr1 m) (tr2 m) fun g => J3 g x)
    (h6 : ∀ x m, J6 x m = stp Acn Aci Acv (J4 x) m) (h8 : ∀ x m, J8 x m = stp (fun _ => Ar) (fun _ z => z) AU (J6 x) m)
    (h10 : ∀ x m, J x m = stp (fun _ => Ar) (fun _ z => z) AU (fun y => J8 y x) m) :
    ∀ a < Ar, ∀ b < Ar, ∀ c < Ar, ∀ d < Ar, J (tri a b) (tri c d) = I2 Akn Akc Aka (pm (Aφ a) (Aφ b)) (pm (Aφ c) (Aφ d)) := by
  set I := I2 Akn Akc Aka with hI
  --> ⊢ ∀ a < Ar, ∀ b < Ar, ∀ c < Ar, ∀ d < Ar, J (tri a b) (tri c d) = (I ((pm (Aφ a)) (Aφ b))) ((pm (Aφ c)) (Aφ d))
  have cm (u v) : I u v = I v u := I2_comm _ _ _ _ _
  have e0 (h g) (l : g ≤ h) : HH h g = I (Ah h) (Ah g) := by
    rw [hH, if_pos l, hI, Ah, Ah, I2_hg _ _ _ (Appos _) (Appos _), funext (hF _ _)]; rfl
  have e0' (h g) : HH (max h g) (min h g) = I (Ah h) (Ah g) := by
    rw [e0 _ _ min_le_max]; /-> ⊢ (I (Ah (max h g))) (Ah (min h g)) = (I (Ah h)) (Ah g) -/ rcases le_total h g with l | l <;> simp [l, cm (Ah h)]
  have hs (L : T →ₗ[ℝ] ℝ) (F) (hF : ∀ h, F h = L (Ah h)) := tri_sym G K.2.1 (fun _ _ => by rw [pm_comm]) (AHS_eq G H L F hF)
  --> hs : ∀ (L : T →ₗ[ℝ] ℝ) (F : ℕ → ℝ), (∀ (h : ℕ), F h = L (Ah h)) → ∀ p < Anp, ∀ q < Anp, AHS (tr1 (tri p q)) (tr2 (tri p q)) F = L ((pm (Ab p)) (Ab q))
  have e3 (x) : ∀ a < Ar, ∀ b < Ar, J3 x (tri a b) = I (Ah x) (pm (Aχ a) (Aχ b)) := by
    simp only [h3]; /-> ⊢ ∀ a < Ar, ∀ b < Ar, stp Acn Aci Acv (J1 x) (tri a b) = (I (Ah x)) ((pm (Aχ a)) (Aχ b)) -/ exact step G K.1 _ Ab _ _ _ K.2.2.1 (J1 x) (by simp only [h1]; /-> ⊢ ∀ p < Anp, ∀ q < Anp, (AHS (tr1 (tri p q)) (tr2 (tri p q)) fun g => HH (max x g) (min x g)) = (I (Ah x)) ((pm (Ab p)) (Ab q)) -/ exact hs _ _ (e0' x))
  have e6 : ∀ a < Ar, ∀ b < Ar, ∀ c < Ar, ∀ d < Ar, J6 (tri a b) (tri c d) = I (pm (Aχ a) (Aχ b)) (pm (Aχ c) (Aχ d)) := by
    intro a ha b hb
    --> a : ℕ;  ha : a < Ar;  b : ℕ;  hb : b < Ar
    simp only [h6]; /-> ⊢ ∀ c < Ar, ∀ d < Ar, stp Acn Aci Acv (J4 (tri a b)) (tri c d) = (I ((pm (Aχ a)) (Aχ b))) ((pm (Aχ c)) (Aχ d)) -/ exact step G K.1 _ Ab _ _ _ K.2.2.1 (J4 _) (by simp only [h4]; /-> ⊢ ∀ p < Anp, ∀ q < Anp, (AHS (tr1 (tri p q)) (tr2 (tri p q)) fun g => J3 g (tri a b)) = (I ((pm (Aχ a)) (Aχ b))) ((pm (Ab p)) (Ab q)) -/ exact hs _ _ fun x => (e3 x a ha b hb).trans (cm _ _))
  have e8 : ∀ a < Ar, ∀ b < Ar, ∀ c < Ar, ∀ d < Ar, J8 (tri a b) (tri c d) = I (pm (Aχ a) (Aχ b)) (pm (Aφ c) (Aφ d)) := by
    intro a ha b hb
    --> a : ℕ;  ha : a < Ar;  b : ℕ;  hb : b < Ar
    simp only [h8]; /-> ⊢ ∀ c < Ar, ∀ d < Ar, stp (fun x => Ar) (fun x z => z) AU (J6 (tri a b)) (tri c d) = … -/ exact step G K.1 _ Aχ (fun _ => Ar) (fun _ z => z) AU (fun _ _ _ h => h) (J6 _) (e6 a ha b hb)
  intro a ha b hb
  --> a : ℕ;  ha : a < Ar;  b : ℕ;  hb : b < Ar
  simp only [h10]
  --> ⊢ ∀ c < Ar, ∀ d < Ar, stp (fun x => Ar) (fun x z => z) AU (fun y => J8 y (tri a b)) (tri c d) = …
  exact step G K.1 _ Aχ (fun _ => Ar) (fun _ z => z) AU (fun _ _ _ h => h) (fun y => J8 y (tri a b)) fun c hc d hd => (e8 c hc d hd a ha b hb).trans (cm _ _)

def RI : T →ₗ[ℝ] T →ₗ[ℝ] ℝ := I2 Akn Akc Aka
theorem AJ_eq (G : Gen.Facts) (H : BasA.Facts) (K : AOK) : ∀ a < Ar, ∀ b < Ar, ∀ c < Ar, ∀ d < Ar, AJ (tri a b) (tri c d) = RI (pm (Aφ a) (Aφ b)) (pm (Aφ c) (Aφ d)) :=
  AJ_gen G H K AF AHH AJ1 AJ3 AJ4 AJ6 AJ8 AJ (fun _ _ _ => memo _ _) (fun _ _ => rfl) (fun _ _ => rfl) (fun _ _ => rfl) (fun _ _ => rfl) (fun _ _ => rfl) (fun _ _ => rfl) (fun _ _ => rfl)
end W
end
end

-- Module Rdm
section
noncomputable section
namespace W
open QM Finset Numerics TensorProduct
structure St where
  ψ : Config 17 → ℝ
  test : Test ψ
  pauli : Pauli 9 ψ
  one : ∫ x, ψ x ^ 2 = 1
theorem St.rapid (S : St) : Rapid S.ψ := S.test.trial.rapid
def St.Ψ (S : St) : Fock := Fock.embed 9 S.ψ
def fi : Fock →ₗ[ℝ] Fock →ₗ[ℝ] ℝ := innerₗ Fock
theorem fi_comm (u v) : fi u v = fi v u := real_inner_comm v u
theorem fi_nn (u) : 0 ≤ fi u u := real_inner_self_nonneg (x := u)
def opL (O : (Space → ℝ) → Module.End ℝ Fock)
    (h : ∀ (Φ) (F : Fin 2 → Space → ℝ), (∀ a ∈ univ, Rapid (F a)) → ∀ c : Fin 2 → ℝ, O (fun y => ∑ a, c a * F a y) Φ = ∑ a, c a • O (F a) Φ) : T →ₗ[ℝ] Fock →ₗ[ℝ] Fock where
  toFun u := O u.f
  map_add' u v := LinearMap.ext fun Φ => by simpa using h Φ (fun a => (![u, v] a).f) (fun _ _ => T.rapid _) 1
  map_smul' c u := LinearMap.ext fun Φ => by simpa using h Φ (fun _ => u.f) (fun _ _ => T.rapid _) ![c, 0]
def an (s : ℕ) := opL (Fock.destroy s) fun Φ _ h c => Fock.destroy_sum s Φ h c
def cr (s : ℕ) := opL (Fock.create s) fun Φ _ h c => Fock.create_sum s Φ h c
theorem an_eq (s u Φ) : an s u Φ = Fock.destroy s u.f Φ := rfl
theorem cr_eq (s u Φ) : cr s u Φ = Fock.create s u.f Φ := rfl
theorem fi_eq (u v) : fi u v = inner ℝ u v := rfl
theorem fi_cl (s f u v) : fi (cr s f u) v = fi u (an s f v) := Fock.inner_create _ _ _
theorem fi_cr (s f u v) : fi u (cr s f v) = fi (an s f u) v := by rw [fi_comm, fi_cl, fi_comm]
theorem an_cr (s t f g u) : an s f (cr t g u) = (if s = t then ip f g else 0) • u - cr t g (an s f u) := Fock.destroy_create _ _ _ f.rapid g.rapid
theorem an_an (f g s t u) : an s f (an t g u) = -an t g (an s f u) := Fock.destroy_destroy _ _ _
attribute [irreducible] an cr fi
variable (S : St)
theorem fi_one : fi S.Ψ S.Ψ = 1 := by rw [fi_eq, St.Ψ, Fock.inner_embed S.pauli S.rapid S.rapid]; /-> ⊢ ∫ (x : Config 17), S.ψ x * S.ψ x = 1 -/ simpa [sq] using S.one
def ga : T →ₗ[ℝ] T →ₗ[ℝ] ℝ := ∑ s ∈ range 2, fi.compl₁₂ ((an s).flip S.Ψ) ((an s).flip S.Ψ)
theorem ga_eq (f g) : ga S f g = ∑ s ∈ range 2, fi (an s f S.Ψ) (an s g S.Ψ) := by simp [ga]
theorem ga_comm (f g) : ga S f g = ga S g f := by simp only [ga_eq]; /-> ⊢ ∑ s ∈ range 2, (fi (((an s) f) S.Ψ)) (((an s) g) S.Ψ) = ∑ s ∈ range 2, (fi (((an s) g) S.Ψ)) (((an s) f) S.Ψ) -/ exact sc fun _ _ => fi_comm _ _
theorem ga_nn (f) : 0 ≤ ga S f f := by rw [ga_eq]; /-> ⊢ 0 ≤ ∑ s ∈ range 2, (fi (((an s) f) S.Ψ)) (((an s) f) S.Ψ) -/ exact sum_nonneg fun _ _ => fi_nn _
abbrev TT := T ⊗[ℝ] T
def Bv (s t : ℕ) : TT →ₗ[ℝ] Fock := lift ((an t).flip.comp ((an s).flip S.Ψ))
def Ga : TT →ₗ[ℝ] TT →ₗ[ℝ] ℝ := ∑ s ∈ range 2, ∑ t ∈ range 2, fi.compl₁₂ (Bv S s t) (Bv S s t)
theorem Ga_eq0 (A B) : Ga S A B = ∑ s ∈ range 2, ∑ t ∈ range 2, fi (Bv S s t A) (Bv S s t B) := by simp [Ga]
theorem Ga_eq (f g f' g') : Ga S (f ⊗ₜ g) (f' ⊗ₜ g') = ∑ s ∈ range 2, ∑ t ∈ range 2, fi (an t g (an s f S.Ψ)) (an t g' (an s f' S.Ψ)) := Ga_eq0 S _ _
theorem Ga_comm (A B) : Ga S A B = Ga S B A := by simp only [Ga_eq0]; /-> ⊢ ∑ s ∈ range 2, ∑ t ∈ range 2, (fi ((Bv S s t) A)) ((Bv S s t) B) = ∑ s ∈ range 2, ∑ t ∈ range 2, (fi ((Bv S s t) B)) ((Bv S s t) A) -/ exact sc fun _ _ => sc fun _ _ => fi_comm _ _
theorem Ga_sw (f g f' g') : Ga S (f ⊗ₜ g) (f' ⊗ₜ g') = Ga S (g ⊗ₜ f) (g' ⊗ₜ f') := by
  rw [Ga_eq, Ga_eq, sum_comm]; refine sc fun s _ => sc fun t _ => ?_
  --> s : ℕ;  x✝¹ : s < 2;  t : ℕ;  x✝ : t < 2
  --> ⊢ (fi (((an s) g) (((an t) f) S.Ψ))) (((an s) g') (((an t) f') S.Ψ)) = (fi (((an t) f) (((an s) g) S.Ψ))) (((an t) f') (((an s) g') S.Ψ))
  rw [an_an g, an_an g']; /-> ⊢ (fi (-((an t) f) (((an s) g) S.Ψ))) (-((an t) f') (((an s) g') S.Ψ)) = … -/ simp
attribute [irreducible] ga Ga
def Ev (k g : T) : Fock := ∑ t ∈ range 2, cr t g (an t k S.Ψ)
def Gx (k g k' g' : T) : ℝ := ∑ s ∈ range 2, ∑ t ∈ range 2, fi (cr s g (an t k S.Ψ)) (cr s g' (an t k' S.Ψ))
theorem sum2 {M : Type*} [AddCommMonoid M] (f : ℕ → M) : ∑ s ∈ range 2, f s = f 0 + f 1 := by simp [sum_range_succ]
macro "nord" : tactic => `(tactic| simp only [ga_eq, Ga_eq, Ev, Gx, sum2, map_add, map_sub, map_smul, map_neg, LinearMap.add_apply, LinearMap.sub_apply, LinearMap.smul_apply, LinearMap.neg_apply,
  smul_eq_mul, fi_cl, fi_cr, an_cr, if_true, one_ne_zero, zero_ne_one, if_false, zero_smul, zero_sub, fi_one])
theorem G0_eq (k g k' g') : fi (Ev S k g) (Ev S k' g') = ip g g' * ga S k k' + Ga S (k ⊗ₜ g') (g ⊗ₜ k') := by
  nord; simp only [an_an k' g, map_neg, ip_comm g']; ring
theorem Gx_eq (k g k' g') : Gx S k g k' g' = 2 * ip g g' * ga S k k' - Ga S (k ⊗ₜ g') (k' ⊗ₜ g) := by rw [ip_comm]; nord; ring
theorem G1_eq (k g) : fi (Ev S k g) S.Ψ = ga S k g := by nord
theorem G1_eq' (k g) : fi S.Ψ (Ev S k g) = ga S k g := by rw [fi_comm, G1_eq]
theorem H_eq (f g) : ∑ s ∈ range 2, fi (cr s f S.Ψ) (cr s g S.Ψ) = 2 * ip f g - ga S f g := by rw [ga_comm, ip_comm]; nord; /-> ⊢ (ip g) f * 1 - (fi (((an 0) g) S.Ψ)) (((an 0) f) S.Ψ) + ((ip g) f * 1 - (fi (((an 1) g) S.Ψ)) (((an 1) f) S.Ψ)) = 2 * (ip g) f - ((fi (((an 0) g) S.Ψ)) (((an 0) f) S.Ψ) + (fi (((an 1) g) S.Ψ)) (((an 1) f) S.Ψ)) -/ ring
theorem ga_le (f) : ga S f f ≤ 2 * ip f f := sub_nonneg.1 (H_eq S f f ▸ sum_nonneg fun _ _ => fi_nn _)
theorem Q_eq (p q r u) : ∑ s ∈ range 2, ∑ t ∈ range 2, fi (cr s p (cr t q S.Ψ)) (cr s r (cr t u S.Ψ)) =
    4 * ip p r * ip q u - 2 * ip p u * ip q r - 2 * ip p r * ga S u q - 2 * ip q u * ga S r p + ip p u * ga S r q + ip q r * ga S u p + Ga S (p ⊗ₜ q) (r ⊗ₜ u) := by
  nord; simp only [an_an p q, an_an r u, map_neg, LinearMap.neg_apply, fi_comm, ip_comm]; ring
def y1 (s : ℕ) (k f g : T) : Fock := ∑ t ∈ range 2, cr t k (an t g (an s f S.Ψ))
def y2 (s : ℕ) (k f g : T) : Fock := ∑ t ∈ range 2, cr s f (cr t g (an t k S.Ψ))
theorem id1 (k f g k' f' g') : ∑ s ∈ range 2, (fi (y1 S s k f g) (y1 S s k' f' g') + fi (y2 S s k f g) (y2 S s k' f' g')) =
    ip k k' * Ga S (f ⊗ₜ g) (f' ⊗ₜ g') - 2 * (ip f f' * (ip g g' * ga S k k')) + ip g f' * (ip f g' * ga S k k') + 2 * (ip f f' * fi (Ev S k g) (Ev S k' g'))
      - ip f g' * fi (Ev S k g) (Ev S k' f') - ip g f' * fi (Ev S k f) (Ev S k' g') + ip g g' * Gx S k f k' f' := by
  simp only [G0_eq, Gx_eq, y1, y2]; nord
  simp only [an_an k f, an_an k g, an_an k f', an_an k g', an_an k' f, an_an k' g, an_an k' f', an_an k' g', an_an f g, an_an f' g', map_neg, LinearMap.neg_apply, neg_neg]
  simp only [fi_comm, ip_comm]; ring
theorem id2 (k f g h) : ∑ s ∈ range 2, (fi (y1 S s k f g) (an s h S.Ψ) + fi (y2 S s k f g) (cr s h S.Ψ)) = 2 * (ip f h * ga S k g) - ip g h * ga S k f := by
  simp only [y1, y2]; nord
  simp only [an_an k h, an_an f g, map_neg, LinearMap.neg_apply, neg_neg]
  simp only [fi_comm, ip_comm]; ring
theorem id3 (f g) : ∑ s ∈ range 2, (fi (an s f S.Ψ) (an s g S.Ψ) + fi (cr s f S.Ψ) (cr s g S.Ψ)) = 2 * ip f g := by
  rw [sum_add_distrib, H_eq, ga_eq]; /-> ⊢ ∑ x ∈ range 2, (fi (((an x) f) S.Ψ)) (((an x) g) S.Ψ) + (2 * (ip f) g - ∑ s ∈ range 2, …) = 2 * (ip f) g -/ ring
theorem y1_eq (q k f g) : ∑ s ∈ range 2, fi (an s q S.Ψ) (y1 S s k f g) = Ga S (q ⊗ₜ k) (f ⊗ₜ g) := by simp only [y1]; /-> ⊢ ∑ s ∈ range 2, (fi (((an s) q) S.Ψ)) (∑ t ∈ range 2, ((cr t) k) (((an t) g) (((an s) f) S.Ψ))) = ((Ga S) (q ⊗ₜ[ℝ] k)) (f ⊗ₜ[ℝ] g) -/ nord

def rk (u : T) : T →ₗ[ℝ] T →ₗ[ℝ] ℝ := (LinearMap.mul ℝ ℝ).compl₁₂ (ip.flip u) (ip.flip u)
theorem rk_eq (u f g) : rk u f g = ip f u * ip g u := rfl
theorem lift1 (Z : TT) {v : Space → ℝ} (hv : Weight v) (h : ∀ u : T, lift (rk u) Z ≤ dp u u / 2 + ∫ x, v x * u.f x ^ 2) :
    lift (ga S) Z ≤ ∑ i, ((∫ x, gradSqOf i S.ψ x) / 2 + ∫ x, v (x i) * S.ψ x ^ 2) := by
  classical
  obtain ⟨I, rfl⟩ := exists_finset Z
  --> I : Finset (T × T)
  --> h : ∀ (u : T), (lift (rk u)) (∑ i ∈ I, i.1 ⊗ₜ[ℝ] i.2) ≤ (dp u) u / 2 + ∫ (x : Space), v x * u.f x ^ 2
  --> ⊢ (lift (ga S)) (∑ i ∈ I, i.1 ⊗ₜ[ℝ] i.2) ≤ …
  have k (s) := lift_spin (up := 9) (t := I ×ˢ (univ : Finset Bool)) (e := 0) (M := fun a b => if a.1 = b.1 ∧ a.2 ∧ !b.2 then -1 else 0)
    (f := fun a => (if a.2 then a.1.1 else a.1.2).f) s (by omega) S.test hv (fun _ _ => T.rapid _) fun u hu => by
      --> s : ℕ;  u : Space → ℝ;  hu : Test u
      --> ⊢ 0 * ∫ (y : Space), u y ^ 2 ≤ form₁ v u u + ∑ a ∈ I ×ˢ univ, ∑ b ∈ I ×ˢ univ, (if a.1 = b.1 ∧ a.2 = true ∧ (!b.2) = true then -1 else 0) * ((∫ (y : Space), (if a.2 = true then a.1.1 else a.1.2).f y * u y) * ∫ (y : Space), (if b.2 = true then b.1.1 else b.1.2).f y * u y)
      have := h (mk u)
      --> this : (lift (rk (mk u))) (∑ i ∈ I, i.1 ⊗ₜ[ℝ] i.2) ≤ (dp (mk u)) (mk u) / 2 + ∫ (x : Space), v x * (mk u).f x ^ 2
      simp only [map_sum, lift.tmul, rk_eq, ip_eq, dp_self, mk_f hu.trial] at this
      --> this : ∑ x ∈ I, (∫ (x_1 : Space), x.1.f x_1 * u x_1) * ∫ (x_1 : Space), x.2.f x_1 * u x_1 ≤ (∫ (x : Space), gradSq u x) / 2 + ∫ (x : Space), v x * u x ^ 2
      rw [form₁_self hv hu.trial]
      --> ⊢ 0 * ∫ (y : Space), u y ^ 2 ≤ ((∫ (x : Space), gradSq u x) / 2 + ∫ (x : Space), v x * u x ^ 2) + …
      simpa [sum_product] using this
  --> k : ∀ (s : ℕ), (↑(spinCount 17 9 s) * 0 * ∫ (x : Config 17), S.ψ x ^ 2) - ∑ a ∈ I ×ˢ univ, ∑ b ∈ I ×ˢ univ, (if a.1 = b.1 ∧ a.2 = true ∧ (!b.2) = true then -1 else 0) * spinRdm₁ 9 S.ψ s (if a.2 = true then a.1.1 else a.1.2).f (if b.2 = true then b.1.1 else b.1.2).f ≤ ∑ i with spin 9 i = s, ((∫ (x : Config 17), gradSqOf i S.ψ x) / 2 + ∫ (x : Config 17), v (x i) * S.ψ x ^ 2)
  refine le_of_eq_of_le ?_ (add_spins (k 0) (k 1))
  simp [sum_product, ga_eq, sum2, sum_add_distrib, fi_eq, an_eq, St.Ψ, Fock.inner_destroy₁ _ S.pauli S.rapid (T.rapid _) (T.rapid _)]
def ev2 : TT →ₗ[ℝ] Config 2 → ℝ := lift (LinearMap.mk₂ ℝ (fun (f g : T) y => f.f (y 0) * g.f (y 1))
  (fun _ _ _ => by ext; simp [add_mul]) (fun _ _ _ => by ext; simp [mul_assoc]) (fun _ _ _ => by ext; simp [mul_add]) (fun _ _ _ => by ext; /-> x✝ : Config 2  ⊢ x✝².f (x✝ 0) * (x✝³ • x✝¹).f (x✝ 1) = (x✝³ • fun y => x✝².f (y 0) * x✝¹.f (y 1)) x✝ -/ simp [mul_left_comm]))
theorem ev2_t (f g : T) : ev2 (f ⊗ₜ g) = fun y => f.f (y 0) * g.f (y 1) := rfl
theorem ev2_rapid (A) : Rapid (ev2 A) := by
  induction A using TensorProduct.induction_on with
  --> ⊢ Rapid (ev2 0)
  | zero => rw [map_zero]; /-> ⊢ Rapid 0 -/ exact Rapid.zero
  --> f g : T  ⊢ Rapid (ev2 (f ⊗ₜ[ℝ] g))
  | tmul f g => exact f.rapid.pair g.rapid
  --> a b : T ⊗[ℝ] T;  x : Rapid (ev2 a);  y : Rapid (ev2 b)  ⊢ Rapid (ev2 (a + b))
  | add a b x y => rw [map_add]; /-> ⊢ Rapid (ev2 a + ev2 b) -/ exact x.add y
def l2 (u : Config 2 → ℝ) (hu : Rapid u) : TT →ₗ[ℝ] ℝ where
  toFun A := ∫ y, ev2 A y * u y
  map_add' A B := by simp only [map_add, Pi.add_apply, add_mul]; /-> ⊢ ∫ (y : Config 2), ev2 A y * u y + ev2 B y * u y = (∫ (y : Config 2), ev2 A y * u y) + ∫ (y : Config 2), ev2 B y * u y -/ exact integral_add ((ev2_rapid A).mul_slow hu.slow).integrable ((ev2_rapid B).mul_slow hu.slow).integrable
  map_smul' c A := by simp [mul_assoc, integral_const_mul]
theorem l2_eq (u hu A) : l2 u hu A = ∫ y, ev2 A y * u y := rfl
theorem lift2 {ι : Type} (I : Finset ι) (A B : ι → TT) {w : Config 2 → ℝ} (hw : Weight w)
    (h : ∀ u (hu : Rapid u), ∑ m ∈ I, l2 u hu (A m) * l2 u hu (B m) ≤ ∫ y, w y * u y ^ 2) :
    ∑ m ∈ I, Ga S (A m) (B m) ≤ ∑ i, ∑ j ∈ Iio i, ((∫ x, w ![x i, x j] * S.ψ x ^ 2) + ∫ x, w ![x j, x i] * S.ψ x ^ 2) := by
  classical
  choose a ha using fun m => exists_finset (A m)
  --> a : ι → Finset (T × T);  ha : ∀ (m : ι), A m = ∑ i ∈ a m, i.1 ⊗ₜ[ℝ] i.2
  choose b hb using fun m => exists_finset (B m)
  --> b : ι → Finset (T × T);  hb : ∀ (m : ι), B m = ∑ i ∈ b m, i.1 ⊗ₜ[ℝ] i.2
  obtain ⟨κ, J, f, e⟩ : ∃ (κ : Type) (J : Finset κ) (f : κ → (T × T) × T × T), ∀ G : TT →ₗ[ℝ] TT →ₗ[ℝ] ℝ,
      ∑ m ∈ I, G (A m) (B m) = ∑ k ∈ J, G ((f k).1.1 ⊗ₜ (f k).1.2) ((f k).2.1 ⊗ₜ (f k).2.2) := by
    refine ⟨_, I.sigma fun m => a m ×ˢ b m, fun k => k.2, fun G => ?_⟩
    --> G : TT →ₗ[ℝ] TT →ₗ[ℝ] ℝ
    --> ⊢ ∑ m ∈ I, (G (A m)) (B m) = ∑ k ∈ I.sigma fun m => a m ×ˢ b m, (G (((fun k => k.snd) k).1.1 ⊗ₜ[ℝ] ((fun k => k.snd) k).1.2)) (((fun k => k.snd) k).2.1 ⊗ₜ[ℝ] ((fun k => k.snd) k).2.2)
    rw [sum_sigma]; refine sum_congr rfl fun m _ => ?_
    --> m : ι;  x✝ : m ∈ I
    --> ⊢ (G (A m)) (B m) = ∑ s ∈ a m ×ˢ b m, (G (((fun k => k.snd) ⟨m, s⟩).1.1 ⊗ₜ[ℝ] ((fun k => k.snd) ⟨m, s⟩).1.2)) (((fun k => k.snd) ⟨m, s⟩).2.1 ⊗ₜ[ℝ] ((fun k => k.snd) ⟨m, s⟩).2.2)
    rw [sum_product, ha m, LinearMap.map_sum₂, hb m]; /-> ⊢ ∑ i ∈ a m, (G (i.1 ⊗ₜ[ℝ] i.2)) (∑ i ∈ b m, i.1 ⊗ₜ[ℝ] i.2) = ∑ x ∈ a m, ∑ y ∈ b m, (G (((fun k => k.snd) ⟨m, (x, y)⟩).1.1 ⊗ₜ[ℝ] ((fun k => k.snd) ⟨m, (x, y)⟩).1.2)) (((fun k => k.snd) ⟨m, (x, y)⟩).2.1 ⊗ₜ[ℝ] ((fun k => k.snd) ⟨m, (x, y)⟩).2.2) -/ simp only [map_sum]
  rw [e, sum_pairs_by_spin 9 fun i j => ∫ x, w ![x i, x j] * S.ψ x ^ 2]
  --> ⊢ ∑ k ∈ J, ((Ga S) ((f k).1.1 ⊗ₜ[ℝ] (f k).1.2)) ((f k).2.1 ⊗ₜ[ℝ] (f k).2.2) ≤ ∑ s ∈ range 2, ∑ t ∈ range 2, ∑ i with spin 9 i = s, ∑ j with spin 9 j = t ∧ j ≠ i, ∫ (x : Config 17), w ![x i, x j] * S.ψ x ^ 2
  simp only [Ga_eq, sum_comm (s := J)]
  --> ⊢ ∑ x ∈ range 2, ∑ y ∈ range 2, ∑ x_1 ∈ J, (fi (((an y) (f x_1).1.2) (((an x) (f x_1).1.1) S.Ψ))) (((an y) (f x_1).2.2) (((an x) (f x_1).2.1) S.Ψ)) ≤ …
  refine sum_le_sum fun s _ => sum_le_sum fun t _ => le_of_eq_of_le ?_ (lift_pairs (I := J ×ˢ (univ : Finset Bool)) (M := fun a b => if a.1 = b.1 ∧ a.2 ∧ !b.2 then 1 else 0)
    (f := fun a => (if a.2 then (f a.1).1 else (f a.1).2).1.f) (g := fun a => (if a.2 then (f a.1).1 else (f a.1).2).2.f) s t S.pauli S.test hw (fun _ _ => ⟨T.rapid _, T.rapid _⟩) fun u hu _ => ?_)
  --> s : ℕ;  x✝¹ : s ∈ range 2;  t : ℕ;  x✝ : t ∈ range 2
  --> ⊢ ∑ x ∈ J, (fi (((an t) (f x).1.2) (((an s) (f x).1.1) S.Ψ))) (((an t) (f x).2.2) (((an s) (f x).2.1) S.Ψ)) = ∑ a ∈ J ×ˢ univ, ∑ b ∈ J ×ˢ univ, (if a.1 = b.1 ∧ a.2 = true ∧ (!b.2) = true then 1 else 0) * spinRdm₂ 9 S.ψ s t (if a.2 = true then (f a.1).1 else (f a.1).2).1.f (if a.2 = true then (f a.1).1 else (f a.1).2).2.f (if b.2 = true then (f b.1).1 else (f b.1).2).1.f (if b.2 = true then (f b.1).1 else (f b.1).2).2.f
  · simp [sum_product, fi_eq, an_eq, St.Ψ, Fock.inner_destroy₂ _ _ S.pauli S.rapid (T.rapid _) (T.rapid _) (T.rapid _) (T.rapid _)]
  --> s : ℕ;  x✝² : s ∈ range 2;  t : ℕ;  x✝¹ : t ∈ range 2;  u : (Fin 2 → Space) → ℝ;  hu : Test u
  --> x✝ : s = t → Pauli 2 u
  --> ⊢ ∑ a ∈ J ×ˢ univ, ∑ b ∈ J ×ˢ univ, (if a.1 = b.1 ∧ a.2 = true ∧ (!b.2) = true then 1 else 0) * ((∫ (y : Fin 2 → Space), (if a.2 = true then (f a.1).1 else (f a.1).2).1.f (y 0) * (if a.2 = true then (f a.1).1 else (f a.1).2).2.f (y 1) * u y) * ∫ (y : Fin 2 → Space), (if b.2 = true then (f b.1).1 else (f b.1).2).1.f (y 0) * (if b.2 = true then (f b.1).1 else (f b.1).2).2.f (y 1) * u y) ≤ ∫ (y : Config 2), w y * u y ^ 2
  · have := (e ((LinearMap.mul ℝ ℝ).compl₁₂ (l2 u hu.trial.rapid) (l2 u hu.trial.rapid))).symm.trans_le (h u hu.trial.rapid)
    --> this : ∑ k ∈ J, (((LinearMap.mul ℝ ℝ).compl₁₂ (l2 u ⋯) (l2 u ⋯)) ((f k).1.1 ⊗ₜ[ℝ] (f k).1.2)) ((f k).2.1 ⊗ₜ[ℝ] (f k).2.2) ≤ ∫ (y : Config 2), w y * u y ^ 2
    simpa [sum_product, l2_eq, ev2_t] using this
def R2 (n : ℕ) (c a : ℕ → ℝ) : TT →ₗ[ℝ] TT →ₗ[ℝ] ℝ :=
  curry (lift (I2 n c a) ∘ₗ TensorProduct.map (lift pm) (lift pm) ∘ₗ (tensorTensorTensorComm ℝ T T T T).toLinearMap)
theorem R2_t (n c a f g f' g') : R2 n c a (f ⊗ₜ g) (f' ⊗ₜ g') = I2 n c a (pm f f') (pm g g') := by simp [R2]
theorem R2_int (n c a A B) : Integrable fun y : Config 2 => ev2 A y * ev2 B y * rg n c a 0 (y 0 - y 1) :=
  (((ev2_rapid A).mul_slow (ev2_rapid B).slow).mul_slow (Tempered.slow (by fun_prop))).integrable
theorem R2_eq (n c a A B) : R2 n c a A B = ∫ y : Config 2, ev2 A y * ev2 B y * rg n c a 0 (y 0 - y 1) := by
  induction A using TensorProduct.induction_on with
  --> ⊢ ((R2 n c a) 0) B = ∫ (y : Config 2), ev2 0 y * ev2 B y * rg n c a 0 (y 0 - y 1)
  | zero => simp
  --> A A' : T ⊗[ℝ] T;  x : ((R2 n c a) A) B = ∫ (y : Config 2), ev2 A y * ev2 B y * rg n c a 0 (y 0 - y 1)
  --> y : ((R2 n c a) A') B = ∫ (y : Config 2), ev2 A' y * ev2 B y * rg n c a 0 (y 0 - y 1)
  --> ⊢ ((R2 n c a) (A + A')) B = ∫ (y : Config 2), ev2 (A + A') y * ev2 B y * rg n c a 0 (y 0 - y 1)
  | add A A' x y => simp only [map_add, LinearMap.add_apply, Pi.add_apply, add_mul, x, y, integral_add (R2_int n c a A B) (R2_int n c a A' B)]
  | tmul f g =>
  --> f g : T
  --> ⊢ ((R2 n c a) (f ⊗ₜ[ℝ] g)) B = ∫ (y : Config 2), ev2 (f ⊗ₜ[ℝ] g) y * ev2 B y * rg n c a 0 (y 0 - y 1)
  induction B using TensorProduct.induction_on with
  --> ⊢ ((R2 n c a) (f ⊗ₜ[ℝ] g)) 0 = ∫ (y : Config 2), ev2 (f ⊗ₜ[ℝ] g) y * ev2 0 y * rg n c a 0 (y 0 - y 1)
  | zero => simp
  --> B B' : T ⊗[ℝ] T
  --> x : ((R2 n c a) (f ⊗ₜ[ℝ] g)) B = ∫ (y : Config 2), ev2 (f ⊗ₜ[ℝ] g) y * ev2 B y * rg n c a 0 (y 0 - y 1)
  --> y : ((R2 n c a) (f ⊗ₜ[ℝ] g)) B' = ∫ (y : Config 2), ev2 (f ⊗ₜ[ℝ] g) y * ev2 B' y * rg n c a 0 (y 0 - y 1)
  --> ⊢ ((R2 n c a) (f ⊗ₜ[ℝ] g)) (B + B') = ∫ (y : Config 2), ev2 (f ⊗ₜ[ℝ] g) y * ev2 (B + B') y * rg n c a 0 (y 0 - y 1)
  | add B B' x y => simp only [map_add, Pi.add_apply, add_mul, mul_add, x, y, integral_add (R2_int n c a _ B) (R2_int n c a _ B')]
  | tmul f' g' =>
    --> f' g' : T
    --> ⊢ ((R2 n c a) (f ⊗ₜ[ℝ] g)) (f' ⊗ₜ[ℝ] g') = ∫ (y : Config 2), ev2 (f ⊗ₜ[ℝ] g) y * ev2 (f' ⊗ₜ[ℝ] g') y * rg n c a 0 (y 0 - y 1)
    rw [R2_t, I2_eq, integral_integral (int2 n c a (pm f f') (pm g g')), ← Measure.volume_eq_prod, ← (volume_preserving_finTwoArrow Space).integral_comp']
    --> ⊢ ∫ (x : Fin 2 → Space), ((pm f) f').f (MeasurableEquiv.finTwoArrow x).1 * ((pm g) g').f (MeasurableEquiv.finTwoArrow x).2 * rg n c a 0 ((MeasurableEquiv.finTwoArrow x).1 - (MeasurableEquiv.finTwoArrow x).2) = …
    congr 1; ext y; /-> y : Fin 2 → Space  ⊢ ((pm f) f').f (MeasurableEquiv.finTwoArrow y).1 * ((pm g) g').f (MeasurableEquiv.finTwoArrow y).2 * rg n c a 0 ((MeasurableEquiv.finTwoArrow y).1 - (MeasurableEquiv.finTwoArrow y).2) = … -/ simp [ev2_t, mul_mul_mul_comm]
theorem R2_comm (n c a A B) : R2 n c a A B = R2 n c a B A := by simp only [R2_eq, mul_comm (ev2 A _)]
attribute [irreducible] R2
theorem baz (n c a) {ι : Type} (I : Finset ι) (f L : ι → TT) {w : Config 2 → ℝ} (hw : Weight w)
    (h : ∀ y : Config 2, y 0 ≠ y 1 → 0 < rg n c a 0 (y 0 - y 1) ∧ 1 / rg n c a 0 (y 0 - y 1) ≤ w y) :
    2 * ∑ m ∈ I, Ga S (f m) (L m) - ∑ m ∈ I, ∑ k ∈ I, R2 n c a (f m) (f k) * Ga S (L m) (L k) ≤
      ∑ i, ∑ j ∈ Iio i, ((∫ x, w ![x i, x j] * S.ψ x ^ 2) + ∫ x, w ![x j, x i] * S.ψ x ^ 2) := by
  refine le_of_eq_of_le ?_ (lift2 S I L (fun m => (2 : ℝ) • f m - ∑ k ∈ I, R2 n c a (f m) (f k) • L k) hw fun u hu => ?_)
  --> ⊢ … = ∑ m ∈ I, ((Ga S) (L m)) (2 • f m - ∑ k ∈ I, ((R2 n c a) (f m)) (f k) • L k)
  · simp only [map_sub, map_smul, map_sum, smul_eq_mul, sum_sub_distrib, mul_sum, Ga_comm S (f _)]
  --> u : Config 2 → ℝ;  hu : Rapid u
  --> ⊢ ∑ m ∈ I, (l2 u hu) (L m) * (l2 u hu) (2 • f m - ∑ k ∈ I, ((R2 n c a) (f m)) (f k) • L k) ≤ ∫ (y : Config 2), w y * u y ^ 2
  obtain ⟨F, hF⟩ : ∃ F, F = ∑ m ∈ I, l2 u hu (L m) • f m := ⟨_, rfl⟩
  refine le_of_eq_of_le (b := 2 * l2 u hu F - R2 n c a F F) ?_ ?_
  --> ⊢ … = 2 * (l2 u hu) F - ((R2 n c a) F) F
  · rw [hF, LinearMap.map_sum₂]
    --> ⊢ … = 2 * (l2 u hu) (∑ m ∈ I, (l2 u hu) (L m) • f m) - ∑ i ∈ I, ((R2 n c a) ((l2 u hu) (L i) • f i)) (∑ m ∈ I, (l2 u hu) (L m) • f m)
    simp only [map_sub, map_smul, map_sum, smul_eq_mul, mul_sub, sum_sub_distrib, mul_sum, LinearMap.smul_apply]
    --> ⊢ ∑ x ∈ I, (l2 u hu) (L x) * (2 * (l2 u hu) (f x)) - ∑ x ∈ I, ∑ i ∈ I, (l2 u hu) (L x) * (((R2 n c a) (f x)) (f i) * (l2 u hu) (L i)) = ∑ i ∈ I, 2 * ((l2 u hu) (L i) * (l2 u hu) (f i)) - ∑ x ∈ I, ∑ x_1 ∈ I, (l2 u hu) (L x_1) * ((l2 u hu) (L x) * ((R2 n c a) (f x)) (f x_1))
    exact congrArg₂ _ (sum_congr rfl fun _ _ => by ring) (sum_congr rfl fun _ _ => sum_congr rfl fun _ _ => by ring)
  --> ⊢ 2 * (l2 u hu) F - ((R2 n c a) F) F ≤ ∫ (y : Config 2), w y * u y ^ 2
  have i1 := ((ev2_rapid F).mul_slow hu.slow).integrable.const_mul 2
  --> i1 : Integrable (fun x => 2 * (ev2 F x * u x)) volume
  rw [l2_eq, R2_eq, ← integral_const_mul, ← integral_sub' i1 (R2_int n c a F F)]
  --> ⊢ ∫ (a_1 : Config 2), ((fun x => 2 * (ev2 F x * u x)) - fun y => ev2 F y * ev2 F y * rg n c a 0 (y 0 - y 1)) a_1 ≤ ∫ (y : Config 2), w y * u y ^ 2
  refine integral_mono_ae (i1.sub (R2_int n c a F F)) (hw.mul_rapid (hu.pow 2)).integrable ?_
  --> ⊢ … ≤ᵐ[volume] fun y => w y * u y ^ 2
  filter_upwards [ae_distinct] with y hy
  --> y : Config 2;  hy : ∀ (i j : Fin 2), i ≠ j → y i ≠ y j
  --> ⊢ ((fun x => 2 * (ev2 F x * u x)) - fun y => ev2 F y * ev2 F y * rg n c a 0 (y 0 - y 1)) y ≤ w y * u y ^ 2
  obtain ⟨p, q⟩ := h y (hy 0 1 (by decide))
  --> p : 0 < rg n c a 0 (y 0 - y 1);  q : 1 / rg n c a 0 (y 0 - y 1) ≤ w y
  simp only [Pi.sub_apply]
  --> ⊢ 2 * (ev2 F y * u y) - ev2 F y * ev2 F y * rg n c a 0 (y 0 - y 1) ≤ w y * u y ^ 2
  grw [← q]
  --> ⊢ 2 * (ev2 F y * u y) - ev2 F y * ev2 F y * rg n c a 0 (y 0 - y 1) ≤ 1 / rg n c a 0 (y 0 - y 1) * u y ^ 2
  generalize rg n c a 0 (y 0 - y 1) = R at p
  --> R : ℝ;  p : 0 < R  ⊢ 2 * (ev2 F y * u y) - ev2 F y * ev2 F y * R ≤ 1 / R * u y ^ 2
  exact sub_nonneg.1 (le_of_le_of_eq (show 0 ≤ (u y - R * ev2 F y) ^ 2 / R by positivity) (by field_simp; /-> ⊢ (u y - R * ev2 F y) ^ 2 = u y ^ 2 - R * ev2 F y * (u y * 2 - R * ev2 F y) -/ ring))
end W
end
end

-- Module Wi
def Wi.Facts : Prop :=
  (((0 : ℕ) < (Numerics.«Wn»)) ∧ (∀ «p» : ℕ, «p» < (Numerics.«Anp») → (∀ «t» : ℕ, «t» < ((Numerics.«Apw» «p» (0 : ℕ)) + (1 : ℕ)) → (∀ «u» : ℕ, «u» < ((Numerics.«Apw» «p» (1 : ℕ)) + (1 : ℕ)) → (∀ «v» : ℕ, «v» < ((Numerics.«Apw» «p» (2 : ℕ)) + (1 : ℕ)) → (((Numerics.«Whs» (Numerics.«Wid» «p» «t» «u» «v»)) = (Numerics.«Ash» «p»)) ∧ (((Numerics.«Wht» (Numerics.«Wid» «p» «t» «u» «v») (0 : ℕ)) = «t») ∧ (((Numerics.«Wht» (Numerics.«Wid» «p» «t» «u» «v») (1 : ℕ)) = «u») ∧ ((Numerics.«Wht» (Numerics.«Wid» «p» «t» «u» «v») (2 : ℕ)) = «v»))))))))) ∧
  True
section
set_option maxHeartbeats 200000
noncomputable section
namespace W
open QM Finset Numerics
open TensorProduct
def om (p : ℕ) : T := sg (Wa p) (Wx p)
theorem Wa_pos (p) : 0 < Wa p := Real.exp_pos _
def RR : TT →ₗ[ℝ] TT →ₗ[ℝ] ℝ := R2 Akn Akc Aka
theorem RR_t (f g f' g') : RR (f ⊗ₜ g) (f' ⊗ₜ g') = RI (pm f f') (pm g g') := R2_t _ _ _ _ _ _ _
theorem RR_comm (A B) : RR A B = RR B A := R2_comm _ _ _ _ _
theorem RR_sw (f g f' g') : RR (f ⊗ₜ g) (f' ⊗ₜ g') = RR (g ⊗ₜ f) (g' ⊗ₜ f') := by rw [RR_t, RR_t]; /-> ⊢ (RI ((pm f) f')) ((pm g) g') = (RI ((pm g) g')) ((pm f) f') -/ exact I2_comm _ _ _ _ _
def oo (f j : ℕ) : TT := om (WP f j) ⊗ₜ om (WP (f + 1) j)
theorem WJ1_eq (F : Wi.Facts) (j) {p q} (hp : p < Anp) (hq : q < Anp) : WJ1 j q p = RR (oo 0 j) (Ab p ⊗ₜ Ab q) := by
  rw [oo, RR_t]
  --> ⊢ WJ1 j q p = (RI ((pm (om (WP 0 j))) (Ab p))) ((pm (om (WP (0 + 1) j))) (Ab q))
  refine Eq.trans ?_ (pm_gt (RI.flip _) (Wa_pos _) (Apos _) _ _ _ _).symm
  simp only [zero_add]
  refine sc fun t ht => congrArg _ (sc fun u hu => congrArg _ (sc fun v hv => congrArg _ ?_))
  --> t : ℕ;  ht : t < Apw p 0 + 1;  u : ℕ;  hu : u < Apw p 1 + 1;  v : ℕ;  hv : v < Apw p 2 + 1
  --> ⊢ ∑ u0 ∈ range (Apw q 0 + 1), WE (WP 1 j) (Ash q) 0 (Apw q 0) u0 * ∑ u1 ∈ range (Apw q 1 + 1), WE (WP 1 j) (Ash q) 1 (Apw q 1) u1 * ∑ u2 ∈ range (Apw q 2 + 1), WE (WP 1 j) (Ash q) 2 (Apw q 2) u2 * WH j (Wid p t u v) (Wid q u0 u1 u2) = (RI.flip ((pm (om (WP 1 j))) (Ab q))) (hg (Wa (WP 0 j) + Aex (Ash p)) (fun k => (Wa (WP 0 j) * Wx (WP 0 j) k + Aex (Ash p) * Ace (Ash p) k) / (Wa (WP 0 j) + Aex (Ash p))) t u v)
  refine Eq.trans ?_ (pm_gt (RI _) (Wa_pos _) (Apos _) _ _ _ _).symm
  simp only [zero_add]
  refine sc fun t' ht' => congrArg _ (sc fun u' hu' => congrArg _ (sc fun v' hv' => congrArg _ ?_))
  --> t' : ℕ;  ht' : t' < Apw q 0 + 1;  u' : ℕ;  hu' : u' < Apw q 1 + 1;  v' : ℕ;  hv' : v' < Apw q 2 + 1
  --> ⊢ WH j (Wid p t u v) (Wid q t' u' v') = (RI …) (hg (Wa (WP 1 j) + Aex (Ash q)) (fun k => (Wa (WP 1 j) * Wx (WP 1 j) k + Aex (Ash q) * Ace (Ash q) k) / (Wa (WP 1 j) + Aex (Ash q))) t' u' v')
  obtain ⟨a, b, c, d⟩ := F.1.2 p hp t ht u hu v hv
  --> a : Whs (Wid p t u v) = Ash p;  b : Wht (Wid p t u v) 0 = t;  c : Wht (Wid p t u v) 1 = u
  --> d : Wht (Wid p t u v) 2 = v
  obtain ⟨a', b', c', d'⟩ := F.1.2 q hq t' ht' u' hu' v' hv'
  --> a' : Whs (Wid q t' u' v') = Ash q;  b' : Wht (Wid q t' u' v') 0 = t'
  --> c' : Wht (Wid q t' u' v') 1 = u';  d' : Wht (Wid q t' u' v') 2 = v'
  rw [RI, I2_hg _ _ _ (add_pos (Wa_pos _) (Apos _)) (add_pos (Wa_pos _) (Apos _)), WH, a, b, c, d, a', b', c', d']
  simp only [WF, WF1, memo]; rfl
theorem WJ6_eq (K : AOK) (F : Wi.Facts) (a b i k) : WJ6 a b i k = RR (lc WN (Wcd i k) (oo 0)) (Aφ a ⊗ₜ Aφ b) :=
  lcr (L := curry (RR _) _) fun b hb => lcl (B := curry (RR _)) fun a ha => lcl (B := RR) (v := Aχ a ⊗ₜ Aχ b) fun j _ =>
    lcr (L := curry (RR _) _) fun y hy => lcl (B := curry (RR _)) fun z hz => WJ1_eq F j (K.2.2.1 a ha z hz) (K.2.2.1 b hb y hy)
theorem Wss_eq (p q r s) : Wss p q r s = RR (om p ⊗ₜ om q) (om r ⊗ₜ om s) := by
  have e (L : T →ₗ[ℝ] ℝ) (p q) : L (pm (om p) (om q)) = Wse p q * L (hg (Wa p + Wa q) (Wsc p q) 0 0 0) := by
    refine (pm_gt L (Wa_pos _) (Wa_pos _) _ _ _ _).trans ?_
    --> ⊢ ∑ t ∈ range (0 + 0 + 1), qm_product (Wa p) (Wx p 0) 0 (Wa q) (Wx q 0) 0 t * ∑ u ∈ range (0 + 0 + 1), qm_product (Wa p) (Wx p 1) 0 (Wa q) (Wx q 1) 0 u * ∑ v ∈ range (0 + 0 + 1), qm_product (Wa p) (Wx p 2) 0 (Wa q) (Wx q 2) 0 v * L (hg (Wa p + Wa q) (fun k => (Wa p * Wx p k + Wa q * Wx q k) / (Wa p + Wa q)) t u v) = …
    unfold Wsc; /-> ⊢ … = Wse p q * L (hg (Wa p + Wa q) (fun k => (Wa p * Wx p k + Wa q * Wx q k) / (Wa p + Wa q)) 0 0 0) -/ simp [Wse, prod_range_succ, mul_assoc]
  rw [RR_t, ← LinearMap.flip_apply, e, LinearMap.flip_apply, e, RI, I2_hg _ _ _ (add_pos (Wa_pos _) (Wa_pos _)) (add_pos (Wa_pos _) (Wa_pos _))]
  simp [Wss, Wrf, rad, hcx]
theorem WP2 (j) : WP (1 + 1) j = WP 0 j := rfl
theorem WR_eq {f} (hf : f < 2) (j l) : WR f (max j l) (min j l) = RR (oo 0 j) (oo f l) := by
  rw [WR, if_pos min_le_max, Wss_eq]
  --> ⊢ (RR (om (WP 0 (max j l)) ⊗ₜ[ℝ] om (WP 1 (max j l)))) (om (WP f (min j l)) ⊗ₜ[ℝ] om (WP (f + 1) (min j l))) = (RR (oo 0 j)) (oo f l)
  rcases le_total l j with h | h
  --> h : l ≤ j
  · rw [max_eq_left h, min_eq_right h]; /-> ⊢ (RR (om (WP 0 j) ⊗ₜ[ℝ] om (WP 1 j))) (om (WP f l) ⊗ₜ[ℝ] om (WP (f + 1) l)) = (RR (oo 0 j)) (oo f l) -/ rfl
  --> h : j ≤ l
  rw [max_eq_right h, min_eq_left h, RR_comm]
  --> ⊢ (RR (om (WP f j) ⊗ₜ[ℝ] om (WP (f + 1) j))) (om (WP 0 l) ⊗ₜ[ℝ] om (WP 1 l)) = (RR (oo 0 j)) (oo f l)
  interval_cases f
  --> hf : 0 < 2
  --> ⊢ (RR (om (WP 0 j) ⊗ₜ[ℝ] om (WP (0 + 1) j))) (om (WP 0 l) ⊗ₜ[ℝ] om (WP 1 l)) = (RR (oo 0 j)) (oo 0 l)
  · rfl
  --> hf : 1 < 2
  --> ⊢ (RR (om (WP 1 j) ⊗ₜ[ℝ] om (WP (1 + 1) j))) (om (WP 0 l) ⊗ₜ[ℝ] om (WP 1 l)) = (RR (oo 0 j)) (oo 1 l)
  · rw [RR_sw]; /-> ⊢ (RR (om (WP (1 + 1) j) ⊗ₜ[ℝ] om (WP 1 j))) (om (WP 1 l) ⊗ₜ[ℝ] om (WP 0 l)) = (RR (oo 0 j)) (oo 1 l) -/ rfl
end W
end
end

-- Module Sos
section
noncomputable section
namespace W
open QM Finset Numerics TensorProduct
def s2 (n : ℕ) (f : ℕ → ℕ → ℝ) : ℝ := ∑ p ∈ range n, ∑ q ∈ range n, f p q
def s4 (n : ℕ) (f : ℕ → ℕ → ℕ → ℕ → ℝ) : ℝ := ∑ p ∈ range n, ∑ q ∈ range n, ∑ r ∈ range n, ∑ s ∈ range n, f p q r s
theorem s4c {n f g} (h : ∀ p < n, ∀ q < n, ∀ r < n, ∀ s < n, f p q r s = g p q r s) : s4 n f = s4 n g :=
  sc fun p a => sc fun q b => sc fun r c => sc fun s d => h p a q b r c s d
theorem s4_12 (n f) : s4 n f = s4 n fun p q r s => f q p r s := sum_comm
theorem s4_23 (n f) : s4 n f = s4 n fun p q r s => f p r q s := sc fun _ _ => sum_comm
theorem s4_34 (n f) : s4 n f = s4 n fun p q r s => f p q s r := sc fun _ _ => sc fun _ _ => sum_comm
theorem s4_add (n) (f g : ℕ → ℕ → ℕ → ℕ → ℝ) : (s4 n fun p q r s => f p q r s + g p q r s) = s4 n f + s4 n g := by simp only [s4, sum_add_distrib]
theorem kron_fin {n} (a b : Fin n) : kron a b = if a = b then 1 else 0 := by simp [kron, Fin.val_inj]
macro "kcol" : tactic => `(tactic| simp only [s4, s2, sum_range, kron_fin, ite_mul, mul_ite, one_mul, mul_one, zero_mul, mul_zero, sum_ite_irrel, sum_const_zero, sum_ite_eq, sum_ite_eq', mem_univ, if_true])
variable (S : St) (φ : ℕ → T)
def S4 (n : ℕ) (A : ℕ → ℕ → ℕ → ℕ → ℝ) : ℝ := s4 n fun p q r s => A p q r s * Ga S (φ p ⊗ₜ φ q) (φ r ⊗ₜ φ s)
def S2 (n : ℕ) (A : ℕ → ℕ → ℝ) : ℝ := s2 n fun p q => A p q * ga S (φ p) (φ q)
def ON (n : ℕ) : Prop := ∀ a < n, ∀ b < n, ip (φ a) (φ b) = kron a b
variable {φ} {n : ℕ}
theorem G0_sum (o : ON φ n) (A : ℕ → ℕ → ℕ → ℕ → ℝ) : (s4 n fun p q r s => A p q r s * fi (Ev S (φ p) (φ q)) (Ev S (φ r) (φ s))) =
    S4 S φ n (fun p s q r => A p q r s) + S2 S φ n fun p r => ∑ q ∈ range n, A p q r q := by
  rw [s4c (g := fun p q r s => A p q r s * Ga S (φ p ⊗ₜ φ s) (φ q ⊗ₜ φ r) + kron q s * (A p q r s * ga S (φ p) (φ r))) fun p _ q a r _ s b => by rw [G0_eq, o q a s b]; ring, s4_add]
  --> ⊢ ((s4 n fun p q r s => A p q r s * ((Ga S) (φ p ⊗ₜ[ℝ] φ s)) (φ q ⊗ₜ[ℝ] φ r)) + s4 n fun p q r s => kron q s * (A p q r s * ((ga S) (φ p)) (φ r))) = …
  congr 1
  --> ⊢ (s4 n fun p q r s => A p q r s * ((Ga S) (φ p ⊗ₜ[ℝ] φ s)) (φ q ⊗ₜ[ℝ] φ r)) = S4 S φ n fun p s q r => A p q r s
  · rw [s4_34, s4_23]; /-> ⊢ (s4 n fun p q r s => A p r s q * ((Ga S) (φ p ⊗ₜ[ℝ] φ q)) (φ r ⊗ₜ[ℝ] φ s)) = S4 S φ n fun p s q r => A p q r s -/ rfl
  --> ⊢ (s4 n fun p q r s => kron q s * (A p q r s * ((ga S) (φ p)) (φ r))) = S2 S φ n fun p r => ∑ q ∈ range n, A p q r q
  · rw [s4_23]; simp only [S2, sum_mul]; /-> ⊢ (s4 n fun p q r s => kron r s * (A p r q s * ((ga S) (φ p)) (φ q))) = s2 n fun p q => ∑ i ∈ range n, A p i q i * ((ga S) (φ p)) (φ q) -/ kcol
theorem Gx_sum (o : ON φ n) (A : ℕ → ℕ → ℕ → ℕ → ℝ) : (s4 n fun p q r s => A p q r s * Gx S (φ p) (φ q) (φ r) (φ s)) =
    -S4 S φ n (fun p s r q => A p q r s) + 2 * S2 S φ n fun p r => ∑ q ∈ range n, A p q r q := by
  rw [s4c (g := fun p q r s => -(A p q r s * Ga S (φ p ⊗ₜ φ s) (φ r ⊗ₜ φ q)) + kron q s * (2 * (A p q r s * ga S (φ p) (φ r)))) fun p _ q a r _ s b => by rw [Gx_eq, o q a s b]; ring, s4_add]
  --> ⊢ ((s4 n fun p q r s => -(A p q r s * ((Ga S) (φ p ⊗ₜ[ℝ] φ s)) (φ r ⊗ₜ[ℝ] φ q))) + s4 n fun p q r s => kron q s * (2 * (A p q r s * ((ga S) (φ p)) (φ r)))) = …
  congr 1
  --> ⊢ … = -S4 S φ n fun p s r q => A p q r s
  · rw [s4_34, s4_23, s4_34]; /-> ⊢ (s4 n fun p q r s => -(A p s r q * ((Ga S) (φ p ⊗ₜ[ℝ] φ q)) (φ r ⊗ₜ[ℝ] φ s))) = -S4 S φ n fun p s r q => A p q r s -/ simp only [S4, s4, sum_neg_distrib]
  --> ⊢ (s4 n fun p q r s => kron q s * (2 * (A p q r s * ((ga S) (φ p)) (φ r)))) = 2 * S2 S φ n fun p r => ∑ q ∈ range n, A p q r q
  · rw [s4_23]; simp only [S2, s2, sum_mul, mul_sum]; /-> ⊢ (s4 n fun p q r s => kron r s * (2 * (A p r q s * ((ga S) (φ p)) (φ q)))) = ∑ x ∈ range n, ∑ x_1 ∈ range n, ∑ i ∈ range n, 2 * (A x i x_1 i * ((ga S) (φ x)) (φ x_1)) -/ kcol
theorem gram_nn {m Y} (h : psd m Y) (u : ℕ → Fock) : 0 ≤ ∑ i ∈ range m, ∑ j ∈ range m, Y i j * fi (u i) (u j) := by
  simpa only [fi_eq] using Fock.sum_inner_nonneg h u
theorem flat (n) (f : ℕ → ℕ → ℕ → ℕ → ℝ) : ∑ i ∈ range (n * n), ∑ j ∈ range (n * n), f (i / n) (i % n) (j / n) (j % n) = s4 n f := by
  rw [s4, ← sum_range_div_mod n n]; exact sc fun i _ => sum_range_div_mod n n (f _ _)
def psd4 (n : ℕ) (Y : ℕ → ℕ → ℕ → ℕ → ℝ) : Prop := psd (n * n) fun i j => Y (i / n) (i % n) (j / n) (j % n)
theorem gram4 {Y} (h : psd4 n Y) (u : ℕ → ℕ → Fock) : 0 ≤ s4 n fun p q r s => Y p q r s * fi (u p q) (u r s) := by
  rw [← flat]; /-> ⊢ 0 ≤ ∑ i ∈ range (n * n), ∑ j ∈ range (n * n), Y (i / n) (i % n) (j / n) (j % n) * (fi (u (i / n) (i % n))) (u (j / n) (j % n)) -/ exact gram_nn h fun i => u (i / n) (i % n)
theorem P_nn {Y : ℕ → ℕ → ℕ → ℕ → ℝ} (h : psd4 n fun p q r s => Y p q r s + Y q p s r) : 0 ≤ S4 S φ n Y := by
  have k (s t) := gram4 h fun p q => an t (φ q) (an s (φ p) S.Ψ)
  --> k : ∀ (s t : ℕ), 0 ≤ s4 n fun p q r s_1 => (Y p q r s_1 + Y q p s_1 r) * (fi (((an t) (φ q)) (((an s) (φ p)) S.Ψ))) (((an t) (φ s_1)) (((an s) (φ r)) S.Ψ))
  have a : 0 ≤ S4 S φ n fun p q r s => Y p q r s + Y q p s r := by
    simp only [S4, Ga_eq, sum2, mul_add, s4_add]; exact add_nonneg (add_nonneg (k 0 0) (k 0 1)) (add_nonneg (k 1 0) (k 1 1))
  have b : (S4 S φ n fun p q r s => Y q p s r) = S4 S φ n Y := by
    rw [S4, s4_12, s4_34]; /-> ⊢ (s4 n fun p q r s => Y p q r s * ((Ga S) (φ q ⊗ₜ[ℝ] φ p)) (φ s ⊗ₜ[ℝ] φ r)) = S4 S φ n Y -/ exact s4c fun _ _ _ _ _ _ _ _ => by rw [Ga_sw]
  simp only [S4, add_mul, s4_add] at a b ⊢; /-> b : (s4 n fun p q r s => Y q p s r * ((Ga S) (φ p ⊗ₜ[ℝ] φ q)) (φ r ⊗ₜ[ℝ] φ s)) = s4 n fun p q r s => Y p q r s * ((Ga S) (φ p ⊗ₜ[ℝ] φ q)) (φ r ⊗ₜ[ℝ] φ s);  a : 0 ≤ (s4 n fun p q r s => Y p q r s * ((Ga S) (φ p ⊗ₜ[ℝ] φ q)) (φ r ⊗ₜ[ℝ] φ s)) + s4 n fun p q r s => Y q p s r * ((Ga S) (φ p ⊗ₜ[ℝ] φ q)) (φ r ⊗ₜ[ℝ] φ s)  ⊢ 0 ≤ s4 n fun p q r s => Y p q r s * ((Ga S) (φ p ⊗ₜ[ℝ] φ q)) (φ r ⊗ₜ[ℝ] φ s) -/ linarith only [a, b]
theorem T_nn (o : ON φ n) {Y} (h : psd4 n Y) : 0 ≤ -2 * S4 S φ n (fun p s r q => Y p q r s) - S4 S φ n (fun p s q r => Y p q r s) + 3 * S2 S φ n fun p r => ∑ q ∈ range n, Y p q r q := by
  have k (s t) := gram4 h fun p q => cr t (φ q) (an s (φ p) S.Ψ)
  --> k : ∀ (s t : ℕ), 0 ≤ s4 n fun p q r s_1 => Y p q r s_1 * (fi (((cr t) (φ q)) (((an s) (φ p)) S.Ψ))) (((cr t) (φ s_1)) (((an s) (φ r)) S.Ψ))
  have z := gram4 h fun p q => cr 0 (φ q) (an 0 (φ p) S.Ψ) - cr 1 (φ q) (an 1 (φ p) S.Ψ)
  --> z : 0 ≤ s4 n fun p q r s => Y p q r s * (fi (((cr 0) (φ q)) (((an 0) (φ p)) S.Ψ) - ((cr 1) (φ q)) (((an 1) (φ p)) S.Ψ))) (((cr 0) (φ s)) (((an 0) (φ r)) S.Ψ) - ((cr 1) (φ s)) (((an 1) (φ r)) S.Ψ))
  have a := G0_sum S o Y; have b := Gx_sum S o Y
  --> a : (s4 n fun p q r s => Y p q r s * (fi (Ev S (φ p) (φ q))) (Ev S (φ r) (φ s))) = (S4 S φ n fun p s q r => Y p q r s) + S2 S φ n fun p r => ∑ q ∈ range n, Y p q r q
  --> b : (s4 n fun p q r s => Y p q r s * Gx S (φ p) (φ q) (φ r) (φ s)) = (-S4 S φ n fun p s r q => Y p q r s) + 2 * S2 S φ n fun p r => ∑ q ∈ range n, Y p q r q
  simp only [Ev, Gx, sum2, map_add, map_sub, LinearMap.add_apply, LinearMap.sub_apply, mul_add, mul_sub, s4, sum_add_distrib, sum_sub_distrib] at a b z k
  --> k : ∀ (s t : ℕ), 0 ≤ ∑ x ∈ range n, ∑ x_1 ∈ range n, ∑ x_2 ∈ range n, ∑ x_3 ∈ range n, Y x x_1 x_2 x_3 * (fi (((cr t) (φ x_1)) (((an s) (φ x)) S.Ψ))) (((cr t) (φ x_3)) (((an s) (φ x_2)) S.Ψ))
  linarith only [a, b, z, k 0 1, k 1 0]
theorem S_nn (o : ON φ n) {Y : ℕ → ℕ → ℕ → ℕ → ℝ} {y : ℕ → ℕ → ℝ} {c : ℝ}
    (h : psd (n * n + 1) fun i j => if i < n * n then (if j < n * n then Y (i / n) (i % n) (j / n) (j % n) else y (i / n) (i % n)) else if j < n * n then 0 else c) :
    0 ≤ S4 S φ n (fun p s q r => Y p q r s) + (S2 S φ n fun p r => ∑ q ∈ range n, Y p q r q) + S2 S φ n y + c := by
  refine (gram_nn h fun i => if i < n * n then Ev S (φ (i / n)) (φ (i % n)) else S.Ψ).trans_eq ?_
  --> ⊢ ∑ i ∈ range (n * n + 1), ∑ j ∈ range (n * n + 1), (if i < n * n then if j < n * n then Y (i / n) (i % n) (j / n) (j % n) else y (i / n) (i % n) else if j < n * n then 0 else c) * (fi (if i < n * n then Ev S (φ (i / n)) (φ (i % n)) else S.Ψ)) (if j < n * n then Ev S (φ (j / n)) (φ (j % n)) else S.Ψ) = …
  rw [← G0_sum S o, ← flat, S2, s2, ← sum_range_div_mod n n, sum_range_succ]
  simp only [sum_range_succ, sum_add_distrib]
  simp only [sum_range, Fin.is_lt, if_true, lt_irrefl, if_false, zero_mul, sum_const_zero, zero_add, fi_one, mul_one, G1_eq]
theorem H_nn (o : ON φ n) {Y} (h : psd n Y) : 0 ≤ 2 * ∑ p ∈ range n, Y p p - S2 S φ n Y := by
  refine (add_nonneg (gram_nn h fun p => cr 0 (φ p) S.Ψ) (gram_nn h fun p => cr 1 (φ p) S.Ψ)).trans_eq ?_
  --> ⊢ ∑ i ∈ range n, ∑ j ∈ range n, Y i j * (fi (((cr 0) (φ i)) S.Ψ)) (((cr 0) (φ j)) S.Ψ) + ∑ i ∈ range n, ∑ j ∈ range n, Y i j * (fi (((cr 1) (φ i)) S.Ψ)) (((cr 1) (φ j)) S.Ψ) = …
  have e := H_eq S; simp only [sum2] at e
  --> e : ∀ (f g : T), (fi (((cr 0) f) S.Ψ)) (((cr 0) g) S.Ψ) + (fi (((cr 1) f) S.Ψ)) (((cr 1) g) S.Ψ) = 2 * (ip f) g - ((ga S) f) g
  simp only [← sum_add_distrib, ← mul_add, e, S2, s2, mul_sum, ← sum_sub_distrib]
  --> ⊢ ∑ x ∈ range n, ∑ x_1 ∈ range n, Y x x_1 * (2 * (ip (φ x)) (φ x_1) - ((ga S) (φ x)) (φ x_1)) = ∑ x ∈ range n, (2 * Y x x - ∑ x_1 ∈ range n, Y x x_1 * ((ga S) (φ x)) (φ x_1))
  refine sc fun p a => ?_
  --> p : ℕ;  a : p < n
  --> ⊢ ∑ x ∈ range n, Y p x * (2 * (ip (φ p)) (φ x) - ((ga S) (φ p)) (φ x)) = 2 * Y p p - ∑ x ∈ range n, Y p x * ((ga S) (φ p)) (φ x)
  rw [sc fun q b => by rw [o p a q b]]; /-> ⊢ ∑ i ∈ range n, Y p i * (2 * kron p i - ((ga S) (φ p)) (φ i)) = … -/ simp [mul_sub, kron, a, mul_comm]
theorem Q_nn (o : ON φ n) {Y} (h : psd4 n Y) : 0 ≤ S4 S φ n Y + (S2 S φ n fun a b => ∑ p ∈ range n, (Y p b a p + Y b p p a - 2 * Y p b p a - 2 * Y b p a p)) + s2 n fun p q => 4 * Y p q p q - 2 * Y p q q p := by
  have k (s t) := gram4 h fun p q => cr s (φ p) (cr t (φ q) S.Ψ)
  --> k : ∀ (s t : ℕ), 0 ≤ s4 n fun p q r s_1 => Y p q r s_1 * (fi (((cr s) (φ p)) (((cr t) (φ q)) S.Ψ))) (((cr s) (φ r)) (((cr t) (φ s_1)) S.Ψ))
  refine (add_nonneg (add_nonneg (k 0 0) (k 0 1)) (add_nonneg (k 1 0) (k 1 1))).trans_eq ?_
  have e := Q_eq S; simp only [sum2] at e
  simp only [← s4_add, ← mul_add, e]
  --> ⊢ (s4 n fun p q r s => Y p q r s * (4 * (ip (φ p)) (φ r) * (ip (φ q)) (φ s) - 2 * (ip (φ p)) (φ s) * (ip (φ q)) (φ r) - 2 * (ip (φ p)) (φ r) * ((ga S) (φ s)) (φ q) - 2 * (ip (φ q)) (φ s) * ((ga S) (φ r)) (φ p) + (ip (φ p)) (φ s) * ((ga S) (φ r)) (φ q) + (ip (φ q)) (φ r) * ((ga S) (φ s)) (φ p) + ((Ga S) (φ p ⊗ₜ[ℝ] φ q)) (φ r ⊗ₜ[ℝ] φ s))) = …
  rw [s4c (g := fun p q r s => Y p q r s * Ga S (φ p ⊗ₜ φ q) (φ r ⊗ₜ φ s) + (kron p s * (Y p q r s * ga S (φ r) (φ q)) + kron q r * (Y p q r s * ga S (φ s) (φ p)) +
      kron p r * (-(2 * Y p q r s) * ga S (φ s) (φ q)) + kron q s * (-(2 * Y p q r s) * ga S (φ r) (φ p))) + (kron p r * (kron q s * (4 * Y p q r s)) + kron q r * (kron p s * -(2 * Y p q r s))))
    fun p a q b r c s d => by rw [o p a r c, o p a s d, o q b r c, o q b s d]; /-> p : ℕ;  a : p < n;  q : ℕ;  b : q < n;  r : ℕ;  c : r < n;  s : ℕ;  d : s < n  ⊢ (long) -/ ring]
  --> ⊢ (s4 n fun p q r s => Y p q r s * … + (kron p s * (Y p q r s * ((ga S) (φ r)) (φ q)) + kron q r * (Y p q r s * ((ga S) (φ s)) (φ p)) + kron p r * (-(2 * Y p q r s) * ((ga S) (φ s)) (φ q)) + kron q s * (-(2 * Y p q r s) * ((ga S) (φ r)) (φ p))) + (kron p r * (kron q s * (4 * Y p q r s)) + kron q r * (kron p s * -(2 * Y p q r s)))) = …
  simp only [s4_add]
  --> ⊢ (s4 n fun p q r s => …) + ((((s4 n fun p q r s => …) + s4 n fun p q r s => …) + s4 n fun p q r s => …) + s4 n fun p q r s => …) + ((s4 n fun p q r s => …) + s4 n fun p q r s => …) = …
  refine congrArg₂ _ (congrArg₂ _ rfl ?_) ?_
  --> ⊢ ((((s4 n fun p q r s => kron p s * (Y p q r s * ((ga S) (φ r)) (φ q))) + s4 n fun p q r s => kron q r * (Y p q r s * ((ga S) (φ s)) (φ p))) + s4 n fun p q r s => kron p r * (-(2 * Y p q r s) * ((ga S) (φ s)) (φ q))) + s4 n fun p q r s => kron q s * (-(2 * Y p q r s) * ((ga S) (φ r)) (φ p))) = S2 S φ n fun a b => ∑ p ∈ range n, (Y p b a p + Y b p p a - 2 * Y p b p a - 2 * Y b p a p)
  · simp only [S2, s2, sum_mul, sub_eq_add_neg, add_mul, sum_add_distrib]
    --> ⊢ … = ∑ x ∈ range n, ∑ x_1 ∈ range n, ∑ i ∈ range n, Y i x_1 x i * ((ga S) (φ x)) (φ x_1) + ∑ x ∈ range n, ∑ x_1 ∈ range n, ∑ i ∈ range n, Y x_1 i i x * ((ga S) (φ x)) (φ x_1) + ∑ x ∈ range n, ∑ x_1 ∈ range n, ∑ i ∈ range n, -(2 * Y i x_1 i x) * ((ga S) (φ x)) (φ x_1) + ∑ x ∈ range n, ∑ x_1 ∈ range n, ∑ i ∈ range n, -(2 * Y x_1 i x i) * ((ga S) (φ x)) (φ x_1)
    refine congrArg₂ _ (congrArg₂ _ (congrArg₂ _ ?_ ?_) ?_) ?_
    --> ⊢ (s4 n fun p q r s => kron p s * (Y p q r s * ((ga S) (φ r)) (φ q))) = ∑ x ∈ range n, ∑ x_1 ∈ range n, ∑ i ∈ range n, Y i x_1 x i * ((ga S) (φ x)) (φ x_1)
    · rw [s4_12, s4_23, s4_12]; /-> ⊢ (s4 n fun p q r s => kron r s * (Y r q p s * ((ga S) (φ p)) (φ q))) = … -/ kcol
    --> ⊢ (s4 n fun p q r s => kron q r * (Y p q r s * ((ga S) (φ s)) (φ p))) = ∑ x ∈ range n, ∑ x_1 ∈ range n, ∑ i ∈ range n, Y x_1 i i x * ((ga S) (φ x)) (φ x_1)
    · rw [s4_34, s4_23, s4_12]; /-> ⊢ (s4 n fun p q r s => kron r s * (Y q r s p * ((ga S) (φ p)) (φ q))) = … -/ kcol
    --> ⊢ (s4 n fun p q r s => kron p r * (-(2 * Y p q r s) * ((ga S) (φ s)) (φ q))) = ∑ x ∈ range n, ∑ x_1 ∈ range n, ∑ i ∈ range n, -(2 * Y i x_1 i x) * ((ga S) (φ x)) (φ x_1)
    · rw [s4_12, s4_34, s4_23, s4_12]; /-> ⊢ (s4 n fun p q r s => kron r s * (-(2 * Y r q s p) * ((ga S) (φ p)) (φ q))) = … -/ kcol
    --> ⊢ (s4 n fun p q r s => kron q s * (-(2 * Y p q r s) * ((ga S) (φ r)) (φ p))) = ∑ x ∈ range n, ∑ x_1 ∈ range n, ∑ i ∈ range n, -(2 * Y x_1 i x i) * ((ga S) (φ x)) (φ x_1)
    · rw [s4_23, s4_12]; /-> ⊢ (s4 n fun p q r s => kron r s * (-(2 * Y q r p s) * ((ga S) (φ p)) (φ q))) = … -/ kcol
  --> ⊢ ((s4 n fun p q r s => kron p r * (kron q s * (4 * Y p q r s))) + s4 n fun p q r s => kron q r * (kron p s * -(2 * Y p q r s))) = s2 n fun p q => 4 * Y p q p q - 2 * Y p q q p
  · simp only [s2, sub_eq_add_neg, sum_add_distrib]; /-> ⊢ … = ∑ x ∈ range n, ∑ x_1 ∈ range n, 4 * Y x x_1 x x_1 + ∑ x ∈ range n, ∑ x_1 ∈ range n, -(2 * Y x x_1 x_1 x) -/ kcol

theorem young {M : Type*} [AddCommGroup M] [Module ℝ M] (B : M →ₗ[ℝ] M →ₗ[ℝ] ℝ) (h : ∀ u, 0 ≤ B u u) (u v) : B (u + v) (u + v) ≤ 3 * B u u + 3 / 2 * B v v := by
  have := h ((2 : ℝ) • u - v)
  --> this : 0 ≤ (B (2 • u - v)) (2 • u - v)
  simp only [map_add, map_sub, map_smul, LinearMap.add_apply, LinearMap.sub_apply, LinearMap.smul_apply, smul_eq_mul] at this ⊢; /-> this : 0 ≤ 2 * (2 * (B u) u - (B v) u) - (2 * (B u) v - (B v) v)  ⊢ (B u) u + (B v) u + ((B u) v + (B v) v) ≤ 3 * (B u) u + 3 / 2 * (B v) v -/ linarith
theorem wcs (u : ℕ → Fock) (w : ℕ → ℝ) (h0 : ∀ j, 0 < w j) (h : ∑ j ∈ range n, 1 / w j ≤ 1) : fi (∑ j ∈ range n, u j) (∑ j ∈ range n, u j) ≤ ∑ j ∈ range n, w j * fi (u j) (u j) := by
  generalize e : ∑ j ∈ range n, u j = U
  --> U : Fock;  e : ∑ j ∈ range n, u j = U  ⊢ (fi U) U ≤ ∑ j ∈ range n, w j * (fi (u j)) (u j)
  have k : ∑ j ∈ range n, (2 * fi U (u j) - 1 / w j * fi U U) ≤ ∑ j ∈ range n, w j * fi (u j) (u j) := sum_le_sum fun j _ => by
    --> j : ℕ;  x✝ : j ∈ range n  ⊢ 2 * (fi U) (u j) - 1 / w j * (fi U) U ≤ w j * (fi (u j)) (u j)
    have p := h0 j
    --> p : 0 < w j
    refine sub_nonneg.1 ((div_nonneg (fi_nn (w j • u j - U)) p.le).trans_eq ?_)
    --> ⊢ (fi (w j • u j - U)) (w j • u j - U) / w j = w j * (fi (u j)) (u j) - (2 * (fi U) (u j) - 1 / w j * (fi U) U)
    simp only [map_sub, map_smul, LinearMap.sub_apply, LinearMap.smul_apply, smul_eq_mul, fi_comm (u j) U]; field_simp; /-> ⊢ w j * (w j * (fi (u j)) (u j) - (fi U) (u j)) - (w j * (fi U) (u j) - (fi U) U) = w j ^ 2 * (fi (u j)) (u j) - (w j * (fi U) (u j) * 2 - (fi U) U) -/ ring
  rw [sum_sub_distrib, ← mul_sum, ← map_sum, e, ← sum_mul] at k
  --> k : 2 * (fi U) U - (∑ i ∈ range n, 1 / w i) * (fi U) U ≤ ∑ j ∈ range n, w j * (fi (u j)) (u j)
  nlinarith [fi_nn U]
theorem cr_le {f} (h : ip f f = 1) (s u) : fi (cr s f u) (cr s f u) ≤ fi u u := by
  rw [fi_cl, an_cr, map_sub, fi_cr]; /-> ⊢ (fi u) ((if s = s then (ip f) f else 0) • u) - (fi (((an s) f) u)) (((an s) f) u) ≤ (fi u) u -/ simp [h, fi_nn]
variable (φ n)
def YY (k : ℕ → ℕ → T) (s : ℕ → ℝ) (σ : ℕ) : Fock := ∑ i ∈ range n, ∑ j ∈ range n, y1 S σ (k i j) (φ i) (φ j) - ∑ i ∈ range n, s i • an σ (φ i) S.Ψ
def XX (k : ℕ → T) (σ ρ : ℕ) : Fock := ∑ j ∈ range n, cr σ (φ j) (an ρ (k j) S.Ψ)
def Dv (k : ℕ → ℕ → T) (s : ℕ → ℝ) (i σ ρ : ℕ) : Fock := kron σ ρ • (∑ j ∈ range n, Ev S (k i j) (φ j) - s i • S.Ψ) - XX S φ n (fun j => k j i) σ ρ
def DD (k : ℕ → ℕ → T) (s : ℕ → ℝ) (i : ℕ) : ℝ := ∑ σ ∈ range 2, ∑ ρ ∈ range 2, fi (Dv S φ n k s i σ ρ) (Dv S φ n k s i σ ρ)
theorem Ev_XX (k : ℕ → T) : ∑ j ∈ range n, Ev S (k j) (φ j) = XX S φ n k 0 0 + XX S φ n k 1 1 := by simp only [Ev, sum2, XX, sum_add_distrib]
theorem fi_ss (u v : ℕ → Fock) : fi (∑ j ∈ range n, u j) (∑ j ∈ range n, v j) = ∑ j ∈ range n, ∑ l ∈ range n, fi (u j) (v l) := by
  rw [LinearMap.map_sum₂]; /-> ⊢ ∑ i ∈ range n, (fi (u i)) (∑ j ∈ range n, v j) = ∑ j ∈ range n, ∑ l ∈ range n, (fi (u j)) (v l) -/ simp only [map_sum]
theorem DD_eq (k s i) : DD S φ n k s i = (s2 n fun j l => 2 * fi (Ev S (k i j) (φ j)) (Ev S (k i l) (φ l)) - fi (Ev S (k i j) (φ j)) (Ev S (k l i) (φ l))
    - fi (Ev S (k j i) (φ j)) (Ev S (k i l) (φ l)) + Gx S (k j i) (φ j) (k l i) (φ l)) - 2 * ∑ j ∈ range n, s i * (2 * ga S (k i j) (φ j) - ga S (k j i) (φ j)) + 2 * (s i * s i) := by
  simp only [s2, Gx, sum2, sum_add_distrib, sum_sub_distrib, ← mul_sum, ← fi_ss, ← G1_eq]
  simp only [← LinearMap.map_sum₂, Ev_XX, DD, Dv, sum2]
  simp only [← XX.eq_1]
  simp only [kron, if_true, one_ne_zero, zero_ne_one, if_false, map_add, map_sub, map_smul, LinearMap.add_apply, LinearMap.sub_apply, LinearMap.smul_apply, smul_eq_mul, fi_one, fi_comm S.Ψ (XX _ _ _ _ _ _)]
  ring
variable {φ n}
theorem T2a (o : ON φ n) (k s) : ∑ σ ∈ range 2, fi (YY S φ n k s σ) (YY S φ n k s σ) ≤ S4 S φ n (fun i j a b => ip (k i j) (k a b)) -
    (s2 n fun i j => 2 * ga S (k i j) (k i j) - ga S (k i j) (k j i)) + ∑ i ∈ range n, DD S φ n k s i := by
  let B : (ℕ → Fock × Fock) →ₗ[ℝ] (ℕ → Fock × Fock) →ₗ[ℝ] ℝ := ∑ σ ∈ range 2,
    (fi.compl₁₂ (LinearMap.fst ℝ _ _ ∘ₗ LinearMap.proj σ) (LinearMap.fst ℝ _ _ ∘ₗ LinearMap.proj σ) + fi.compl₁₂ (LinearMap.snd ℝ _ _ ∘ₗ LinearMap.proj σ) (LinearMap.snd ℝ _ _ ∘ₗ LinearMap.proj σ))
  have hB (u v) : B u v = ∑ σ ∈ range 2, (fi (u σ).1 (v σ).1 + fi (u σ).2 (v σ).2) := by simp [B]
  clear_value B
  let u (i j : ℕ) : ℕ → Fock × Fock := fun σ => (y1 S σ (k i j) (φ i) (φ j), y2 S σ (k i j) (φ i) (φ j))
  let v (i : ℕ) : ℕ → Fock × Fock := fun σ => (an σ (φ i) S.Ψ, cr σ (φ i) S.Ψ)
  obtain ⟨U, hU⟩ : ∃ U, U = ∑ i ∈ range n, ∑ j ∈ range n, u i j := ⟨_, rfl⟩
  obtain ⟨V, hV⟩ : ∃ V, V = ∑ i ∈ range n, s i • v i := ⟨_, rfl⟩
  have o' (a b : Fin n) := o a a.2 b b.2
  --> o' : ∀ (a b : Fin n), (ip (φ ↑a)) (φ ↑b) = kron ↑a ↑b
  refine le_of_le_of_eq (b := B (U - V) (U - V)) ?_ ?_
  --> ⊢ ∑ σ ∈ range 2, (fi (YY S φ n k s σ)) (YY S φ n k s σ) ≤ (B (U - V)) (U - V)
  · rw [hB]; refine sum_le_sum fun σ _ => ?_
    --> σ : ℕ;  x✝ : σ ∈ range 2
    --> ⊢ (fi (YY S φ n k s σ)) (YY S φ n k s σ) ≤ (fi ((U - V) σ).1) ((U - V) σ).1 + (fi ((U - V) σ).2) ((U - V) σ).2
    rw [show ((U - V) σ).1 = YY S φ n k s σ by simp [hU, hV, YY, u, v, Prod.fst_sum]]
    --> ⊢ … ≤ (fi (YY S φ n k s σ)) (YY S φ n k s σ) + (fi ((U - V) σ).2) ((U - V) σ).2
    exact le_add_of_nonneg_right (fi_nn _)
  --> ⊢ (B (U - V)) (U - V) = …
  have c : B V U = B U V := by rw [hB, hB]; /-> ⊢ ∑ σ ∈ range 2, ((fi (V σ).1) (U σ).1 + (fi (V σ).2) (U σ).2) = ∑ σ ∈ range 2, ((fi (U σ).1) (V σ).1 + (fi (U σ).2) (V σ).2) -/ exact sc fun _ _ => congrArg₂ _ (fi_comm _ _) (fi_comm _ _)
  have e1 (i j a b) := (hB (u i j) (u a b)).trans (id1 S _ _ _ _ _ _)
  have e2 (i j a) := (hB (u i j) (v a)).trans (id2 S _ _ _ _)
  --> e2 : ∀ (i j a : ℕ), (B (u i j)) (v a) = 2 * ((ip (φ i)) (φ a) * ((ga S) (k i j)) (φ j)) - (ip (φ j)) (φ a) * ((ga S) (k i j)) (φ i)
  have e3 (i a) := (hB (v i) (v a)).trans (id3 S _ _)
  --> e3 : ∀ (i a : ℕ), (B (v i)) (v a) = 2 * (ip (φ i)) (φ a)
  have l1 (w) : B U w = ∑ i ∈ range n, ∑ j ∈ range n, B (u i j) w := by simp [hU]
  have l2 (w) : B V w = ∑ i ∈ range n, s i * B (v i) w := by simp [hV]
  simp only [map_sub, LinearMap.sub_apply, c]
  --> ⊢ (B U) U - (B U) V - ((B U) V - (B V) V) = …
  rw [l1, l1, l2]
  --> ⊢ ∑ i ∈ range n, ∑ j ∈ range n, (B (u i j)) U - ∑ i ∈ range n, ∑ j ∈ range n, (B (u i j)) V - (∑ i ∈ range n, ∑ j ∈ range n, (B (u i j)) V - ∑ i ∈ range n, s i * (B (v i)) V) = …
  simp only [hU, hV, map_sum, map_smul, smul_eq_mul, e1, e2, e3, DD_eq, S4, s4, s2, mul_sub, mul_left_comm _ (2 : ℝ), sum_add_distrib, sum_sub_distrib]
  simp only [← mul_sum _ _ (2 : ℝ), sum_range, o']
  kcol
  rw [sum_comm (f := fun i j : Fin n => s j * ga S (k i j) (φ i)), sum_comm (f := fun i j : Fin n => ∑ l : Fin n, Gx S (k i j) (φ i) (k l j) (φ l)),
    sum_comm (f := fun i j : Fin n => ∑ l : Fin n, fi (Ev S (k i j) (φ i)) (Ev S (k j l) (φ l)))]
  ring_nf
  simp only [← sum_mul]
theorem DD_add (k k' : ℕ → ℕ → T) (s i) : DD S φ n (fun i j => k i j + k' i j) s i ≤ 3 * DD S φ n k s i + 3 / 2 * DD S φ n k' 0 i := by
  simp only [DD, mul_sum, ← sum_add_distrib]
  --> ⊢ ∑ σ ∈ range 2, ∑ ρ ∈ range 2, (fi (Dv S φ n (fun i j => k i j + k' i j) s i σ ρ)) (Dv S φ n (fun i j => k i j + k' i j) s i σ ρ) ≤ ∑ x ∈ range 2, ∑ x_1 ∈ range 2, (3 * (fi (Dv S φ n k s i x x_1)) (Dv S φ n k s i x x_1) + 3 / 2 * (fi (Dv S φ n k' 0 i x x_1)) (Dv S φ n k' 0 i x x_1))
  refine sum_le_sum fun σ _ => sum_le_sum fun ρ _ => le_of_eq_of_le ?_ (young fi fi_nn _ _)
  --> σ : ℕ;  x✝¹ : σ ∈ range 2;  ρ : ℕ;  x✝ : ρ ∈ range 2
  --> ⊢ … = (fi (Dv S φ n k s i σ ρ + Dv S φ n k' 0 i σ ρ)) (Dv S φ n k s i σ ρ + Dv S φ n k' 0 i σ ρ)
  rw [show Dv S φ n (fun i j => k i j + k' i j) s i σ ρ = Dv S φ n k s i σ ρ + Dv S φ n k' 0 i σ ρ by
    simp only [Dv, Ev, XX, map_add, LinearMap.add_apply, sum_add_distrib, Pi.zero_apply]; module]
theorem DD_V (o : ON φ n) (w : ℕ → ℕ → ℝ) (w0 : ∀ i j, 0 < w i j) (ws : ∀ i j, w i j = w j i) (h : ∀ i < n, ∑ j ∈ range n, 1 / w i j ≤ 1) (k : ℕ → ℕ → T) :
    ∑ i ∈ range n, DD S φ n k 0 i ≤ s2 n fun i j => w i j * ga S ((2.53 : ℝ) • k i j - (0.79 : ℝ) • k j i) ((2.53 : ℝ) • k i j - (0.79 : ℝ) • k j i) := by
  have x {i} (hi : i < n) (k : ℕ → T) (a b) : fi (XX S φ n k a 0) (XX S φ n k a 0) + fi (XX S φ n k b 1) (XX S φ n k b 1) ≤ ∑ j ∈ range n, w i j * ga S (k j) (k j) := by
    refine (add_le_add (wcs _ _ (w0 i) (h i hi)) (wcs _ _ (w0 i) (h i hi))).trans ?_
    --> ⊢ ∑ j ∈ range n, w i j * (fi (((cr a) (φ j)) (((an 0) (k j)) S.Ψ))) (((cr a) (φ j)) (((an 0) (k j)) S.Ψ)) + ∑ j ∈ range n, w i j * (fi (((cr b) (φ j)) (((an 1) (k j)) S.Ψ))) (((cr b) (φ j)) (((an 1) (k j)) S.Ψ)) ≤ …
    rw [← sum_add_distrib]; refine sum_le_sum fun j hj => ?_
    --> j : ℕ;  hj : j ∈ range n  ⊢ … + … ≤ w i j * ((ga S) (k j)) (k j)
    have e := (o j (mem_range.1 hj) j (mem_range.1 hj)).trans (if_pos rfl)
    --> e : (ip (φ j)) (φ j) = 1
    rw [← mul_add, ga_eq, sum2]; /-> ⊢ w i j * (… + …) ≤ w i j * ((fi (((an 0) (k j)) S.Ψ)) (((an 0) (k j)) S.Ψ) + (fi (((an 1) (k j)) S.Ψ)) (((an 1) (k j)) S.Ψ)) -/ exact mul_le_mul_of_nonneg_left (add_le_add (cr_le e _ _) (cr_le e _ _)) (w0 i j).le
  have sym {f g : ℕ → ℕ → ℝ} (h : ∀ i j, f i j + f j i ≤ g i j + g j i) : s2 n f ≤ s2 n g := by
    have := sum_le_sum fun i (_ : i ∈ range n) => sum_le_sum fun j (_ : j ∈ range n) => h i j
    --> this : ∑ i ∈ range n, ∑ i_1 ∈ range n, (f i i_1 + f i_1 i) ≤ ∑ i ∈ range n, ∑ i_1 ∈ range n, (g i i_1 + g i_1 i)
    simp only [sum_add_distrib] at this
    --> this : ∑ x ∈ range n, ∑ x_1 ∈ range n, f x x_1 + ∑ x ∈ range n, ∑ x_1 ∈ range n, f x_1 x ≤ ∑ x ∈ range n, ∑ x_1 ∈ range n, g x x_1 + ∑ x ∈ range n, ∑ x_1 ∈ range n, g x_1 x
    rw [sum_comm (f := fun i j => f j i), sum_comm (f := fun i j => g j i)] at this; unfold s2; /-> this : … + ∑ y ∈ range n, ∑ x ∈ range n, f y x ≤ … + ∑ y ∈ range n, ∑ x ∈ range n, g y x  ⊢ ∑ p ∈ range n, ∑ q ∈ range n, f p q ≤ ∑ p ∈ range n, ∑ q ∈ range n, g p q -/ linarith only [this]
  refine le_trans (b := s2 n fun i j => w i j * ga S ((2 : ℝ) • k i j - k j i) ((2 : ℝ) • k i j - k j i) + 2 * (w i j * ga S (k j i) (k j i))) (sum_le_sum fun i hi => ?_) (sym fun i j => ?_)
  --> i : ℕ;  hi : i ∈ range n
  --> ⊢ DD S φ n k 0 i ≤ ∑ q ∈ range n, (fun i j => w i j * ((ga S) (2 • k i j - k j i)) (2 • k i j - k j i) + 2 * (w i j * ((ga S) (k j i)) (k j i))) i q
  · rw [mem_range] at hi
    --> hi : i < n
    have a := x hi (fun j => (2 : ℝ) • k i j - k j i) 0 1
    --> a : (fi (XX S φ n (fun j => 2 • k i j - k j i) 0 0)) (XX S φ n (fun j => 2 • k i j - k j i) 0 0) + (fi (XX S φ n (fun j => 2 • k i j - k j i) 1 1)) (XX S φ n (fun j => 2 • k i j - k j i) 1 1) ≤ ∑ j ∈ range n, w i j * ((ga S) (2 • k i j - k j i)) (2 • k i j - k j i)
    have b := x hi (fun j => k j i) 0 1
    --> b : (fi (XX S φ n (fun j => k j i) 0 0)) (XX S φ n (fun j => k j i) 0 0) + (fi (XX S φ n (fun j => k j i) 1 1)) (XX S φ n (fun j => k j i) 1 1) ≤ ∑ j ∈ range n, w i j * ((ga S) (k j i)) (k j i)
    have c := x hi (fun j => k j i) 1 0
    --> c : (fi (XX S φ n (fun j => k j i) 1 0)) (XX S φ n (fun j => k j i) 1 0) + (fi (XX S φ n (fun j => k j i) 0 1)) (XX S φ n (fun j => k j i) 0 1) ≤ ∑ j ∈ range n, w i j * ((ga S) (k j i)) (k j i)
    have e (σ) : XX S φ n (fun j => (2 : ℝ) • k i j - k j i) σ σ = (2 : ℝ) • XX S φ n (k i) σ σ - XX S φ n (fun j => k j i) σ σ := by
      simp only [XX, map_sub, map_smul, LinearMap.sub_apply, LinearMap.smul_apply, sum_sub_distrib, smul_sum]
    have d := fi_nn (XX S φ n (fun j => (2 : ℝ) • k i j - k j i) 0 0 - XX S φ n (fun j => (2 : ℝ) • k i j - k j i) 1 1)
    --> d : 0 ≤ (fi (XX S φ n (fun j => 2 • k i j - k j i) 0 0 - XX S φ n (fun j => 2 • k i j - k j i) 1 1)) (XX S φ n (fun j => 2 • k i j - k j i) 0 0 - XX S φ n (fun j => 2 • k i j - k j i) 1 1)
    have f := fi_nn (XX S φ n (fun j => k j i) 0 0 + XX S φ n (fun j => k j i) 1 1)
    --> f : 0 ≤ (fi (XX S φ n (fun j => k j i) 0 0 + XX S φ n (fun j => k j i) 1 1)) (XX S φ n (fun j => k j i) 0 0 + XX S φ n (fun j => k j i) 1 1)
    rw [sum_add_distrib, ← mul_sum]
    --> ⊢ DD S φ n k 0 i ≤ ∑ x ∈ range n, w i x * ((ga S) (2 • k i x - k x i)) (2 • k i x - k x i) + 2 * ∑ i_1 ∈ range n, w i i_1 * ((ga S) (k i_1 i)) (k i_1 i)
    generalize ∑ j ∈ range n, w i j * ga S ((2 : ℝ) • k i j - k j i) ((2 : ℝ) • k i j - k j i) = z at a ⊢
    --> z : ℝ
    --> a : (fi (XX S φ n (fun j => 2 • k i j - k j i) 0 0)) (XX S φ n (fun j => 2 • k i j - k j i) 0 0) + (fi (XX S φ n (fun j => 2 • k i j - k j i) 1 1)) (XX S φ n (fun j => 2 • k i j - k j i) 1 1) ≤ z
    --> ⊢ DD S φ n k 0 i ≤ z + 2 * ∑ i_1 ∈ range n, w i i_1 * ((ga S) (k i_1 i)) (k i_1 i)
    simp only [e, DD, Dv, Ev_XX, sum2, kron, if_true, one_ne_zero, zero_ne_one, if_false, Pi.zero_apply, map_add, map_sub, map_smul, LinearMap.add_apply, LinearMap.sub_apply, LinearMap.smul_apply, smul_eq_mul] at a d f ⊢
    --> f : 0 ≤ (fi (XX S φ n (fun j => k j i) 0 0)) (XX S φ n (fun j => k j i) 0 0) + (fi (XX S φ n (fun j => k j i) 1 1)) (XX S φ n (fun j => k j i) 0 0) + ((fi (XX S φ n (fun j => k j i) 0 0)) (XX S φ n (fun j => k j i) 1 1) + (fi (XX S φ n (fun j => k j i) 1 1)) (XX S φ n (fun j => k j i) 1 1))
    --> ⊢ (long)
    linarith only [a, b, c, d, f]
  --> i j : ℕ
  --> ⊢ w i j * ((ga S) (2 • k i j - k j i)) (2 • k i j - k j i) + 2 * (w i j * ((ga S) (k j i)) (k j i)) + (w j i * ((ga S) (2 • k j i - k i j)) (2 • k j i - k i j) + 2 * (w j i * ((ga S) (k i j)) (k i j))) ≤ … + w j i * ((ga S) (2.53 • k j i - 0.79 • k i j)) (2.53 • k j i - 0.79 • k i j)
  · have a := mul_nonneg (w0 i j).le (ga_nn S (k i j + k j i))
    --> a : 0 ≤ w i j * ((ga S) (k i j + k j i)) (k i j + k j i)
    have b := mul_nonneg (w0 i j).le (ga_nn S (k i j - k j i))
    --> b : 0 ≤ w i j * ((ga S) (k i j - k j i)) (k i j - k j i)
    simp only [ws j i, map_add, map_sub, map_smul, LinearMap.add_apply, LinearMap.sub_apply, LinearMap.smul_apply, smul_eq_mul] at a b ⊢
    --> a : 0 ≤ w i j * (((ga S) (k i j)) (k i j) + ((ga S) (k j i)) (k i j) + (((ga S) (k i j)) (k j i) + ((ga S) (k j i)) (k j i)))
    --> b : 0 ≤ w i j * (((ga S) (k i j)) (k i j) - ((ga S) (k j i)) (k i j) - (((ga S) (k i j)) (k j i) - ((ga S) (k j i)) (k j i)))
    --> ⊢ (long)
    norm_num; linarith only [a, b]
def OA (tt : ℕ → ℕ → ℕ → ℕ → ℕ → ℕ → ℝ) (n p j r l : ℕ) : ℝ := ∑ i ∈ range n, (2 * tt i j p i l r - tt i j p l i r - tt j i p i l r)
def OB (tt : ℕ → ℕ → ℕ → ℕ → ℕ → ℕ → ℝ) (n p j r l : ℕ) : ℝ := ∑ i ∈ range n, tt j i p l i r
theorem s4_sum (m) (f : ℕ → ℕ → ℕ → ℕ → ℕ → ℝ) : (s4 n fun p q r s => ∑ i ∈ range m, f i p q r s) = ∑ i ∈ range m, s4 n (f i) := by
  simp only [s4, sum_comm (t := range m)]
theorem DD_O (t : ℕ → ℕ → ℕ → ℝ) (s : ℕ → ℝ) : ∑ i ∈ range n, DD S φ n (fun i j => lc n (t i j) φ) s i =
    (s4 n fun p j r l => OA (fun i j k a b c => t i j k * t a b c) n p j r l * fi (Ev S (φ p) (φ j)) (Ev S (φ r) (φ l))) +
    (s4 n fun p j r l => OB (fun i j k a b c => t i j k * t a b c) n p j r l * Gx S (φ p) (φ j) (φ r) (φ l)) -
    2 * S2 S φ n (fun p j => ∑ i ∈ range n, (2 * (s i * t i j p) - s i * t j i p)) + 2 * ∑ i ∈ range n, s i * s i := by
  have a (c d f g) : fi (Ev S (lc n c φ) f) (Ev S (lc n d φ) g) = ∑ p ∈ range n, ∑ r ∈ range n, c p * d r * fi (Ev S (φ p) f) (Ev S (φ r) g) := by
    have this (c f) : Ev S (lc n c φ) f = ∑ p ∈ range n, c p • Ev S (φ p) f := by simp [Ev, lc, sum2, sum_add_distrib]
    rw [this, this, fi_ss]; /-> ⊢ ∑ j ∈ range n, ∑ l ∈ range n, (fi (c j • Ev S (φ j) f)) (d l • Ev S (φ l) g) = … -/ exact sc fun _ _ => sc fun _ _ => by simp; /-> x✝² : x✝³ < n;  x✝ : x✝¹ < n  ⊢ d x✝¹ * (c x✝³ * (fi (Ev S (φ x✝³) f)) (Ev S (φ x✝¹) g)) = c x✝³ * d x✝¹ * (fi (Ev S (φ x✝³) f)) (Ev S (φ x✝¹) g) -/ ring
  have b (c d f g) : Gx S (lc n c φ) f (lc n d φ) g = ∑ p ∈ range n, ∑ r ∈ range n, c p * d r * Gx S (φ p) f (φ r) g := by
    have this (c f s t) : cr s f (an t (lc n c φ) S.Ψ) = ∑ p ∈ range n, c p • cr s f (an t (φ p) S.Ψ) := by simp [lc]
    simp only [Gx, sum2, this, fi_ss, ← sum_add_distrib]; exact sc fun _ _ => sc fun _ _ => by simp; /-> x✝² : x✝³ < n;  x✝ : x✝¹ < n  ⊢ (long) -/ ring
  simp only [DD_eq]
  --> ⊢ ∑ x ∈ range n, ((s2 n fun j l => 2 * (fi (Ev S (lc n (t x j) φ) (φ j))) (Ev S (lc n (t x l) φ) (φ l)) - (fi (Ev S (lc n (t x j) φ) (φ j))) (Ev S (lc n (t l x) φ) (φ l)) - (fi (Ev S (lc n (t j x) φ) (φ j))) (Ev S (lc n (t x l) φ) (φ l)) + Gx S (lc n (t j x) φ) (φ j) (lc n (t l x) φ) (φ l)) - 2 * ∑ j ∈ range n, s x * (2 * ((ga S) (lc n (t x j) φ)) (φ j) - ((ga S) (lc n (t j x) φ)) (φ j)) + 2 * (s x * s x)) = …
  rw [sum_add_distrib, sum_sub_distrib, ← mul_sum, ← mul_sum]
  --> ⊢ (∑ x ∈ range n, s2 n …) - 2 * ∑ i ∈ range n, ∑ j ∈ range n, s i * (2 * ((ga S) (lc n (t i j) φ)) (φ j) - ((ga S) (lc n (t j i) φ)) (φ j)) + 2 * ∑ i ∈ range n, s i * s i = …
  refine congrArg₂ _ (congrArg₂ _ ?_ (congrArg _ ?_)) rfl
  · simp only [OA, OB, sum_mul, s4_sum]
    --> ⊢ … = (∑ i ∈ range n, s4 n fun p q r s => (2 * (t i q p * t i s r) - t i q p * t s i r - t q i p * t i s r) * (fi (Ev S (φ p) (φ q))) (Ev S (φ r) (φ s))) + ∑ i ∈ range n, s4 n fun p q r s => t q i p * t s i r * Gx S (φ p) (φ q) (φ r) (φ s)
    rw [← sum_add_distrib]; refine sc fun i _ => ?_
    --> i : ℕ;  x✝ : i < n
    --> ⊢ (s2 n fun j l => 2 * (fi (Ev S (lc n (t i j) φ) (φ j))) (Ev S (lc n (t i l) φ) (φ l)) - (fi (Ev S (lc n (t i j) φ) (φ j))) (Ev S (lc n (t l i) φ) (φ l)) - (fi (Ev S (lc n (t j i) φ) (φ j))) (Ev S (lc n (t i l) φ) (φ l)) + Gx S (lc n (t j i) φ) (φ j) (lc n (t l i) φ) (φ l)) = (s4 n …) + …
    rw [← s4_add, s4_12, s4_34, s4_23]; refine sc fun j _ => sc fun l _ => ?_
    --> j : ℕ;  x✝¹ : j < n;  l : ℕ;  x✝ : l < n
    --> ⊢ (fun j l => …) j l = ∑ r ∈ range n, ∑ s ∈ range n, (fun p q r s => (2 * (t i p r * t i q s) - t i p r * t q i s - t p i r * t i q s) * (fi (Ev S (φ r) (φ p))) (Ev S (φ s) (φ q)) + t p i r * t q i s * Gx S (φ r) (φ p) (φ s) (φ q)) j l r s
    simp only [a, b, mul_sum, ← sum_sub_distrib, ← sum_add_distrib]; exact sc fun _ _ => sc fun _ _ => by ring
  --> ⊢ ∑ i ∈ range n, ∑ j ∈ range n, s i * (2 * ((ga S) (lc n (t i j) φ)) (φ j) - ((ga S) (lc n (t j i) φ)) (φ j)) = S2 S φ n fun p j => ∑ i ∈ range n, (2 * (s i * t i j p) - s i * t j i p)
  · rw [S2, s2, sum_comm]; conv_rhs => rw [sum_comm]
    --> ⊢ ∑ y ∈ range n, ∑ x ∈ range n, s x * (2 * ((ga S) (lc n (t x y) φ)) (φ y) - ((ga S) (lc n (t y x) φ)) (φ y)) = ∑ y ∈ range n, ∑ x ∈ range n, (∑ i ∈ range n, (2 * (s i * t i y x) - s i * t y i x)) * ((ga S) (φ x)) (φ y)
    refine sc fun j _ => ?_
    --> j : ℕ;  x✝ : j < n
    --> ⊢ ∑ x ∈ range n, s x * (2 * ((ga S) (lc n (t x j) φ)) (φ j) - ((ga S) (lc n (t j x) φ)) (φ j)) = ∑ x ∈ range n, (∑ i ∈ range n, (2 * (s i * t i j x) - s i * t j i x)) * ((ga S) (φ x)) (φ j)
    simp only [sum_mul]; rw [sum_comm]; refine sc fun i _ => ?_
    --> i : ℕ;  x✝ : i < n
    --> ⊢ s i * (2 * ((ga S) (lc n (t i j) φ)) (φ j) - ((ga S) (lc n (t j i) φ)) (φ j)) = ∑ x ∈ range n, … * ((ga S) (φ x)) (φ j)
    simp only [lc, map_sum, map_smul, LinearMap.sum_apply, LinearMap.smul_apply, smul_eq_mul, mul_sum, ← sum_sub_distrib]; /-> ⊢ ∑ i_1 ∈ range n, s i * (2 * (t i j i_1 * ((ga S) (φ i_1)) (φ j)) - t j i i_1 * ((ga S) (φ i_1)) (φ j)) = … -/ exact sc fun _ _ => by ring
theorem T2b (o : ON φ n) (w : ℕ → ℕ → ℝ) (w0 : ∀ i j, 0 < w i j) (ws : ∀ i j, w i j = w j i) (h : ∀ i < n, ∑ j ∈ range n, 1 / w i j ≤ 1) (k v : ℕ → ℕ → T) (s) :
    ∑ σ ∈ range 2, fi (YY S φ n (fun i j => k i j + v i j) s σ) (YY S φ n (fun i j => k i j + v i j) s σ) ≤ S4 S φ n (fun i j a b => ip (k i j + v i j) (k a b + v a b))
      - (s2 n fun i j => ga S (k i j) ((2 : ℝ) • k i j - k j i)) - 2 * (s2 n fun i j => ga S (v i j) ((2 : ℝ) • k i j - k j i)) + 3 * ∑ i ∈ range n, DD S φ n k s i +
      3 / 2 * s2 n fun i j => w i j * ga S ((2.53 : ℝ) • v i j - (0.79 : ℝ) • v j i) ((2.53 : ℝ) • v i j - (0.79 : ℝ) • v j i) := by
  have a := T2a S o (fun i j => k i j + v i j) s
  --> a : ∑ σ ∈ range 2, (fi (YY S φ n (fun i j => k i j + v i j) s σ)) (YY S φ n (fun i j => k i j + v i j) s σ) ≤ ((S4 S φ n fun i j a b => (ip (k i j + v i j)) (k a b + v a b)) - s2 n fun i j => 2 * ((ga S) (k i j + v i j)) (k i j + v i j) - ((ga S) (k i j + v i j)) (k j i + v j i)) + ∑ i ∈ range n, DD S φ n (fun i j => k i j + v i j) s i
  have b := sum_le_sum fun i (_ : i ∈ range n) => DD_add S (φ := φ) (n := n) k v s i
  --> b : ∑ i ∈ range n, DD S φ n (fun i j => k i j + v i j) s i ≤ ∑ i ∈ range n, (3 * DD S φ n k s i + 3 / 2 * DD S φ n v 0 i)
  rw [sum_add_distrib, ← mul_sum, ← mul_sum] at b
  --> b : … ≤ 3 * ∑ i ∈ range n, DD S φ n k s i + 3 / 2 * ∑ i ∈ range n, DD S φ n v 0 i
  suffices (s2 n fun i j => ga S (k i j) ((2 : ℝ) • k i j - k j i)) + 2 * (s2 n fun i j => ga S (v i j) ((2 : ℝ) • k i j - k j i)) ≤
      s2 n fun i j => 2 * ga S (k i j + v i j) (k i j + v i j) - ga S (k i j + v i j) (k j i + v j i) by linarith only [a, b, this, DD_V S o w w0 ws h v]
  have p (f : ℕ → ℕ → T) : 0 ≤ s2 n fun i j => ga S (f i j) (f i j) := sum_nonneg fun _ _ => sum_nonneg fun _ _ => ga_nn S _
  have p1 := p v; have p2 := p fun i j => v i j - v j i
  --> p1 : 0 ≤ s2 n fun i j => ((ga S) (v i j)) (v i j)
  --> p2 : 0 ≤ s2 n fun i j => ((ga S) (v i j - v j i)) (v i j - v j i)
  have c1 := sum_comm (s := range n) (t := range n) (f := fun i j => ga S (v i j) (v i j))
  --> c1 : ∑ x ∈ range n, ∑ y ∈ range n, ((ga S) (v x y)) (v x y) = ∑ y ∈ range n, ∑ x ∈ range n, ((ga S) (v x y)) (v x y)
  have c2 := sum_comm (s := range n) (t := range n) (f := fun i j => ga S (v i j) (v j i))
  --> c2 : ∑ x ∈ range n, ∑ y ∈ range n, ((ga S) (v x y)) (v y x) = ∑ y ∈ range n, ∑ x ∈ range n, ((ga S) (v x y)) (v y x)
  have c3 := sum_comm (s := range n) (t := range n) (f := fun i j => ga S (v i j) (k j i))
  --> c3 : ∑ x ∈ range n, ∑ y ∈ range n, ((ga S) (v x y)) (k y x) = ∑ y ∈ range n, ∑ x ∈ range n, ((ga S) (v x y)) (k y x)
  simp only [s2, map_add, map_sub, map_smul, LinearMap.add_apply, LinearMap.sub_apply, smul_eq_mul, mul_add, sum_add_distrib, sum_sub_distrib, ← mul_sum, ga_comm S (k _ _) (v _ _)] at p1 p2 ⊢
  --> p1 : 0 ≤ ∑ x ∈ range n, ∑ x_1 ∈ range n, ((ga S) (v x x_1)) (v x x_1)
  --> p2 : 0 ≤ ∑ x ∈ range n, ∑ x_1 ∈ range n, ((ga S) (v x x_1)) (v x x_1) - ∑ x ∈ range n, ∑ x_1 ∈ range n, ((ga S) (v x_1 x)) (v x x_1) - (∑ x ∈ range n, ∑ x_1 ∈ range n, ((ga S) (v x x_1)) (v x_1 x) - ∑ x ∈ range n, ∑ x_1 ∈ range n, ((ga S) (v x_1 x)) (v x_1 x))
  --> ⊢ (long)
  linarith only [p1, p2, c1, c2, c3]

theorem exists_inv {m : ℕ} {X : ℕ → ℕ → ℝ} (hs : ∀ i j, X i j = X j i) {ε : ℝ} (hε : 0 < ε) (h : ∀ c, ε * ∑ i ∈ range m, c i ^ 2 ≤ quad m X c) :
    ∃ Y : ℕ → ℕ → ℝ, ∀ i < m, ∀ k < m, ∑ j ∈ range m, X i j * Y j k = kron i k := by
  let M : Matrix (Fin m) (Fin m) ℝ := Matrix.of fun i j => X i j
  have d : M.det ≠ 0 := fun z => by
    --> z : M.det = 0  ⊢ False
    obtain ⟨v, n, e⟩ := Matrix.exists_mulVec_eq_zero_iff.2 z
    --> v : Fin m → ℝ;  n : v ≠ 0;  e : M.mulVec v = 0
    have k := h fun i => if h : i < m then v ⟨i, h⟩ else 0
    --> k : ε * ∑ i ∈ range m, (if h : i < m then v ⟨i, h⟩ else 0) ^ 2 ≤ quad m X fun i => if h : i < m then v ⟨i, h⟩ else 0
    have e' (i : Fin m) : ∑ j : Fin m, X i j * v j = 0 := congrFun e i
    simp only [quad, sum_range, Fin.is_lt, dite_true, Fin.eta, mul_assoc, ← mul_sum, e', mul_zero, sum_const_zero] at k
    --> k : ε * ∑ x, v x ^ 2 ≤ 0
    obtain ⟨i, hi⟩ := Function.ne_iff.1 n
    --> i : Fin m;  hi : v i ≠ 0 i
    exact (mul_pos hε (sum_pos' (fun _ _ => sq_nonneg _) ⟨i, mem_univ _, sq_pos_of_ne_zero hi⟩)).not_ge k
  refine ⟨fun j k => if a : j < m then if b : k < m then M⁻¹ ⟨j, a⟩ ⟨k, b⟩ else 0 else 0, fun i a k b => ?_⟩
  --> i : ℕ;  a : i < m;  k : ℕ;  b : k < m
  --> ⊢ ∑ j ∈ range m, X i j * (fun j k => if a : j < m then if b : k < m then M⁻¹ ⟨j, a⟩ ⟨k, b⟩ else 0 else 0) j k = kron i k
  have := congrFun₂ (M.mul_nonsing_inv d.isUnit) ⟨i, a⟩ ⟨k, b⟩
  --> this : (M * M⁻¹) ⟨i, a⟩ ⟨k, b⟩ = 1 ⟨i, a⟩ ⟨k, b⟩
  simpa [Matrix.mul_apply, Matrix.one_apply, sum_range, b, kron, M] using this
def zq (m k : ℕ) (A : ℕ → ℕ → ℝ) (f g : ℕ → T) : TT := ∑ i ∈ range m, ∑ j ∈ range k, A i j • f i ⊗ₜ g j
theorem lift_zq (b : T →ₗ[ℝ] T →ₗ[ℝ] ℝ) (m k A f g) : lift b (zq m k A f g) = ∑ i ∈ range m, ∑ j ∈ range k, A i j * b (f i) (g j) := by simp [zq]
theorem dual_vec {m : ℕ} {X : ℕ → ℕ → ℝ} (hs : ∀ i j, X i j = X j i) {ε : ℝ} (hε : 0 < ε) (h : ∀ c, ε * ∑ i ∈ range m, c i ^ 2 ≤ quad m X c) (q : ℕ → T) (y : ℕ → ℕ → Fock) :
    ∃ Z : TT, (∀ u E, (∀ c, 2 * ∑ p ∈ range m, c p * ip (q p) u ≤ E + quad m X c) → lift (rk u) Z ≤ E) ∧
      0 ≤ lift (ga S) Z + ∑ p ∈ range m, ∑ σ ∈ range 2, fi (an σ (q p) S.Ψ) (y p σ) + (s2 m fun p r => X p r * ∑ σ ∈ range 2, fi (y p σ) (y r σ)) / 4 := by
  obtain ⟨Y, hY⟩ := exists_inv hs hε h
  --> Y : ℕ → ℕ → ℝ;  hY : ∀ i < m, ∀ k < m, ∑ j ∈ range m, X i j * Y j k = kron i k
  obtain ⟨f, e⟩ : ∃ f : ℕ → T, ∀ p < m, lc m (X p) f = q p := ⟨fun j => lc m (Y j) q, fun p hp => by
    --> p : ℕ;  hp : p < m  ⊢ (lc m (X p) fun j => lc m (Y j) q) = q p
    rw [← lc_lc, ← lc_kron q hp]; /-> ⊢ lc m (fun p_1 => ∑ b ∈ range m, X p b * Y b p_1) q = lc m (kron p) q -/ exact sc fun k hk => congrArg (· • _) (hY p hp k hk)⟩
  refine ⟨zq m m X f f, fun u E k => ?_, ?_⟩
  --> u : T;  E : ℝ;  k : ∀ (c : ℕ → ℝ), 2 * ∑ p ∈ range m, c p * (ip (q p)) u ≤ E + quad m X c
  --> ⊢ (lift (rk u)) (zq m m X f f) ≤ E
  · have a := k fun p => ip (f p) u
    --> a : 2 * ∑ p ∈ range m, (ip (f p)) u * (ip (q p)) u ≤ E + quad m X fun p => (ip (f p)) u
    rw [sc fun p hp => by rw [← e p hp, ← lcl (B := ip) fun _ _ => rfl]] at a
    --> a : 2 * ∑ i ∈ range m, (ip (f i)) u * ∑ i_1 ∈ range m, X i i_1 * (ip (f i_1)) u ≤ E + quad m X fun p => (ip (f p)) u
    simp only [quad, mul_sum _ _ (ip (f _) u), mul_assoc, mul_left_comm _ (X _ _)] at a
    --> a : 2 * ∑ x ∈ range m, ∑ x_1 ∈ range m, X x x_1 * ((ip (f x)) u * (ip (f x_1)) u) ≤ E + ∑ x ∈ range m, ∑ x_1 ∈ range m, X x x_1 * ((ip (f x)) u * (ip (f x_1)) u)
    simp only [lift_zq, rk_eq]; /-> ⊢ ∑ i ∈ range m, ∑ j ∈ range m, X i j * ((ip (f i)) u * (ip (f j)) u) ≤ E -/ linarith only [a]
  --> ⊢ 0 ≤ (lift (ga S)) (zq m m X f f) + … + …
  · have k (σ) := gram_nn (m := m) (Y := X) (fun c => le_trans (by positivity) (h c)) fun p => (2 : ℝ) • an σ (f p) S.Ψ + y p σ
    --> k : ∀ (σ : ℕ), 0 ≤ ∑ i ∈ range m, ∑ j ∈ range m, X i j * (fi (2 • ((an σ) (f i)) S.Ψ + y i σ)) (2 • ((an σ) (f j)) S.Ψ + y j σ)
    have c (σ) : ∑ i ∈ range m, ∑ j ∈ range m, X i j * fi (an σ (f i) S.Ψ) (y j σ) = ∑ i ∈ range m, ∑ j ∈ range m, X i j * fi (an σ (f j) S.Ψ) (y i σ) := by
      rw [sum_comm]; /-> ⊢ ∑ y_1 ∈ range m, ∑ x ∈ range m, X x y_1 * (fi (((an σ) (f x)) S.Ψ)) (y y_1 σ) = … -/ exact sc fun _ _ => sc fun _ _ => by rw [hs]
    rw [sc (n := m) (f := fun p => ∑ σ ∈ range 2, fi (an σ (q p) S.Ψ) (y p σ)) fun p hp => by rw [← e p hp]]
    --> ⊢ 0 ≤ (lift (ga S)) (zq m m X f f) + ∑ i ∈ range m, ∑ σ ∈ range 2, (fi (((an σ) (lc m (X i) f)) S.Ψ)) (y i σ) + …
    simp only [lift_zq, ga_eq, s2, sum2, lc, map_sum, LinearMap.sum_apply, map_add, map_smul, LinearMap.add_apply, LinearMap.smul_apply, smul_eq_mul, mul_add, sum_add_distrib,
      mul_left_comm (X _ _) 2, ← mul_sum _ _ (2 : ℝ), fi_comm (y _ _) (an _ _ _), c] at k ⊢
    --> k : ∀ (σ : ℕ), 0 ≤ 2 * (2 * ∑ i ∈ range m, ∑ i_1 ∈ range m, X i i_1 * (fi (((an σ) (f i)) S.Ψ)) (((an σ) (f i_1)) S.Ψ)) + 2 * ∑ i ∈ range m, ∑ i_1 ∈ range m, X i i_1 * (fi (((an σ) (f i_1)) S.Ψ)) (y i σ) + (2 * ∑ i ∈ range m, ∑ j ∈ range m, X i j * (fi (((an σ) (f j)) S.Ψ)) (y i σ) + ∑ x ∈ range m, ∑ x_1 ∈ range m, X x x_1 * (fi (y x σ)) (y x_1 σ))
    --> ⊢ (long)
    linarith only [k 0, k 1]
end W
end
end

-- Module Sum
section
set_option maxHeartbeats 600000
noncomputable section
namespace W
open QM Finset Numerics TensorProduct
variable (S : St) (φ : ℕ → T) (n M : ℕ) {ι : Type} (I : Finset ι) (P : ι → ℕ) (c : ι → ℕ → ℕ → ℝ) (tO : ι → ℕ → ℝ) (kV : ι → T) (sv : ℕ → ℕ → ℝ) (w : ℕ → ℕ → ℝ)
def tv (i j k p : ℕ) : ℝ := ∑ e ∈ I, kron (P e) p * (c e i j * tO e k)
def yv (p : ℕ) : ℕ → Fock := YY S φ n (fun i j => ∑ e ∈ I, (kron (P e) p * c e i j) • (lc n (tO e) φ + kV e)) fun i => sv i p
def RHS (t : ℕ → ℕ → ℕ → ℕ → ℝ) (β : (ℕ → ℝ) → (ℕ → ℝ) → ℝ) : ℝ :=
  (∑ e ∈ I, ∑ f ∈ I, β (kron (P e)) (kron (P f)) * ip (lc n (tO e) φ + kV e) (lc n (tO f) φ + kV f) * Ga S (zq n n (c e) φ φ) (zq n n (c f) φ φ))
  - S2 S φ n (fun k l => s2 n fun i j => 2 * β (t i j k) (t i j l) - β (t i j k) (t j i l))
  - 2 * (∑ e ∈ I, ∑ k ∈ range n, (s2 n fun i j => c e i j * (2 * β (kron (P e)) (t i j k) - β (kron (P e)) (t j i k))) * ga S (kV e) (φ k))
  + 3 * ((s4 n fun p j r l => OA (fun i j k a b c => β (t i j k) (t a b c)) n p j r l * fi (Ev S (φ p) (φ j)) (Ev S (φ r) (φ l))) +
    (s4 n fun p j r l => OB (fun i j k a b c => β (t i j k) (t a b c)) n p j r l * Gx S (φ p) (φ j) (φ r) (φ l)) -
    2 * S2 S φ n (fun p j => ∑ i ∈ range n, (2 * β (sv i) (t i j p) - β (sv i) (t j i p))) + 2 * ∑ i ∈ range n, β (sv i) (sv i))
  + 3 / 2 * ∑ e ∈ I, ∑ f ∈ I, β (kron (P e)) (kron (P f)) * (s2 n fun i j => w i j * (2.53 * c e i j - 0.79 * c e j i) * (2.53 * c f i j - 0.79 * c f j i)) * ga S (kV e) (kV f)
theorem bil_s2 {κ κ' : Type} (J : Finset κ) (K : Finset κ') (a : ℕ → ℕ → κ → ℝ) (b : ℕ → ℕ → κ' → ℝ) (f : κ → T) (g : κ' → T) :
    (s2 n fun i j => ga S (∑ e ∈ J, a i j e • f e) (∑ e ∈ K, b i j e • g e)) = ∑ e ∈ J, ∑ k ∈ K, (s2 n fun i j => a i j e * b i j k) * ga S (f e) (g k) := by
  simp only [s2, LinearMap.map_sum₂]
  --> ⊢ ∑ x ∈ range n, ∑ x_1 ∈ range n, ∑ i ∈ J, ((ga S) (a x x_1 i • f i)) (∑ e ∈ K, b x x_1 e • g e) = ∑ x ∈ J, ∑ x_1 ∈ K, (∑ x_2 ∈ range n, ∑ x_3 ∈ range n, a x_2 x_3 x * b x_2 x_3 x_1) * ((ga S) (f x)) (g x_1)
  simp only [map_sum, map_smul, LinearMap.smul_apply, smul_eq_mul, sum_mul, sum_comm (s := range n) (t := J), sum_comm (s := range n) (t := K)]
  --> ⊢ ∑ x ∈ J, ∑ y ∈ K, ∑ x_1 ∈ range n, ∑ x_2 ∈ range n, b x_1 x_2 y * (a x_1 x_2 x * ((ga S) (f x)) (g y)) = ∑ x ∈ J, ∑ x_1 ∈ K, ∑ x_2 ∈ range n, ∑ i ∈ range n, a x_2 i x * b x_2 i x_1 * ((ga S) (f x)) (g x_1)
  exact sum_congr rfl fun _ _ => sum_congr rfl fun _ _ => sc fun _ _ => sc fun _ _ => by ring
theorem Ga_zq (A B) : Ga S (zq n n A φ φ) (zq n n B φ φ) = S4 S φ n fun i j a b => A i j * B a b := by
  simp only [zq, LinearMap.map_sum₂]
  --> ⊢ ∑ x ∈ range n, ∑ i ∈ range n, ((Ga S) (A x i • φ x ⊗ₜ[ℝ] φ i)) (∑ i ∈ range n, ∑ j ∈ range n, B i j • φ i ⊗ₜ[ℝ] φ j) = …
  simp only [map_sum, map_smul, LinearMap.smul_apply, smul_eq_mul]
  --> ⊢ ∑ x ∈ range n, ∑ x_1 ∈ range n, ∑ x_2 ∈ range n, ∑ x_3 ∈ range n, B x_2 x_3 * (A x x_1 * ((Ga S) (φ x ⊗ₜ[ℝ] φ x_1)) (φ x_2 ⊗ₜ[ℝ] φ x_3)) = …
  exact s4c fun _ _ _ _ _ _ _ _ => by ring
theorem S4_sum {κ : Type} (J : Finset κ) (A : κ → ℕ → ℕ → ℕ → ℕ → ℝ) : ∑ e ∈ J, S4 S φ n (A e) = S4 S φ n fun i j a b => ∑ e ∈ J, A e i j a b := by
  simp only [S4, s4, sum_mul, sum_comm (s := J)]
theorem S4_mul (x : ℝ) (A) : x * S4 S φ n A = S4 S φ n fun i j a b => x * A i j a b := by simp only [S4, s4, mul_sum, mul_assoc]
variable {φ n w}
theorem T2c (o : ON φ n) (w0 : ∀ i j, 0 < w i j) (ws : ∀ i j, w i j = w j i) (h : ∀ i < n, ∑ j ∈ range n, 1 / w i j ≤ 1) (x : ℕ → ℝ) :
    (s2 M fun p r => x p * x r * ∑ σ ∈ range 2, fi (yv S φ n I P c tO kV sv p σ) (yv S φ n I P c tO kV sv r σ)) ≤
    RHS S φ n I P c tO kV sv w (tv I P c tO) fun u v => (∑ p ∈ range M, x p * u p) * ∑ p ∈ range M, x p * v p := by
  obtain ⟨l, hl⟩ : ∃ l : (ℕ → ℝ) → ℝ, ∀ u : ℕ → ℝ, ∑ p ∈ range M, x p * u p = l u := ⟨_, fun _ => rfl⟩
  have lt (i j k) : l (tv I P c tO i j k) = ∑ e ∈ I, l (kron (P e)) * c e i j * tO e k := by
    simp only [← hl, tv, mul_sum, sum_mul, mul_assoc]; /-> ⊢ ∑ p ∈ range M, ∑ i_1 ∈ I, x p * (kron (P i_1) p * (c i_1 i j * tO i_1 k)) = ∑ x_1 ∈ I, ∑ x_2 ∈ range M, x x_2 * (kron (P x_1) x_2 * (c x_1 i j * tO x_1 k)) -/ exact sum_comm
  have kk (i j) : lc n (fun k => l (tv I P c tO i j k)) φ + ∑ e ∈ I, (l (kron (P e)) * c e i j) • kV e = ∑ e ∈ I, (l (kron (P e)) * c e i j) • (lc n (tO e) φ + kV e) := by
    simp only [lt, smul_add, sum_add_distrib, lc, sum_smul, smul_sum, mul_smul, sum_comm (s := I)]
  have a := T2b S o w w0 ws h (fun i j => lc n (fun k => l (tv I P c tO i j k)) φ) (fun i j => ∑ e ∈ I, (l (kron (P e)) * c e i j) • kV e) fun i => l (sv i)
  rw [DD_O] at a
  simp only [kk] at a
  refine le_of_eq_of_le ?_ (a.trans_eq ?_) <;> clear a
  --> ⊢ … = ∑ x ∈ range 2, (fi (YY S φ n (fun i j => ∑ e ∈ I, (l (kron (P e)) * c e i j) • (lc n (tO e) φ + kV e)) (fun i => l (sv i)) x)) (YY S φ n (fun i j => ∑ e ∈ I, (l (kron (P e)) * c e i j) • (lc n (tO e) φ + kV e)) (fun i => l (sv i)) x)
  · have Y (k : ℕ → ℕ → ℕ → T) (s : ℕ → ℕ → ℝ) (σ) (m) : ∑ p ∈ range m, x p • YY S φ n (k p) (s p) σ = YY S φ n (fun i j => ∑ p ∈ range m, x p • k p i j) (fun i => ∑ p ∈ range m, x p * s p i) σ := by
      induction m with
      --> ⊢ ∑ p ∈ range 0, x p • YY S φ n (k p) (s p) σ = YY S φ n (fun i j => ∑ p ∈ range 0, x p • k p i j) (fun i => ∑ p ∈ range 0, x p * s p i) σ
      | zero => simp [YY, y1]
      | succ m ih =>
        --> ih : ∑ p ∈ range m, x p • YY S φ n (k p) (s p) σ = YY S φ n (fun i j => ∑ p ∈ range m, x p • k p i j) (fun i => ∑ p ∈ range m, x p * s p i) σ
        --> ⊢ ∑ p ∈ range (m + 1), x p • YY S φ n (k p) (s p) σ = YY S φ n (fun i j => ∑ p ∈ range (m + 1), x p • k p i j) (fun i => ∑ p ∈ range (m + 1), x p * s p i) σ
        simp only [sum_range_succ _ m]; rw [ih]
        --> ⊢ YY S φ n (fun i j => ∑ p ∈ range m, x p • k p i j) (fun i => ∑ p ∈ range m, x p * s p i) σ + x m • YY S φ n (k m) (s m) σ = YY S φ n (fun i j => ∑ p ∈ range m, x p • k p i j + x m • k m i j) (fun i => ∑ p ∈ range m, x p * s p i + x m * s m i) σ
        simp only [YY, y1, map_add, map_smul, LinearMap.add_apply, LinearMap.smul_apply, sum_add_distrib, add_smul, mul_smul, ← smul_sum]; module
    have e (σ) : YY S φ n (fun i j => ∑ e ∈ I, (l (kron (P e)) * c e i j) • (lc n (tO e) φ + kV e)) (fun i => l (sv i)) σ = ∑ p ∈ range M, x p • yv S φ n I P c tO kV sv p σ := by
      simp only [yv, Y, ← hl, sum_mul, sum_smul, smul_sum, mul_smul, sum_comm (s := I)]
    simp only [e, fi_ss, sum2, s2, ← sum_add_distrib]
    --> ⊢ ∑ x_1 ∈ range M, ∑ x_2 ∈ range M, x x_1 * x x_2 * ((fi (yv S φ n I P c tO kV sv x_1 0)) (yv S φ n I P c tO kV sv x_2 0) + (fi (yv S φ n I P c tO kV sv x_1 1)) (yv S φ n I P c tO kV sv x_2 1)) = ∑ x_1 ∈ range M, ∑ x_2 ∈ range M, ((fi (x x_1 • yv S φ n I P c tO kV sv x_1 0)) (x x_2 • yv S φ n I P c tO kV sv x_2 0) + (fi (x x_1 • yv S φ n I P c tO kV sv x_1 1)) (x x_2 • yv S φ n I P c tO kV sv x_2 1))
    exact sc fun _ _ => sc fun _ _ => by simp only [map_smul, LinearMap.smul_apply, smul_eq_mul]; /-> x✝² : x✝³ < M;  x✝ : x✝¹ < M  ⊢ x x✝³ * x x✝¹ * ((fi (yv S φ n I P c tO kV sv x✝³ 0)) (yv S φ n I P c tO kV sv x✝¹ 0) + (fi (yv S φ n I P c tO kV sv x✝³ 1)) (yv S φ n I P c tO kV sv x✝¹ 1)) = x x✝¹ * (x x✝³ * (fi (yv S φ n I P c tO kV sv x✝³ 0)) (yv S φ n I P c tO kV sv x✝¹ 0)) + x x✝¹ * (x x✝³ * (fi (yv S φ n I P c tO kV sv x✝³ 1)) (yv S φ n I P c tO kV sv x✝¹ 1)) -/ ring
  simp only [RHS, hl]
  refine congrArg₂ _ (congrArg₂ _ (congrArg₂ _ (congrArg₂ _ ?_ ?_) (congrArg _ ?_)) rfl) (congrArg _ ?_)
  --> ⊢ (S4 S φ n fun i j a b => (ip (∑ e ∈ I, (l (kron (P e)) * c e i j) • (lc n (tO e) φ + kV e))) (∑ e ∈ I, (l (kron (P e)) * c e a b) • (lc n (tO e) φ + kV e))) = ∑ x ∈ I, ∑ x_1 ∈ I, l (kron (P x)) * l (kron (P x_1)) * (ip (lc n (tO x) φ + kV x)) (lc n (tO x_1) φ + kV x_1) * ((Ga S) (zq n n (c x) φ φ)) (zq n n (c x_1) φ φ)
  · simp only [Ga_zq, S4_mul, S4_sum, LinearMap.map_sum₂]; congr 1; ext i j a b
    --> i j a b : ℕ
    --> ⊢ ∑ i_1 ∈ I, (ip ((l (kron (P i_1)) * c i_1 i j) • (lc n (tO i_1) φ + kV i_1))) … = ∑ e ∈ I, ∑ e_1 ∈ I, l (kron (P e)) * l (kron (P e_1)) * (ip (lc n (tO e) φ + kV e)) (lc n (tO e_1) φ + kV e_1) * (c e i j * c e_1 a b)
    simp only [map_sum, map_smul, LinearMap.smul_apply, smul_eq_mul]
    --> ⊢ ∑ x ∈ I, ∑ x_1 ∈ I, l (kron (P x_1)) * c x_1 a b * (l (kron (P x)) * c x i j * (ip (lc n (tO x) φ + kV x)) (lc n (tO x_1) φ + kV x_1)) = …
    exact sum_congr rfl fun _ _ => sum_congr rfl fun _ _ => by ring
  --> ⊢ (s2 n fun i j => ((ga S) (lc n (fun k => l (tv I P c tO i j k)) φ)) (2 • lc n (fun k => l (tv I P c tO i j k)) φ - lc n (fun k => l (tv I P c tO j i k)) φ)) = S2 S φ n fun k l_1 => s2 n fun i j => 2 * (l (tv I P c tO i j k) * l (tv I P c tO i j l_1)) - l (tv I P c tO i j k) * l (tv I P c tO j i l_1)
  · simp only [← lc_mulc, ← lc_subc]; simp only [lc]; rw [bil_s2]
    --> ⊢ ∑ e ∈ range n, ∑ k ∈ range n, (s2 n fun i j => l (tv I P c tO i j e) * (2 * l (tv I P c tO i j k) - l (tv I P c tO j i k))) * ((ga S) (φ e)) (φ k) = …
    exact sc fun _ _ => sc fun _ _ => congrArg (· * _) (sc fun _ _ => sc fun _ _ => by ring)
  --> ⊢ (s2 n fun i j => ((ga S) (∑ e ∈ I, (l (kron (P e)) * c e i j) • kV e)) (2 • lc n (fun k => l (tv I P c tO i j k)) φ - lc n (fun k => l (tv I P c tO j i k)) φ)) = ∑ x ∈ I, ∑ x_1 ∈ range n, (s2 n fun i j => c x i j * (2 * (l (kron (P x)) * l (tv I P c tO i j x_1)) - l (kron (P x)) * l (tv I P c tO j i x_1))) * ((ga S) (kV x)) (φ x_1)
  · simp only [← lc_mulc, ← lc_subc]; simp only [lc]; rw [bil_s2]
    --> ⊢ ∑ e ∈ I, ∑ k ∈ range n, (s2 n fun i j => l (kron (P e)) * c e i j * (2 * l (tv I P c tO i j k) - l (tv I P c tO j i k))) * ((ga S) (kV e)) (φ k) = …
    exact sum_congr rfl fun _ _ => sc fun _ _ => congrArg (· * _) (sc fun _ _ => sc fun _ _ => by ring)
  · refine Eq.trans ?_ ((bil_s2 S n I I (fun i j e => w i j * (2.53 * (l (kron (P e)) * c e i j) - 0.79 * (l (kron (P e)) * c e j i))) (fun i j e => 2.53 * (l (kron (P e)) * c e i j) - 0.79 * (l (kron (P e)) * c e j i)) kV kV).trans ?_)
    · refine sc fun i _ => sc fun j _ => ?_
      --> i : ℕ;  x✝¹ : i < n;  j : ℕ;  x✝ : j < n  ⊢ (long)
      simp only [mul_smul (w i j), ← smul_sum, LinearMap.map_smul₂, smul_eq_mul, sub_smul, sum_sub_distrib, mul_smul (2.53 : ℝ), mul_smul (0.79 : ℝ)]
    --> ⊢ ∑ e ∈ I, ∑ k ∈ I, (s2 n fun i j => w i j * (2.53 * (l (kron (P e)) * c e i j) - 0.79 * (l (kron (P e)) * c e j i)) * (2.53 * (l (kron (P k)) * c k i j) - 0.79 * (l (kron (P k)) * c k j i))) * ((ga S) (kV e)) (kV k) = ∑ x ∈ I, ∑ x_1 ∈ I, (l (kron (P x)) * l (kron (P x_1)) * s2 n fun i j => w i j * (2.53 * c x i j - 0.79 * c x j i) * (2.53 * c x_1 i j - 0.79 * c x_1 j i)) * ((ga S) (kV x)) (kV x_1)
    · refine sum_congr rfl fun _ _ => sum_congr rfl fun _ _ => congrArg (· * _) ?_
      --> x✝³ : ι;  x✝² : x✝³ ∈ I;  x✝¹ : ι;  x✝ : x✝¹ ∈ I
      --> ⊢ (s2 n fun i j => w i j * (2.53 * (l (kron (P x✝³)) * c x✝³ i j) - 0.79 * (l (kron (P x✝³)) * c x✝³ j i)) * (2.53 * (l (kron (P x✝¹)) * c x✝¹ i j) - 0.79 * (l (kron (P x✝¹)) * c x✝¹ j i))) = l (kron (P x✝³)) * l (kron (P x✝¹)) * s2 n fun i j => w i j * (2.53 * c x✝³ i j - 0.79 * c x✝³ j i) * (2.53 * c x✝¹ i j - 0.79 * c x✝¹ j i)
      simp only [s2, mul_sum]; /-> ⊢ ∑ x ∈ range n, ∑ x_1 ∈ range n, w x x_1 * (2.53 * (l (kron (P x✝³)) * c x✝³ x x_1) - 0.79 * (l (kron (P x✝³)) * c x✝³ x_1 x)) * (2.53 * (l (kron (P x✝¹)) * c x✝¹ x x_1) - 0.79 * (l (kron (P x✝¹)) * c x✝¹ x_1 x)) = ∑ x ∈ range n, ∑ i ∈ range n, l (kron (P x✝³)) * l (kron (P x✝¹)) * (w x i * (2.53 * c x✝³ x i - 0.79 * c x✝³ i x) * (2.53 * c x✝¹ x i - 0.79 * c x✝¹ i x)) -/ exact sc fun _ _ => sc fun _ _ => by ring
theorem RHS_add (t β β') : RHS S φ n I P c tO kV sv w t (β + β') = RHS S φ n I P c tO kV sv w t β + RHS S φ n I P c tO kV sv w t β' := by
  simp only [RHS, S2, s2, s4, OA, OB, Pi.add_apply, mul_add, add_sub_add_comm, sum_add_distrib, add_mul]; ring
theorem T2d (o : ON φ n) (w0 : ∀ i j, 0 < w i j) (ws : ∀ i j, w i j = w j i) (h : ∀ i < n, ∑ j ∈ range n, 1 / w i j ≤ 1) {X} (hX : psd M X) (hs : ∀ i j, X i j = X j i) :
    (s2 M fun p r => X p r * ∑ σ ∈ range 2, fi (yv S φ n I P c tO kV sv p σ) (yv S φ n I P c tO kV sv r σ)) ≤
    RHS S φ n I P c tO kV sv w (tv I P c tO) fun u v => ∑ p ∈ range M, u p * ∑ r ∈ range M, X p r * v r := by
  obtain ⟨L, hL⟩ := psd_factor hX fun i _ j _ => hs i j
  --> L : ℕ → Fin M → ℝ;  hL : ∀ i < M, ∀ j < M, X i j = ∑ a, L i a * L j a
  refine le_of_eq_of_le ?_ ((sum_le_sum fun a (_ : a ∈ univ) => T2c S M I P c tO kV sv o w0 ws h fun p => L p a).trans_eq ?_)
  --> ⊢ … = ∑ i, s2 M fun p r => L p i * L r i * ∑ σ ∈ range 2, (fi (yv S φ n I P c tO kV sv p σ)) (yv S φ n I P c tO kV sv r σ)
  · simp only [s2, sum_comm (s := (univ : Finset (Fin M)))]
    --> ⊢ ∑ x ∈ range M, ∑ x_1 ∈ range M, X x x_1 * ∑ σ ∈ range 2, (fi (yv S φ n I P c tO kV sv x σ)) (yv S φ n I P c tO kV sv x_1 σ) = ∑ x ∈ range M, ∑ y ∈ range M, ∑ x_1, L x x_1 * L y x_1 * ∑ σ ∈ range 2, (fi (yv S φ n I P c tO kV sv x σ)) (yv S φ n I P c tO kV sv y σ)
    exact sc fun p a => sc fun r b => by rw [hL p a r b, sum_mul]
  --> ⊢ (∑ i, RHS S φ n I P c tO kV sv w (tv I P c tO) fun u v => (∑ p ∈ range M, L p i * u p) * ∑ p ∈ range M, L p i * v p) = …
  have ad := RHS_add S (φ := φ) (n := n) (w := w) I P c tO kV sv (tv I P c tO)
  --> ad : ∀ (β β' : (ℕ → ℝ) → (ℕ → ℝ) → ℝ), RHS S φ n I P c tO kV sv w (tv I P c tO) (β + β') = RHS S φ n I P c tO kV sv w (tv I P c tO) β + RHS S φ n I P c tO kV sv w (tv I P c tO) β'
  generalize RHS S φ n I P c tO kV sv w (tv I P c tO) = R at ad ⊢
  --> R : ((ℕ → ℝ) → (ℕ → ℝ) → ℝ) → ℝ;  ad : ∀ (β β' : (ℕ → ℝ) → (ℕ → ℝ) → ℝ), R (β + β') = R β + R β'
  --> ⊢ (∑ i, R …) = R …
  have ms (f : Fin M → (ℕ → ℝ) → (ℕ → ℝ) → ℝ) : ∑ a, R (f a) = R (∑ a, f a) := (map_sum (AddMonoidHom.mk' R ad) _ _).symm
  rw [ms]; congr 1
  --> ⊢ (∑ a, fun u v => (∑ p ∈ range M, L p a * u p) * ∑ p ∈ range M, L p a * v p) = …
  ext u v
  --> u v : ℕ → ℝ
  --> ⊢ (∑ a, fun u v => (∑ p ∈ range M, L p a * u p) * ∑ p ∈ range M, L p a * v p) u v = ∑ p ∈ range M, u p * ∑ r ∈ range M, X p r * v r
  simp only [Finset.sum_apply, sum_mul_sum]
  --> ⊢ ∑ c, ∑ i ∈ range M, ∑ j ∈ range M, L i c * u i * (L j c * v j) = …
  simp only [mul_sum, sum_comm (s := (univ : Finset (Fin M)))]
  --> ⊢ ∑ x ∈ range M, ∑ y ∈ range M, ∑ x_1, L x x_1 * u x * (L y x_1 * v y) = ∑ x ∈ range M, ∑ i ∈ range M, u x * (X x i * v i)
  refine sc fun p a => sc fun r b => ?_
  --> p : ℕ;  a : p < M;  r : ℕ;  b : r < M  ⊢ ∑ x, L p x * u p * (L r x * v r) = u p * (X p r * v r)
  rw [hL p a r b, sum_mul, mul_sum]; /-> ⊢ ∑ x, L p x * u p * (L r x * v r) = ∑ i, u p * (L p i * L r i * v r) -/ exact sum_congr rfl fun _ _ => by ring
theorem yv_eq (q : ℕ → T) (hP : ∀ e, P e < M) : ∑ p ∈ range M, ∑ σ ∈ range 2, fi (an σ (q p) S.Ψ) (yv S φ n I P c tO kV sv p σ) =
    ∑ e ∈ I, Ga S (q (P e) ⊗ₜ (lc n (tO e) φ + kV e)) (zq n n (c e) φ φ) - ∑ i ∈ range n, ga S (lc M (sv i) q) (φ i) := by
  have Y (q k s) : ∑ σ ∈ range 2, fi (an σ q S.Ψ) (YY S φ n k s σ) = ∑ i ∈ range n, ∑ j ∈ range n, Ga S (q ⊗ₜ k i j) (φ i ⊗ₜ φ j) - ∑ i ∈ range n, s i * ga S q (φ i) := by
    simp only [← y1_eq, ga_eq, sum2, YY, map_sub, map_sum, map_smul, smul_eq_mul, mul_add, sum_add_distrib]; ring
  simp only [yv, Y, sum_sub_distrib]
  --> ⊢ ∑ x ∈ range M, ∑ i ∈ range n, ∑ j ∈ range n, ((Ga S) (q x ⊗ₜ[ℝ] ∑ e ∈ I, (kron (P e) x * c e i j) • (lc n (tO e) φ + kV e))) (φ i ⊗ₜ[ℝ] φ j) - ∑ x ∈ range M, ∑ i ∈ range n, sv i x * ((ga S) (q x)) (φ i) = …
  congr 1
  --> ⊢ ∑ x ∈ range M, ∑ i ∈ range n, ∑ j ∈ range n, ((Ga S) (q x ⊗ₜ[ℝ] ∑ e ∈ I, (kron (P e) x * c e i j) • (lc n (tO e) φ + kV e))) (φ i ⊗ₜ[ℝ] φ j) = ∑ e ∈ I, ((Ga S) (q (P e) ⊗ₜ[ℝ] (lc n (tO e) φ + kV e))) (zq n n (c e) φ φ)
  · simp only [tmul_sum, tmul_smul, LinearMap.map_sum₂, LinearMap.map_smul₂, sum_comm (t := I), zq]
    --> ⊢ ∑ y ∈ I, ∑ x ∈ range M, ∑ x_1 ∈ range n, ∑ x_2 ∈ range n, (kron (P y) x * c y x_1 x_2) • ((Ga S) (q x ⊗ₜ[ℝ] (lc n (tO y) φ + kV y))) (φ x_1 ⊗ₜ[ℝ] φ x_2) = ∑ e ∈ I, … (∑ i ∈ range n, ∑ j ∈ range n, c e i j • φ i ⊗ₜ[ℝ] φ j)
    refine sum_congr rfl fun e _ => ?_
    --> e : ι;  x✝ : e ∈ I
    --> ⊢ ∑ x ∈ range M, ∑ x_1 ∈ range n, ∑ x_2 ∈ range n, (kron (P e) x * c e x_1 x_2) • ((Ga S) (q x ⊗ₜ[ℝ] (lc n (tO e) φ + kV e))) (φ x_1 ⊗ₜ[ℝ] φ x_2) = …
    generalize lc n (tO e) φ + kV e = k
    --> k : T
    --> ⊢ ∑ x ∈ range M, ∑ x_1 ∈ range n, ∑ x_2 ∈ range n, (kron (P e) x * c e x_1 x_2) • ((Ga S) (q x ⊗ₜ[ℝ] k)) (φ x_1 ⊗ₜ[ℝ] φ x_2) = ((Ga S) (q (P e) ⊗ₜ[ℝ] k)) …
    simp [kron, hP]
  --> ⊢ ∑ x ∈ range M, ∑ i ∈ range n, sv i x * ((ga S) (q x)) (φ i) = ∑ i ∈ range n, ((ga S) (lc M (sv i) q)) (φ i)
  · rw [sum_comm]; /-> ⊢ ∑ y ∈ range n, ∑ x ∈ range M, sv y x * ((ga S) (q x)) (φ y) = ∑ i ∈ range n, ((ga S) (lc M (sv i) q)) (φ i) -/ exact sc fun i _ => lcl fun _ _ => rfl
end W
end
end

-- Module Baz
def Baz.Facts : Prop :=
  (((8 : ℕ) ≤ (Numerics.«Ar»)) ∧ (∀ «s» : ℕ, «s» < (2 : ℕ) → ((∀ «i» : ℕ, «i» < (Numerics.«Zn» «s») → (((Numerics.«Za» «s» «i») < (Numerics.«Ar»)) ∧ (((Numerics.«Zb» «s» «i») < (Numerics.«Ar»)) ∧ (((Numerics.«Zi» «s» (Numerics.«Za» «s» «i») (Numerics.«Zb» «s» «i»)) = «i») ∧ … (the rest restates the numerics in Lean)
section
set_option maxHeartbeats 200000
noncomputable section
namespace W
open QM Finset Numerics TensorProduct
def FF (s i : ℕ) : TT := Aφ (Za s i) ⊗ₜ Aφ (Zb s i) + Zs s • Aφ (Zb s i) ⊗ₜ Aφ (Za s i)
def ff (s i : ℕ) : TT := lc (Zln s i) (fun z => ZC s i (Zlo s i + z)) fun z => FF s (Zlo s i + z)
def La (f j : ℕ) : TT := zq 8 8 (WC f j) Aφ Aφ
def sw : TT →ₗ[ℝ] TT := (TensorProduct.comm ℝ T T).toLinearMap
theorem sw_t (f g : T) : sw (f ⊗ₜ g) = g ⊗ₜ f := rfl
theorem sw_sw (A) : sw (sw A) = A := comm_comm ℝ T T A
theorem sw_inv (B : TT →ₗ[ℝ] TT →ₗ[ℝ] ℝ) (h : ∀ f g f' g', B (f ⊗ₜ g) (f' ⊗ₜ g') = B (g ⊗ₜ f) (g' ⊗ₜ f')) (x y) : B x (sw y) = B (sw x) y :=
  LinearMap.congr_fun₂ (show B.compl₂ sw = B.comp sw from ext' fun f g => ext' fun f' g' => h f g g' f') x y
theorem La_sw (j) : La 1 j = sw (La 0 j) := by
  simp only [La, zq, map_sum, map_smul, sw_t, WC, if_true, one_ne_zero, if_false]; /-> ⊢ ∑ x ∈ range 8, ∑ x_1 ∈ range 8, Wcd x_1 x j • Aφ x ⊗ₜ[ℝ] Aφ x_1 = ∑ x ∈ range 8, ∑ x_1 ∈ range 8, Wcd x x_1 j • Aφ x_1 ⊗ₜ[ℝ] Aφ x -/ exact sum_comm
theorem oo_sw (j) : oo 1 j = sw (oo 0 j) := rfl
theorem Zs_sq (s) : Zs s * Zs s = 1 := by unfold Zs sgn; /-> ⊢ ((if s % 2 = 0 then 1 else -1) * if s % 2 = 0 then 1 else -1) = 1 -/ split_ifs <;> norm_num
theorem FF_sw (s i) : sw (FF s i) = Zs s • FF s i := by simp only [FF, map_add, map_smul, sw_t, smul_add, smul_smul, Zs_sq, one_smul, add_comm]
theorem ff_sw (s i) : sw (ff s i) = Zs s • ff s i := by simp only [ff, map_lc, FF_sw, lc_smul]
theorem zq_ext {m n} (h : m ≤ n) (A : ℕ → ℕ → ℝ) (f) : zq n n (fun i j => if i < m ∧ j < m then A i j else 0) f f = zq m m A f f := by
  simp only [zq, ite_and, ite_smul, zero_smul, sum_ite_irrel, sum_const_zero, sum_lt h]
theorem unpair (F : Baz.Facts) {s} (hs : s < 2) (L : ℕ → TT →ₗ[ℝ] ℝ) : ∑ i ∈ range (Zn s), L i (FF s i) = s2 Ar fun p q => Zk s p q * L (Zi s p q) (Aφ p ⊗ₜ Aφ q) := by
  obtain ⟨a, b⟩ := F.1.2 s hs
  --> a : ∀ i < Zn s, Za s i < Ar ∧ Zb s i < Ar ∧ Zi s (Za s i) (Zb s i) = i ∧ Zi s (Zb s i) (Za s i) = i ∧ Zlo s i + Zln s i ≤ Zn s
  --> b : ∀ p < Ar, ∀ q < Ar, Zi s p q < Zn s
  trans ∑ i ∈ range (Zn s), s2 Ar fun p q => (kron (Za s i) p * kron (Zb s i) q + Zs s * (kron (Zb s i) p * kron (Za s i) q)) * L i (Aφ p ⊗ₜ Aφ q)
  --> ⊢ ∑ i ∈ range (Zn s), (L i) (FF s i) = ∑ i ∈ range (Zn s), s2 Ar fun p q => (kron (Za s i) p * kron (Zb s i) q + Zs s * (kron (Zb s i) p * kron (Za s i) q)) * (L i) (Aφ p ⊗ₜ[ℝ] Aφ q)
  · refine sc fun i hi => ?_
    --> i : ℕ;  hi : i < Zn s  ⊢ (L i) (FF s i) = …
    simp [s2, FF, add_mul, sum_add_distrib, kron, (a i hi).1, (a i hi).2.1]
  --> ⊢ (∑ i ∈ range (Zn s), s2 Ar fun p q => (kron (Za s i) p * kron (Zb s i) q + Zs s * (kron (Zb s i) p * kron (Za s i) q)) * (L i) (Aφ p ⊗ₜ[ℝ] Aφ q)) = …
  simp only [s2, sum_comm (s := range (Zn s))]
  --> ⊢ ∑ x ∈ range Ar, ∑ y ∈ range Ar, ∑ x_1 ∈ range (Zn s), (kron (Za s x_1) x * kron (Zb s x_1) y + Zs s * (kron (Zb s x_1) x * kron (Za s x_1) y)) * (L x_1) (Aφ x ⊗ₜ[ℝ] Aφ y) = ∑ x ∈ range Ar, ∑ x_1 ∈ range Ar, Zk s x x_1 * (L (Zi s x x_1)) (Aφ x ⊗ₜ[ℝ] Aφ x_1)
  refine sc fun p hp => sc fun q hq => sum_eq_single_of_mem _ (mem_range.2 (b p hp q hq)) fun i hi n => ?_
  --> p : ℕ;  hp : p < Ar;  q : ℕ;  hq : q < Ar;  i : ℕ;  hi : i ∈ range (Zn s);  n : i ≠ Zi s p q
  --> ⊢ (kron (Za s i) p * kron (Zb s i) q + Zs s * (kron (Zb s i) p * kron (Za s i) q)) * (L i) (Aφ p ⊗ₜ[ℝ] Aφ q) = 0
  obtain ⟨_, _, c, d, _⟩ := a i (mem_range.1 hi)
  --> left✝¹ : Za s i < Ar;  left✝ : Zb s i < Ar;  c : Zi s (Za s i) (Zb s i) = i
  --> d : Zi s (Zb s i) (Za s i) = i;  right✝ : Zlo s i + Zln s i ≤ Zn s
  have z {x y} (h : Zi s x y = i) : kron x p * kron y q = 0 := by
    by_cases e : x = p ∧ y = q
    --> e : x = p ∧ y = q
    · rw [e.1, e.2] at h; /-> h : Zi s p q = i -/ exact absurd h.symm n
    --> e : ¬(x = p ∧ y = q)
    · rcases not_and_or.1 e with e | e <;> simp [kron, e]
  rw [z c, z d]; /-> ⊢ (0 + Zs s * 0) * (L i) (Aφ p ⊗ₜ[ℝ] Aφ q) = 0 -/ simp
theorem sum_low (n) (A B : ℕ → ℕ → ℝ) (h : ∀ i j, A i j = A j i) (k : ∀ i j, B i j = B j i) :
    ∑ i ∈ range n, ∑ j ∈ range n, A i j * B i j = ∑ i ∈ range n, ∑ j ∈ range n, (if i < j then 0 else (2 - kron i j) * A i j) * B i j := by
  apply mul_left_cancel₀ two_ne_zero
  --> ⊢ 2 * ∑ i ∈ range n, ∑ j ∈ range n, A i j * B i j = 2 * ∑ i ∈ range n, ∑ j ∈ range n, (if i < j then 0 else (2 - kron i j) * A i j) * B i j
  rw [two_mul, two_mul]; nth_rw 1 [sum_comm (f := fun i j => (if i < j then 0 else (2 - kron i j) * A i j) * B i j)]
  --> ⊢ … + ∑ i ∈ range n, ∑ j ∈ range n, A i j * B i j = ∑ y ∈ range n, ∑ x ∈ range n, (if x < y then 0 else (2 - kron x y) * A x y) * B x y + …
  simp only [← sum_add_distrib]
  --> ⊢ ∑ x ∈ range n, ∑ x_1 ∈ range n, (A x x_1 * B x x_1 + A x x_1 * B x x_1) = ∑ x ∈ range n, ∑ x_1 ∈ range n, ((if x_1 < x then 0 else (2 - kron x_1 x) * A x_1 x) * B x_1 x + (if x < x_1 then 0 else (2 - kron x x_1) * A x x_1) * B x x_1)
  refine sc fun i _ => sc fun j _ => ?_
  --> i : ℕ;  x✝¹ : i < n;  j : ℕ;  x✝ : j < n
  --> ⊢ A i j * B i j + A i j * B i j = (if j < i then 0 else (2 - kron j i) * A j i) * B j i + (if i < j then 0 else (2 - kron i j) * A i j) * B i j
  rw [h j i, k j i]; unfold kron; /-> ⊢ A i j * B i j + A i j * B i j = (if j < i then 0 else (2 - if j = i then 1 else 0) * A i j) * B i j + (if i < j then 0 else (2 - if i = j then 1 else 0) * A i j) * B i j -/ split_ifs <;> first | omega | ring
def EI : Finset (ℕ × ℕ) := range 2 ×ˢ range WN
def ZD (s i j : ℕ) : ℝ := if Zlo s i ≤ j ∧ j < Zlo s i + Zln s i then ((ZQ s i j : ℝ) - 1048576) * Zcs 0 s i else 0
def ZU (s i j : ℕ) : ℝ := ∑ a ∈ range (Zn s), ∑ b ∈ range (Zn s), ZD s i a * ZRu s a b * ZD s j b
theorem ZU_sym (s i j) : ZU s i j = ZU s j i := sum_comm.trans (sc fun a _ => sc fun b _ => by
  --> ⊢ ZD s i b * ZRu s b a * ZD s j a = ZD s j a * ZRu s a b * ZD s i b
  rw [show ZRu s b a = ZRu s a b by unfold ZRu ZRn; rw [max_comm, min_comm]]; /-> ⊢ ZD s i b * ZRu s a b * ZD s j a = ZD s j a * ZRu s a b * ZD s i b -/ ring)
theorem ZD_sum {M : Type} [AddCommGroup M] [Module ℝ M] (F : Baz.Facts) {s i} (hs : s < 2) (hi : i < Zn s) (f : ℕ → M) :
    ∑ j ∈ range (Zn s), ZD s i j • f j = ∑ z ∈ range (Zln s i), (((ZQ s i (Zlo s i + z) : ℝ) - 1048576) * Zcs 0 s i) • f (Zlo s i + z) := by
  simp only [ZD, ite_smul, zero_smul, ← sum_filter]
  --> ⊢ ∑ a ∈ range (Zn s) with Zlo s i ≤ a ∧ a < Zlo s i + Zln s i, ((↑(ZQ s i a) - 1048576) * Zcs 0 s i) • f a = …
  rw [show {j ∈ range (Zn s) | Zlo s i ≤ j ∧ j < Zlo s i + Zln s i} = Ico (Zlo s i) (Zlo s i + Zln s i) by
    have := ((F.1.2 s hs).1 i hi).2.2.2.2; ext; simp only [mem_filter, mem_range, mem_Ico]; omega, sum_Ico_eq_sum_range, Nat.add_sub_cancel_left]
theorem ZG_eq (F : Baz.Facts) {s i j} (hs : s < 2) (hi : i < Zn s) (hj : j < Zn s) : ZG s i j = ZU s i j := by
  have x := ZD_sum (M := ℝ) F hs hi; have y := ZD_sum (M := ℝ) F hs hj
  --> x : ∀ (f : ℕ → ℝ), ∑ j ∈ range (Zn s), ZD s i j • f j = ∑ z ∈ range (Zln s i), ((↑(ZQ s i (Zlo s i + z)) - 1048576) * Zcs 0 s i) • f (Zlo s i + z)
  --> y : ∀ (f : ℕ → ℝ), ∑ j_1 ∈ range (Zn s), ZD s j j_1 • f j_1 = ∑ z ∈ range (Zln s j), ((↑(ZQ s j (Zlo s j + z)) - 1048576) * Zcs 0 s j) • f (Zlo s j + z)
  simp only [smul_eq_mul] at x y
  --> x : ∀ (f : ℕ → ℝ), ∑ x ∈ range (Zn s), ZD s i x * f x = ∑ x ∈ range (Zln s i), (↑(ZQ s i (Zlo s i + x)) - 1048576) * Zcs 0 s i * f (Zlo s i + x)
  --> y : ∀ (f : ℕ → ℝ), ∑ x ∈ range (Zn s), ZD s j x * f x = ∑ x ∈ range (Zln s j), (↑(ZQ s j (Zlo s j + x)) - 1048576) * Zcs 0 s j * f (Zlo s j + x)
  have p {k} (hk : k < Zn s) : ∑ b ∈ range (Zn s), ZD s i b * ZRu s k b = Zcs 0 s i * ((2147483648 * (ZPh s i k : ℝ) + ZPl s i k - 1152921504606846976) / 1073741824 - ZSQ s i) := by
    have e : 2147483648 * (ZPh s i k : ℝ) + ZPl s i k = (ZN1 s i k : ℝ) - ZN2 s i k := by
      rw [← Nat.cast_sub (F.2.2.1 s hs i hi k hk), ZPh, ZPl]; generalize ZN1 s i k - ZN2 s i k = n; /-> n : ℕ  ⊢ 2147483648 * ↑(n / 2147483648) + ↑(n % 2147483648) = ↑n -/ exact_mod_cast Nat.div_add_mod n 2147483648
    rw [e, x, ZN1, ZN2, ZSQ]; push_cast
    --> ⊢ ∑ x ∈ range (Zln s i), (↑(ZQ s i (Zlo s i + x)) - 1048576) * Zcs 0 s i * ZRu s k (Zlo s i + x) = Zcs 0 s i * ((∑ x ∈ range (Zln s i), ↑(ZQ s i (Zlo s i + x)) * ↑(ZRn s k (Zlo s i + x)) + 1152921504606846976 - 1048576 * ∑ x ∈ range (Zln s i), ↑(ZRn s k (Zlo s i + x)) - 1152921504606846976) / 1073741824 - ∑ z ∈ range (Zln s i), (↑(ZQ s i (Zlo s i + z)) - 1048576))
    rw [sub_right_comm, add_sub_cancel_right]
    --> ⊢ … = Zcs 0 s i * ((… - …) / 1073741824 - …)
    simp only [mul_sum, ← sum_sub_distrib, sum_div]; /-> ⊢ … = ∑ i_1 ∈ range (Zln s i), Zcs 0 s i * ((↑(ZQ s i (Zlo s i + i_1)) * ↑(ZRn s k (Zlo s i + i_1)) - 1048576 * ↑(ZRn s k (Zlo s i + i_1))) / 1073741824 - (↑(ZQ s i (Zlo s i + i_1)) - 1048576)) -/ exact sc fun _ _ => by unfold ZRu; /-> x✝ : x✝¹ < Zln s i  ⊢ (↑(ZQ s i (Zlo s i + x✝¹)) - 1048576) * Zcs 0 s i * (↑(ZRn s k (Zlo s i + x✝¹)) / 1073741824 - 1) = Zcs 0 s i * ((↑(ZQ s i (Zlo s i + x✝¹)) * ↑(ZRn s k (Zlo s i + x✝¹)) - 1048576 * ↑(ZRn s k (Zlo s i + x✝¹))) / 1073741824 - (↑(ZQ s i (Zlo s i + x✝¹)) - 1048576)) -/ ring
  rw [ZU_sym, ZU]
  --> ⊢ ZG s i j = ∑ a ∈ range (Zn s), ∑ b ∈ range (Zn s), ZD s j a * ZRu s a b * ZD s i b
  simp only [mul_assoc, ← mul_sum, mul_comm (ZRu _ _ _)]
  --> ⊢ ZG s i j = ∑ x ∈ range (Zn s), ZD s j x * ∑ i_1 ∈ range (Zn s), ZD s i i_1 * ZRu s x i_1
  rw [y, ZG, Zdt, ZSQ.eq_1 s j]; push_cast
  conv_lhs => simp only [mul_sum, ← sum_sub_distrib, ← sum_add_distrib, sum_div]
  refine sc fun z hz => ?_
  --> z : ℕ;  hz : z < Zln s j  ⊢ (long)
  rw [p ((Nat.add_lt_add_left hz _).trans_le ((F.1.2 s hs).1 j hj).2.2.2.2)]; ring
variable (S : St)
theorem ZU_le (F : Baz.Facts) {s} (hs : s < 2) (r : ∀ i < Zn s, ∀ j < Zn s, ZR s i j = RR (FF s i) (FF s j)) :
    ∑ i ∈ range (Zn s), ∑ j ∈ range (Zn s), RR (ff s i) (ff s j) * Ga S (FF s i) (FF s j) ≤ ∑ i ∈ range (Zn s), ∑ j ∈ range (Zn s), ZU s i j * Ga S (FF s i) (FF s j) := by
  have e {i} (hi : i < Zn s) : ff s i = ∑ j ∈ range (Zn s), ZD s i j • Zcs 1 s j • FF s j := by
    rw [ZD_sum F hs hi]; /-> ⊢ ff s i = ∑ z ∈ range (Zln s i), ((↑(ZQ s i (Zlo s i + z)) - 1048576) * Zcs 0 s i) • Zcs 1 s (Zlo s i + z) • FF s (Zlo s i + z) -/ simp only [ff, lc, ZC, smul_smul]
  have p : psd (Zn s) fun i j => ZU s i j - RR (ff s i) (ff s j) := psd_congr (psd_conj (F.2.1 s hs) (Zn s) (ZD s)) fun i hi j hj => by
    --> i : ℕ;  hi : i < Zn s;  j : ℕ;  hj : j < Zn s
    --> ⊢ ∑ i_1 ∈ range (Zn s), ∑ j_1 ∈ range (Zn s), ZD s i i_1 * (ZRu s i_1 j_1 - Zcs 1 s i_1 * Zcs 1 s j_1 * ZR s i_1 j_1) * ZD s j j_1 = ZU s i j - (RR (ff s i)) (ff s j)
    rw [e hi, LinearMap.map_sum₂, e hj]; simp only [ZU, map_sum, map_smul, LinearMap.smul_apply, smul_eq_mul, ← sum_sub_distrib]
    --> ⊢ … = ∑ x ∈ range (Zn s), ∑ x_1 ∈ range (Zn s), (ZD s i x * ZRu s x x_1 * ZD s j x_1 - ZD s j x_1 * (Zcs 1 s x_1 * (ZD s i x * (Zcs 1 s x * (RR (FF s x)) (FF s x_1)))))
    exact sc fun a ha => sc fun b hb => by rw [r a ha b hb]; /-> a : ℕ;  ha : a < Zn s;  b : ℕ;  hb : b < Zn s  ⊢ ZD s i a * (ZRu s a b - Zcs 1 s a * Zcs 1 s b * (RR (FF s a)) (FF s b)) * ZD s j b = ZD s i a * ZRu s a b * ZD s j b - ZD s j b * (Zcs 1 s b * (ZD s i a * (Zcs 1 s a * (RR (FF s a)) (FF s b)))) -/ ring
  have k (a b) := gram_nn p fun i => Bv S a b (FF s i)
  --> k : ∀ (a b : ℕ), 0 ≤ ∑ i ∈ range (Zn s), ∑ j ∈ range (Zn s), (ZU s i j - (RR (ff s i)) (ff s j)) * (fi ((Bv S a b) (FF s i))) ((Bv S a b) (FF s j))
  simp only [Ga_eq0, sum2, mul_add, sum_add_distrib, sub_mul, sum_sub_distrib] at k ⊢
  --> k : ∀ (a b : ℕ), 0 ≤ ∑ x ∈ range (Zn s), ∑ x_1 ∈ range (Zn s), ZU s x x_1 * (fi ((Bv S a b) (FF s x))) ((Bv S a b) (FF s x_1)) - ∑ x ∈ range (Zn s), ∑ x_1 ∈ range (Zn s), (RR (ff s x)) (ff s x_1) * (fi ((Bv S a b) (FF s x))) ((Bv S a b) (FF s x_1))
  --> ⊢ (long)
  linarith only [k 0 0, k 0 1, k 1 0, k 1 1]
theorem baz2 (G : Gen.Facts) (H : BasA.Facts) (K : AOK) (V : Wi.Facts) (F : Baz.Facts) {w : Config 2 → ℝ} (hw : Weight w)
    (h : ∀ y : Config 2, y 0 ≠ y 1 → 0 < rg Akn Akc Aka 0 (y 0 - y 1) ∧ 1 / rg Akn Akc Aka 0 (y 0 - y 1) ≤ w y) :
    2 * S4 S Aφ Ar ZT + 2 * ∑ e ∈ EI, Ga S (oo e.1 e.2) (La e.1 e.2) - ∑ e ∈ EI, ∑ f ∈ EI, RR (oo e.1 e.2) (oo f.1 f.2) * Ga S (La e.1 e.2) (La f.1 f.2) ≤
      ∑ i, ∑ j ∈ Iio i, ((∫ x, w ![x i, x j] * S.ψ x ^ 2) + ∫ x, w ![x j, x i] * S.ψ x ^ 2) := by
  refine le_trans ?_ (baz S Akn Akc Aka ((range (Zn 0)).disjSum ((range (Zn 1)).disjSum EI))
    (Sum.elim (ff 0) (Sum.elim (ff 1) fun e => oo e.1 e.2)) (Sum.elim (FF 0) (Sum.elim (FF 1) fun e => La e.1 e.2)) hw h)
  have z (i j) : Ga S (FF 0 i) (FF 1 j) = 0 := by
    have := sw_inv _ (Ga_sw S) (FF 0 i) (FF 1 j)
    --> this : ((Ga S) (FF 0 i)) (sw (FF 1 j)) = ((Ga S) (sw (FF 0 i))) (FF 1 j)
    simp only [FF_sw, map_smul, LinearMap.smul_apply, smul_eq_mul, show Zs 0 = 1 from rfl, show Zs 1 = -1 from rfl] at this; /-> this : -1 * ((Ga S) (FF 0 i)) (FF 1 j) = 1 * ((Ga S) (FF 0 i)) (FF 1 j) -/ linarith
  have z' (i j) := (Ga_comm S _ _).trans (z i j)
  --> z' : ∀ (i j : ℕ), ((Ga S) (FF 1 j)) (FF 0 i) = 0  ⊢ (long)
  have c (s) : ∑ e ∈ EI, ∑ i ∈ range (Zn s), RR (oo e.1 e.2) (ff s i) * Ga S (La e.1 e.2) (FF s i) = ∑ i ∈ range (Zn s), ∑ e ∈ EI, RR (ff s i) (oo e.1 e.2) * Ga S (FF s i) (La e.1 e.2) := by
    rw [sum_comm]; /-> ⊢ ∑ y ∈ range (Zn s), ∑ x ∈ EI, (RR (oo x.1 x.2)) (ff s y) * ((Ga S) (La x.1 x.2)) (FF s y) = … -/ exact sc fun _ _ => sum_congr rfl fun _ _ => by rw [RR_comm, Ga_comm]
  have m {s} (hs : s < 2) : S4 S Aφ Ar (fun p q r t => Zk s p q * (Zk s r t * ZZ s (Zi s p q) (Zi s r t) - if r < 8 ∧ t < 8 then 2 * ZW s (Zi s p q) r t else 0)) ≤
      ∑ i ∈ range (Zn s), Ga S (ff s i) (FF s i) - (∑ i ∈ range (Zn s), ∑ j ∈ range (Zn s), RR (ff s i) (ff s j) * Ga S (FF s i) (FF s j)) / 2 -
      ∑ i ∈ range (Zn s), ∑ e ∈ EI, RR (ff s i) (oo e.1 e.2) * Ga S (FF s i) (La e.1 e.2) := by
    have a := (F.1.2 s hs).1
    --> a : ∀ i < Zn s, Za s i < Ar ∧ Zb s i < Ar ∧ Zi s (Za s i) (Zb s i) = i ∧ Zi s (Zb s i) (Za s i) = i ∧ Zlo s i + Zln s i ≤ Zn s
    have lt {i z} (hi : i < Zn s) (hz : z < Zln s i) : Zlo s i + z < Zn s := (Nat.add_lt_add_left hz _).trans_le (a i hi).2.2.2.2
    have r {i j} (hi : i < Zn s) (hj : j < Zn s) : ZR s i j = RR (FF s i) (FF s j) := by
      obtain ⟨a1, a2, -⟩ := a i hi; obtain ⟨b1, b2, -⟩ := a j hj
      --> a1 : Za s i < Ar;  a2 : Zb s i < Ar;  b1 : Za s j < Ar;  b2 : Zb s j < Ar
      rw [ZR, AJ_eq G H K _ a1 _ b1 _ a2 _ b2, AJ_eq G H K _ a1 _ b2 _ a2 _ b1]
      --> ⊢ 2 * ((RI ((pm (Aφ (Za s i))) (Aφ (Za s j)))) ((pm (Aφ (Zb s i))) (Aφ (Zb s j))) + Zs s * (RI ((pm (Aφ (Za s i))) (Aφ (Zb s j)))) ((pm (Aφ (Zb s i))) (Aφ (Za s j)))) = (RR (FF s i)) (FF s j)
      simp only [FF, ← RR_t, map_add, map_smul, LinearMap.add_apply, LinearMap.smul_apply, smul_eq_mul]
      rw [RR_sw (Aφ (Zb s i)), RR_sw (Aφ (Zb s i))]
      linear_combination -RR (Aφ (Za s i) ⊗ₜ Aφ (Zb s i)) (Aφ (Za s j) ⊗ₜ Aφ (Zb s j)) * Zs_sq s
    have zw (j i k) : ZW s j i k = ∑ l ∈ range WN, Wcd i k l * RR (ff s j) (oo 0 l) := by
      rw [lcr fun _ _ => rfl, RR_comm]
      --> ⊢ ZW s j i k = (RR (lc WN (Wcd i k) (oo 0))) (ff s j)
      exact lcr fun z _ => by simp only [ZW0, WJ6_eq K V, FF, map_add, map_smul, smul_eq_mul]
    refine le_trans (le_of_eq ?_) (sub_le_sub_right (sub_le_sub_left (div_le_div_of_nonneg_right (ZU_le S F hs fun _ hi _ hj => r hi hj) zero_le_two) _) _)
    --> ⊢ … = … - (∑ i ∈ range (Zn s), ∑ j ∈ range (Zn s), ZU s i j * ((Ga S) (FF s i)) (FF s j)) / 2 - …
    trans ∑ i ∈ range (Zn s), (Ga S).flip (lc (Zn s) (ZZ s i) (FF s) - zq 8 8 (fun r t => 2 * ZW s i r t) Aφ Aφ) (FF s i)
    --> ⊢ … = ∑ i ∈ range (Zn s), ((Ga S).flip (lc (Zn s) (ZZ s i) (FF s) - zq 8 8 (fun r t => 2 * ZW s i r t) Aφ Aφ)) (FF s i)
    · rw [unpair F hs]; refine sc fun p _ => sc fun q _ => ?_
      --> p : ℕ;  x✝¹ : p < Ar;  q : ℕ;  x✝ : q < Ar
      --> ⊢ ∑ r ∈ range Ar, ∑ s_1 ∈ range Ar, (fun p q r s_2 => (fun p q r t => …) p q r s_2 * ((Ga S) (Aφ p ⊗ₜ[ℝ] Aφ q)) (Aφ r ⊗ₜ[ℝ] Aφ s_2)) p q r s_1 = (fun p q => Zk s p q * ((Ga S).flip (lc (Zn s) (ZZ s (Zi s p q)) (FF s) - zq 8 8 (fun r t => 2 * ZW s (Zi s p q) r t) Aφ Aφ)) (Aφ p ⊗ₜ[ℝ] Aφ q)) p q
      have := unpair F hs fun j => ZZ s (Zi s p q) j • Ga S (Aφ p ⊗ₜ Aφ q)
      --> this : ∑ i ∈ range (Zn s), (ZZ s (Zi s p q) i • (Ga S) (Aφ p ⊗ₜ[ℝ] Aφ q)) (FF s i) = s2 Ar fun p_1 q_1 => Zk s p_1 q_1 * (ZZ s (Zi s p q) (Zi s p_1 q_1) • (Ga S) (Aφ p ⊗ₜ[ℝ] Aφ q)) (Aφ p_1 ⊗ₜ[ℝ] Aφ q_1)
      simp only [LinearMap.smul_apply, smul_eq_mul] at this
      --> this : ∑ x ∈ range (Zn s), ZZ s (Zi s p q) x * ((Ga S) (Aφ p ⊗ₜ[ℝ] Aφ q)) (FF s x) = s2 Ar fun p_1 q_1 => Zk s p_1 q_1 * (ZZ s (Zi s p q) (Zi s p_1 q_1) * ((Ga S) (Aφ p ⊗ₜ[ℝ] Aφ q)) (Aφ p_1 ⊗ₜ[ℝ] Aφ q_1))
      beta_reduce
      --> ⊢ ∑ r ∈ range Ar, ∑ s_1 ∈ range Ar, Zk s p q * (Zk s r s_1 * ZZ s (Zi s p q) (Zi s r s_1) - if r < 8 ∧ s_1 < 8 then 2 * ZW s (Zi s p q) r s_1 else 0) * ((Ga S) (Aφ p ⊗ₜ[ℝ] Aφ q)) (Aφ r ⊗ₜ[ℝ] Aφ s_1) = …
      rw [LinearMap.flip_apply, map_sub, ← lcr fun _ _ => rfl, this, ← zq_ext F.1.1]
      --> ⊢ … = Zk s p q * ((s2 Ar fun p_1 q_1 => Zk s p_1 q_1 * (ZZ s (Zi s p q) (Zi s p_1 q_1) * ((Ga S) (Aφ p ⊗ₜ[ℝ] Aφ q)) (Aφ p_1 ⊗ₜ[ℝ] Aφ q_1))) - ((Ga S) (Aφ p ⊗ₜ[ℝ] Aφ q)) (zq Ar Ar (fun i j => if i < 8 ∧ j < 8 then 2 * ZW s (Zi s p q) i j else 0) Aφ Aφ))
      simp only [zq, s2, map_sum, map_smul, smul_eq_mul, ← sum_sub_distrib, mul_sum]
      --> ⊢ … = ∑ x ∈ range Ar, ∑ i ∈ range Ar, Zk s p q * (Zk s x i * (ZZ s (Zi s p q) (Zi s x i) * ((Ga S) (Aφ p ⊗ₜ[ℝ] Aφ q)) (Aφ x ⊗ₜ[ℝ] Aφ i)) - (if x < 8 ∧ i < 8 then 2 * ZW s (Zi s p q) x i else 0) * ((Ga S) (Aφ p ⊗ₜ[ℝ] Aφ q)) (Aφ x ⊗ₜ[ℝ] Aφ i))
      exact sc fun _ _ => sc fun _ _ => by ring
    --> ⊢ ∑ i ∈ range (Zn s), ((Ga S).flip (lc (Zn s) (ZZ s i) (FF s) - zq 8 8 (fun r t => 2 * ZW s i r t) Aφ Aφ)) (FF s i) = …
    rw [sum_low _ _ _ (ZU_sym s) fun _ _ => Ga_comm S _ _, sum_div, ← sum_sub_distrib, ← sum_sub_distrib]
    --> ⊢ … = ∑ x ∈ range (Zn s), (((Ga S) (ff s x)) (FF s x) - (∑ j ∈ range (Zn s), (if x < j then 0 else (2 - kron x j) * ZU s x j) * ((Ga S) (FF s x)) (FF s j)) / 2 - ∑ e ∈ EI, (RR (ff s x)) (oo e.1 e.2) * ((Ga S) (FF s x)) (La e.1 e.2))
    refine sc fun i hi => ?_
    --> i : ℕ;  hi : i < Zn s
    --> ⊢ … = ((Ga S) (ff s i)) (FF s i) - (∑ j ∈ range (Zn s), (if i < j then 0 else (2 - kron i j) * ZU s i j) * ((Ga S) (FF s i)) (FF s j)) / 2 - ∑ e ∈ EI, (RR (ff s i)) (oo e.1 e.2) * ((Ga S) (FF s i)) (La e.1 e.2)
    rw [LinearMap.flip_apply, map_sub]; congr 1
    --> ⊢ ((Ga S) (FF s i)) (lc (Zn s) (ZZ s i) (FF s)) = …
    · rw [← lcr fun _ _ => rfl]; simp only [ZZ, sub_mul _ _ (Ga S _ _), sum_sub_distrib]; congr 1
      --> ⊢ ∑ x ∈ range (Zn s), (if Zlo s i ≤ x ∧ x < Zlo s i + Zln s i then ZC s i x else 0) * ((Ga S) (FF s i)) (FF s x) = ((Ga S) (ff s i)) (FF s i)
      · simp only [ite_mul, zero_mul, ← sum_filter]
        --> ⊢ ∑ a ∈ range (Zn s) with Zlo s i ≤ a ∧ a < Zlo s i + Zln s i, ZC s i a * ((Ga S) (FF s i)) (FF s a) = ((Ga S) (ff s i)) (FF s i)
        rw [show {j ∈ range (Zn s) | Zlo s i ≤ j ∧ j < Zlo s i + Zln s i} = Ico (Zlo s i) (Zlo s i + Zln s i) by
          have := (a i hi).2.2.2.2; ext; simp only [mem_filter, mem_range, mem_Ico]; omega, sum_Ico_eq_sum_range, Nat.add_sub_cancel_left, Ga_comm S (ff s i)]
        --> ⊢ ∑ k ∈ range (Zln s i), ZC s i (Zlo s i + k) * ((Ga S) (FF s i)) (FF s (Zlo s i + k)) = ((Ga S) (FF s i)) (ff s i)
        exact lcr fun _ _ => rfl
      --> ⊢ ∑ x ∈ range (Zn s), (if i < x then 0 else (2 - kron i x) * ZG s i x) / 2 * ((Ga S) (FF s i)) (FF s x) = …
      · rw [sum_div]; refine sc fun j hj => ?_
        --> j : ℕ;  hj : j < Zn s
        --> ⊢ (if i < j then 0 else (2 - kron i j) * ZG s i j) / 2 * ((Ga S) (FF s i)) (FF s j) = … / 2
        rw [ZG_eq F hs hi hj]; /-> ⊢ … / 2 * ((Ga S) (FF s i)) (FF s j) = (if i < j then 0 else (2 - kron i j) * ZU s i j) * ((Ga S) (FF s i)) (FF s j) / 2 -/ ring
    --> ⊢ ((Ga S) (FF s i)) (zq 8 8 (fun r t => 2 * ZW s i r t) Aφ Aφ) = …
    · rw [EI, sum_product, sum2]
      --> ⊢ … = ∑ y ∈ range WN, (RR (ff s i)) (oo (0, y).1 (0, y).2) * ((Ga S) (FF s i)) (La (0, y).1 (0, y).2) + ∑ y ∈ range WN, (RR (ff s i)) (oo (1, y).1 (1, y).2) * ((Ga S) (FF s i)) (La (1, y).1 (1, y).2)
      simp only [oo_sw, La_sw, sw_inv _ (Ga_sw S), sw_inv _ RR_sw, ff_sw, FF_sw, LinearMap.map_smul₂, smul_eq_mul, mul_mul_mul_comm (Zs s), Zs_sq, one_mul, ← two_mul]
      --> ⊢ … = 2 * ∑ x ∈ range WN, (RR (ff s i)) (oo 0 x) * ((Ga S) (FF s i)) (La 0 x)
      simp only [La, zq, zw, map_sum, map_smul, smul_eq_mul, mul_sum, sum_mul, sum_comm (s := range WN), WC, if_true]
      --> ⊢ ∑ x ∈ range 8, ∑ x_1 ∈ range 8, ∑ i_1 ∈ range WN, 2 * (Wcd x x_1 i_1 * (RR (ff s i)) (oo 0 i_1)) * ((Ga S) (FF s i)) (Aφ x ⊗ₜ[ℝ] Aφ x_1) = ∑ x ∈ range 8, ∑ x_1 ∈ range 8, ∑ i_1 ∈ range WN, 2 * ((RR (ff s i)) (oo 0 i_1) * (Wcd x x_1 i_1 * ((Ga S) (FF s i)) (Aφ x ⊗ₜ[ℝ] Aφ x_1)))
      exact sc fun _ _ => sc fun _ _ => sc fun _ _ => by ring
  unfold ZT
  rw [← S4_sum, sum2, ← RR]
  simp only [sum_disjSum, Sum.elim_inl, Sum.elim_inr, z, z', mul_zero, sum_const_zero, sum_add_distrib, c]; linarith only [m two_pos, m one_lt_two]
theorem tot (κ : ℕ × ℕ → ℕ × ℕ → ℝ) (KK : ℕ → ℕ → ℕ → ℝ) (h0 : ∀ j l, KK j 0 l = κ (0, j) (0, l) + κ (1, j) (1, l)) (h1 : ∀ j l, KK j 1 l = κ (0, j) (1, l) + κ (1, j) (0, l)) :
    ∑ e ∈ EI, ∑ f ∈ EI, κ e f * Ga S (La e.1 e.2) (La f.1 f.2) = S4 S Aφ 8 fun i k a b => ∑ j ∈ range WN, WC 0 j i k * ∑ f ∈ range 2, ∑ l ∈ range WN, KK j f l * WC f l a b := by
  trans ∑ j ∈ range WN, ∑ f ∈ range 2, ∑ l ∈ range WN, KK j f l * Ga S (La 0 j) (La f l)
  --> ⊢ … = ∑ j ∈ range WN, ∑ f ∈ range 2, ∑ l ∈ range WN, KK j f l * ((Ga S) (La 0 j)) (La f l)
  · simp only [EI, sum_product, sum2, La_sw, sw_inv _ (Ga_sw S), sw_sw, h0, h1, add_mul, sum_add_distrib]; ring
  --> ⊢ ∑ j ∈ range WN, ∑ f ∈ range 2, ∑ l ∈ range WN, KK j f l * ((Ga S) (La 0 j)) (La f l) = …
  simp only [La, Ga_zq, S4_mul, S4_sum, mul_sum, mul_left_comm (WC 0 _ _ _) (KK _ _ _)]
end W
end
end

-- Module BasB
def BasB.Facts : Prop :=
  (∀ «p» : ℕ, «p» < (Numerics.«Bnp») → (((Numerics.«Bsh» «p») < (200 : ℕ)) ∧ (∀ «k» : ℕ, «k» < (3 : ℕ) → ((Numerics.«Bpw» «p» «k») ≤ (Numerics.«BL» (Numerics.«Bsh» «p»)))))) ∧
  (∀ «p» : ℕ, «p» < (Numerics.«Bnp») → (∀ «q» : ℕ, «q» < (Numerics.«Bnp») → (∀ «t» : ℕ, «t» < … (the rest restates the numerics in Lean)
section
noncomputable section
namespace W
open QM Finset Numerics

def Bb (p : ℕ) : T := gt (Bex (Bsh p)) (Bce (Bsh p)) (Bpw p)
def Bh (h : ℕ) : T := hg (Bpe (Bhp h)) (Bpc (Bhp h)) (Bht h 0) (Bht h 1) (Bht h 2)
theorem Bpos (s) : 0 < Bex s := Real.exp_pos _
theorem Bppos (s) : 0 < Bpe s := add_pos (Bpos _) (Bpos _)
def BHS (p q : ℕ) (F : ℕ → ℝ) : ℝ := ∑ t ∈ range (Bpw p 0 + Bpw q 0 + 1), BE (Bsh p) (Bsh q) 0 (Bpw p 0) (Bpw q 0) t *
  ∑ u ∈ range (Bpw p 1 + Bpw q 1 + 1), BE (Bsh p) (Bsh q) 1 (Bpw p 1) (Bpw q 1) u *
  ∑ v ∈ range (Bpw p 2 + Bpw q 2 + 1), BE (Bsh p) (Bsh q) 2 (Bpw p 2) (Bpw q 2) v * F (Bhid p q t u v)
theorem BHS_eq (G : Gen.Facts) (H : BasB.Facts) (L : T →ₗ[ℝ] ℝ) (F : ℕ → ℝ) (hF : ∀ h, F h = L (Bh h)) :
    ∀ p < Bnp, ∀ q < Bnp, BHS p q F = L (pm (Bb p) (Bb q)) := by
  intro p hp q hq
  --> p : ℕ;  hp : p < Bnp;  q : ℕ;  hq : q < Bnp
  have e (k) (hk : k < 3) := prod_rec (Bex (Bsh p)) (Bce (Bsh p) k) (Bex (Bsh q)) (Bce (Bsh q) k) (BL (Bsh p)) (BL (Bsh q)) (BE (Bsh p) (Bsh q) k)
    (fun i j t => by rw [BE]) _ ((H.1 p hp).2 k hk) _ ((H.1 q hq).2 k hk)
  --> e : ∀ k < 3, ∀ (t : ℕ), BE (Bsh p) (Bsh q) k (Bpw p k) (Bpw q k) t = qm_product (Bex (Bsh p)) (Bce (Bsh p) k) (Bpw p k) (Bex (Bsh q)) (Bce (Bsh q) k) (Bpw q k) t
  rw [Bb, Bb, pm_gt L (Bpos _) (Bpos _)]
  refine sc fun t ht => congrArg₂ _ (e 0 (by omega) t) (sc fun u hu => congrArg₂ _ (e 1 (by omega) u) (sc fun v hv => congrArg₂ _ (e 2 (by omega) v) ?_))
  --> t : ℕ;  ht : t < Bpw p 0 + Bpw q 0 + 1;  u : ℕ;  hu : u < Bpw p 1 + Bpw q 1 + 1;  v : ℕ
  --> hv : v < Bpw p 2 + Bpw q 2 + 1
  --> ⊢ F (Bhid p q t u v) = L (hg (Bex (Bsh p) + Bex (Bsh q)) (fun k => (Bex (Bsh p) * Bce (Bsh p) k + Bex (Bsh q) * Bce (Bsh q) k) / (Bex (Bsh p) + Bex (Bsh q))) t u v)
  obtain ⟨a, b, c, d⟩ := H.2.1 p hp q hq t ht u hu v hv
  --> a : Bhp (Bhid p q t u v) = tri (Bsh p) (Bsh q);  b : Bht (Bhid p q t u v) 0 = t
  --> c : Bht (Bhid p q t u v) 1 = u;  d : Bht (Bhid p q t u v) 2 = v
  obtain ⟨x, y⟩ := G.1 _ (H.1 p hp).1 _ (H.1 q hq).1
  --> x : tr1 (tri (Bsh p) (Bsh q)) = max (Bsh p) (Bsh q)
  --> y : tr2 (tri (Bsh p) (Bsh q)) = min (Bsh p) (Bsh q)
  rw [hF, Bh, a, b, c, d]; unfold Bpc Bpe; rw [x, y]
  --> ⊢ L (hg (Bex (max (Bsh p) (Bsh q)) + Bex (min (Bsh p) (Bsh q))) (fun k => (Bex (max (Bsh p) (Bsh q)) * Bce (max (Bsh p) (Bsh q)) k + Bex (min (Bsh p) (Bsh q)) * Bce (min (Bsh p) (Bsh q)) k) / (Bex (max (Bsh p) (Bsh q)) + Bex (min (Bsh p) (Bsh q)))) t u v) = …
  rcases le_total (Bsh p) (Bsh q) with l | l
  --> l : Bsh p ≤ Bsh q
  · simp only [max_eq_right l, min_eq_left l, add_comm]
  --> l : Bsh q ≤ Bsh p
  · simp only [max_eq_left l, min_eq_right l]
end W
end
end

-- Module Poi
def Poi.Facts : Prop :=
  (∀ «s» : ℕ, «s» < (2 : ℕ) → ((Numerics.«Pbad» (Numerics.«Png») «s» (-(64 : ℝ)) (-(64 : ℝ)) (-(64 : ℝ)) (32 : ℝ)) = (0 : ℕ))) ∧
  (∀ «j» : ℕ, «j» < Numerics.«Pn» → (∀ «k» : ℕ, «k» < (3 : ℕ) → ((|(Numerics.«Px» «j» «k»)|) ≤ (24 : ℝ)))) ∧
  (∀ «s» : ℕ, «s» < (2 : ℕ) → ((0 : ℝ) ≤ ((Numerics.«Pk0» «s») + (∑ «j» ∈ Finset.range Numerics.«Pn», ((min (Numerics.«Pk» «s» «j») (0 : ℝ)) * (Real.exp (-((Numerics.«Pa» «j») * (1600 : ℝ))))))))) ∧
  True
section
noncomputable section
namespace W
open QM Finset Numerics
theorem hoef {t : ℝ} (h0 : 0 ≤ t) (h1 : t ≤ 1) (d : ℝ) : 1 - t + t * Real.exp d ≤ Real.exp (t * d + d ^ 2 / 8) := …  -- left out, as it's proved elsewhere
theorem nd1 (c : ℝ) {b h t : ℝ} (hb : 0 < b) (hh : 0 < h) (h0 : 0 ≤ t) (h1 : t ≤ 1) (d : ℝ) :
    0 ≤ (1 - t) * Pnd c b d h + t * Pnd c b (d + h) h ∧
    (c < 0 → Real.exp (-b * (d + t * h) ^ 2) ≤ (1 - t) * Pnd c b d h + t * Pnd c b (d + h) h) ∧
    (¬ c < 0 → (1 - t) * Pnd c b d h + t * Pnd c b (d + h) h ≤ Real.exp (-b * (d + t * h) ^ 2)) := by
  have h2 := sub_nonneg.2 h1
  --> h2 : 0 ≤ 1 - t
  refine ⟨by unfold Pnd; split_ifs <;> positivity, fun l => ?_, fun l => ?_⟩ <;> simp only [Pnd, l, if_true, if_false]
  --> l : c < 0
  --> ⊢ Real.exp (-b * (d + t * h) ^ 2) ≤ (1 - t) * Real.exp (-b * d ^ 2 + b * h ^ 2 / 4) + t * Real.exp (-b * (d + h) ^ 2 + b * h ^ 2 / 4)
  · refine le_trans (Real.exp_le_exp.2 ?_) (convexOn_exp.2 (Set.mem_univ _) (Set.mem_univ _) h2 h0 (by ring))
    --> ⊢ -b * (d + t * h) ^ 2 ≤ (1 - t) • (-b * d ^ 2 + b * h ^ 2 / 4) + t • (-b * (d + h) ^ 2 + b * h ^ 2 / 4)
    have : 0 ≤ b * (h * (t - 1 / 2)) ^ 2 := by positivity
    simp only [smul_eq_mul]; /-> ⊢ -b * (d + t * h) ^ 2 ≤ (1 - t) * (-b * d ^ 2 + b * h ^ 2 / 4) + t * (-b * (d + h) ^ 2 + b * h ^ 2 / 4) -/ linarith
  --> l : ¬c < 0
  --> ⊢ (1 - t) * Real.exp (-b * d ^ 2 - (b * h * (2 * |d| + h)) ^ 2 / 8) + t * Real.exp (-b * (d + h) ^ 2 - (b * h * (2 * |d + h| + h)) ^ 2 / 8) ≤ Real.exp (-b * (d + t * h) ^ 2)
  · have k := mul_le_mul_of_nonneg_left (hoef h0 h1 (-(b * h * (2 * d + h)))) (Real.exp_pos (-b * d ^ 2 - (b * h * (2 * d + h)) ^ 2 / 8)).le
    --> k : Real.exp (-b * d ^ 2 - (b * h * (2 * d + h)) ^ 2 / 8) * (1 - t + t * Real.exp (-(b * h * (2 * d + h)))) ≤ Real.exp (-b * d ^ 2 - (b * h * (2 * d + h)) ^ 2 / 8) * Real.exp (t * -(b * h * (2 * d + h)) + (-(b * h * (2 * d + h))) ^ 2 / 8)
    have q {w : ℝ} (l1 : -w ≤ 2 * d + h) (l2 : 2 * d + h ≤ w) : (b * h * (2 * d + h)) ^ 2 ≤ (b * h * w) ^ 2 := by
      rw [mul_pow, mul_pow _ w]; /-> ⊢ (b * h) ^ 2 * (2 * d + h) ^ 2 ≤ (b * h) ^ 2 * w ^ 2 -/ exact mul_le_mul_of_nonneg_left (sq_le_sq' l1 l2) (sq_nonneg _)
    have q1 := q (w := 2 * |d| + h) (by linarith [neg_abs_le d]) (by linarith [le_abs_self d])
    --> q1 : (b * h * (2 * d + h)) ^ 2 ≤ (b * h * (2 * |d| + h)) ^ 2
    have q2 := q (w := 2 * |d + h| + h) (by linarith [neg_abs_le (d + h)]) (by linarith [le_abs_self (d + h)])
    --> q2 : (b * h * (2 * d + h)) ^ 2 ≤ (b * h * (2 * |d + h| + h)) ^ 2
    rw [mul_add (Real.exp _), mul_left_comm _ t, ← Real.exp_add, ← Real.exp_add, mul_comm _ (1 - t)] at k
    --> k : (1 - t) * … + t * Real.exp (-b * d ^ 2 - (b * h * (2 * d + h)) ^ 2 / 8 + -(b * h * (2 * d + h))) ≤ Real.exp (-b * d ^ 2 - (b * h * (2 * d + h)) ^ 2 / 8 + …)
    have : 0 ≤ b * h ^ 2 * t * (1 - t) := by positivity
    exact le_trans (add_le_add (mul_le_mul_of_nonneg_left (Real.exp_le_exp.2 (by linarith)) h2)
      (mul_le_mul_of_nonneg_left (Real.exp_le_exp.2 (by linarith)) h0)) (k.trans (Real.exp_le_exp.2 (by linarith)))
def mix (t : ℝ) (i : ℕ) (f : ℕ → ℝ) : ℝ := (1 - t) * f i + t * f (i + 1)
theorem mix_sum (t i n) (f : ℕ → ℕ → ℝ) : mix t i (fun a => ∑ j ∈ range n, f a j) = ∑ j ∈ range n, mix t i fun a => f a j := by
  simp only [mix, mul_sum, sum_add_distrib]
theorem cell {x h p : ℝ} (hh : 0 < h) (hp : p ∈ Set.Icc x (x + 4 * h)) : ∃ i t, (∀ B f, (∀ a < 5, B ≤ f a) → B ≤ mix t i f) ∧
    ∀ c b q, 0 < b → 0 ≤ mix t i (fun a => Pnd c b (x + a * h - q) h) ∧
      (c < 0 → Real.exp (-b * (p - q) ^ 2) ≤ mix t i (fun a => Pnd c b (x + a * h - q) h)) ∧
      (¬ c < 0 → mix t i (fun a => Pnd c b (x + a * h - q) h) ≤ Real.exp (-b * (p - q) ^ 2)) := by
  obtain ⟨w, rfl⟩ : ∃ w, p = x + w * h := ⟨(p - x) / h, by field_simp; /-> ⊢ p = x + (p - x) -/ ring⟩
  --> ⊢ ∃ i t, … ∧ ∀ (c b q : ℝ), 0 < b → … ∧ (c < 0 → Real.exp (-b * (x + w * h - q) ^ 2) ≤ …) ∧ (¬c < 0 → … ≤ Real.exp (-b * (x + w * h - q) ^ 2))
  have w0 : 0 ≤ w := by nlinarith [hp.1]
  have w4 : w ≤ 4 := by nlinarith [hp.2]
  obtain ⟨i, hi, h0, h1⟩ : ∃ i : ℕ, i < 4 ∧ 0 ≤ w - i ∧ w - i ≤ 1 := by
    rcases w4.eq_or_lt with e | e
    --> e : w = 4
    · exact ⟨3, by norm_num [e]⟩
    --> e : w < 4
    · exact ⟨⌊w⌋₊, (Nat.floor_lt w0).2 (by simpa using e), by linarith [Nat.floor_le w0], by linarith [Nat.lt_floor_add_one w]⟩
  refine ⟨i, w - i, fun B f k => ?_, fun c b q hb => ?_⟩
  --> B : ℝ;  f : ℕ → ℝ;  k : ∀ a < 5, B ≤ f a  ⊢ B ≤ mix (w - ↑i) i f
  · have := k i (by omega); have := k (i + 1) (by omega); unfold mix; /-> this✝ : B ≤ f i;  this : B ≤ f (i + 1)  ⊢ B ≤ (1 - (w - ↑i)) * f i + (w - ↑i) * f (i + 1) -/ nlinarith
  --> c b q : ℝ;  hb : 0 < b
  --> ⊢ (0 ≤ mix (w - ↑i) i fun a => Pnd c b (x + ↑a * h - q) h) ∧ (c < 0 → Real.exp (-b * (x + w * h - q) ^ 2) ≤ mix (w - ↑i) i fun a => Pnd c b (x + ↑a * h - q) h) ∧ (¬c < 0 → (mix (w - ↑i) i fun a => Pnd c b (x + ↑a * h - q) h) ≤ Real.exp (-b * (x + w * h - q) ^ 2))
  · have := nd1 c hb hh h0 h1 (x + i * h - q)
    --> this : 0 ≤ (1 - (w - ↑i)) * Pnd c b (x + ↑i * h - q) h + (w - ↑i) * Pnd c b (x + ↑i * h - q + h) h ∧ (c < 0 → Real.exp (-b * (x + ↑i * h - q + (w - ↑i) * h) ^ 2) ≤ (1 - (w - ↑i)) * Pnd c b (x + ↑i * h - q) h + (w - ↑i) * Pnd c b (x + ↑i * h - q + h) h) ∧ (¬c < 0 → (1 - (w - ↑i)) * Pnd c b (x + ↑i * h - q) h + (w - ↑i) * Pnd c b (x + ↑i * h - q + h) h ≤ Real.exp (-b * (x + ↑i * h - q + (w - ↑i) * h) ^ 2))
    rwa [show x + i * h - q + (w - i) * h = x + w * h - q by ring, show x + i * h - q + h = x + (i + 1 : ℕ) * h - q by push_cast; ring] at this
theorem Pa_pos (j) : 0 < Pa j := Real.exp_pos _
def PF (s : ℕ) (p : Space) : ℝ := Pk0 s + ∑ j ∈ range Pn, Pk s j * Real.exp (-Pa j * ‖p - v3 (Px j)‖ ^ 2)
theorem farb (c : ℝ) {b d e : ℝ} (hb : 0 < b) (h : d ≤ e) : min c 0 * Real.exp (-(b * d)) ≤ c * Real.exp (-b * e) :=
  (mul_le_mul_of_nonpos_left (Real.exp_le_exp.2 (by nlinarith)) (min_le_right _ _)).trans (mul_le_mul_of_nonneg_right (min_le_left _ _) (Real.exp_pos _).le)
theorem sum_blk {M : Type*} [AddCommMonoid M] (n m : ℕ) (f : ℕ → M) : ∑ j ∈ range (n * m), f j = ∑ g ∈ range n, ∑ t ∈ range m, f (g * m + t) := by
  rw [← sum_range_div_mod]; simp only [Nat.div_add_mod']
theorem test_ok {s x y z h} (hh : 0 < h) (H : Ptest s x y z h = 0) (p : Space) (hx : p 0 ∈ Set.Icc x (x + 4 * h))
    (hy : p 1 ∈ Set.Icc y (y + 4 * h)) (hz : p 2 ∈ Set.Icc z (z + 4 * h)) : 0 ≤ PF s p := by
  unfold Ptest at H
  extract_lets ds ne gn tx ty tz far at H
  --> ds : ℕ → ℝ;  ne gn : ℕ → ℕ;  tx ty tz : ℕ → ℕ → ℝ;  far : ℝ
  --> H : (∑ a ∈ range 5, ∑ b ∈ range 5, ∑ c ∈ range 5, if (far + ∑ g ∈ range Png, if gn g = 0 then 0 else ∑ t ∈ range 12, if ne (g * 12 + t) = 0 then 0 else tx a (g * 12 + t) * ty b (g * 12 + t) * tz c (g * 12 + t)) < 0 then 1 else 0) = 0
  have K : ∀ a < 5, ∀ b < 5, ∀ c < 5, -far ≤ ∑ j ∈ range Pn, tx a j * ty b j * tz c j := by
    intro a ha b hb c hc
    --> a : ℕ;  ha : a < 5;  b : ℕ;  hb : b < 5;  c : ℕ;  hc : c < 5
    simp only [sum_eq_zero_iff, mem_range, ite_eq_right_iff, one_ne_zero, imp_false, not_lt] at H
    --> H : ∀ i < 5, ∀ i_1 < 5, ∀ i_2 < 5, 0 ≤ far + ∑ g ∈ range Png, if gn g = 0 then 0 else ∑ t ∈ range 12, if ne (g * 12 + t) = 0 then 0 else tx i (g * 12 + t) * ty i_1 (g * 12 + t) * tz i_2 (g * 12 + t)
    refine (neg_le_iff_add_nonneg'.2 (H a ha b hb c hc)).trans_eq ?_
    --> ⊢ (∑ g ∈ range Png, if gn g = 0 then 0 else ∑ t ∈ range 12, if ne (g * 12 + t) = 0 then 0 else tx a (g * 12 + t) * ty b (g * 12 + t) * tz c (g * 12 + t)) = …
    rw [Pn, sum_blk]; refine sc fun g _ => ?_
    --> g : ℕ;  x✝ : g < Png
    --> ⊢ (if gn g = 0 then 0 else …) = ∑ t ∈ range 12, tx a (g * 12 + t) * ty b (g * 12 + t) * tz c (g * 12 + t)
    split_ifs with e
    --> e : gn g = 0  ⊢ 0 = ∑ t ∈ range 12, tx a (g * 12 + t) * ty b (g * 12 + t) * tz c (g * 12 + t)
    · exact (sum_eq_zero fun t ht => by simp only [tx, sum_eq_zero_iff.1 e t ht, if_true, zero_mul]).symm
    --> e : ¬gn g = 0  ⊢ (∑ t ∈ range 12, …) = …
    · refine sc fun t _ => ?_
      --> t : ℕ;  x✝ : t < 12  ⊢ (if ne (g * 12 + t) = 0 then 0 else …) = …
      split_ifs with e
      --> e : ne (g * 12 + t) = 0  ⊢ 0 = tx a (g * 12 + t) * ty b (g * 12 + t) * tz c (g * 12 + t)
      · simp only [tx, e, if_true, zero_mul]
      --> e : ¬ne (g * 12 + t) = 0
      --> ⊢ tx a (g * 12 + t) * ty b (g * 12 + t) * tz c (g * 12 + t) = tx a (g * 12 + t) * ty b (g * 12 + t) * tz c (g * 12 + t)
      · rfl
  clear H
  obtain ⟨i0, t0, a0, b0⟩ := cell hh hx
  --> i0 : ℕ;  t0 : ℝ;  a0 : ∀ (B : ℝ) (f : ℕ → ℝ), (∀ a < 5, B ≤ f a) → B ≤ mix t0 i0 f
  --> b0 : ∀ (c b q : ℝ), 0 < b → (0 ≤ mix t0 i0 fun a => Pnd c b (x + ↑a * h - q) h) ∧ (c < 0 → Real.exp (-b * (p.ofLp 0 - q) ^ 2) ≤ mix t0 i0 fun a => Pnd c b (x + ↑a * h - q) h) ∧ (¬c < 0 → (mix t0 i0 fun a => Pnd c b (x + ↑a * h - q) h) ≤ Real.exp (-b * (p.ofLp 0 - q) ^ 2))
  obtain ⟨i1, t1, a1, b1⟩ := cell hh hy
  --> i1 : ℕ;  t1 : ℝ;  a1 : ∀ (B : ℝ) (f : ℕ → ℝ), (∀ a < 5, B ≤ f a) → B ≤ mix t1 i1 f
  --> b1 : ∀ (c b q : ℝ), 0 < b → (0 ≤ mix t1 i1 fun a => Pnd c b (y + ↑a * h - q) h) ∧ (c < 0 → Real.exp (-b * (p.ofLp 1 - q) ^ 2) ≤ mix t1 i1 fun a => Pnd c b (y + ↑a * h - q) h) ∧ (¬c < 0 → (mix t1 i1 fun a => Pnd c b (y + ↑a * h - q) h) ≤ Real.exp (-b * (p.ofLp 1 - q) ^ 2))
  obtain ⟨i2, t2, a2, b2⟩ := cell hh hz
  --> i2 : ℕ;  t2 : ℝ;  a2 : ∀ (B : ℝ) (f : ℕ → ℝ), (∀ a < 5, B ≤ f a) → B ≤ mix t2 i2 f
  --> b2 : ∀ (c b q : ℝ), 0 < b → (0 ≤ mix t2 i2 fun a => Pnd c b (z + ↑a * h - q) h) ∧ (c < 0 → Real.exp (-b * (p.ofLp 2 - q) ^ 2) ≤ mix t2 i2 fun a => Pnd c b (z + ↑a * h - q) h) ∧ (¬c < 0 → (mix t2 i2 fun a => Pnd c b (z + ↑a * h - q) h) ≤ Real.exp (-b * (p.ofLp 2 - q) ^ 2))
  have L := a0 _ _ fun a ha => a1 _ _ fun b hb => a2 _ _ (K a ha b hb)
  --> L : -far ≤ mix t0 i0 fun a => mix t1 i1 fun b => mix t2 i2 fun a_1 => ∑ j ∈ range Pn, tx a j * ty b j * tz a_1 j
  simp only [mix_sum] at L
  --> L : -far ≤ ∑ j ∈ range Pn, mix t0 i0 fun a => mix t1 i1 fun a_1 => mix t2 i2 fun a_2 => tx a j * ty a_1 j * tz a_2 j
  refine (neg_le_iff_add_nonneg'.1 L).trans ?_
  --> ⊢ (far + ∑ j ∈ range Pn, mix t0 i0 fun a => mix t1 i1 fun a_1 => mix t2 i2 fun a_2 => tx a j * ty a_1 j * tz a_2 j) ≤ PF s p
  simp only [far, PF]
  --> ⊢ ((Pk0 s + ∑ j ∈ range Pn, if ne j = 0 then min (Pk s j) 0 * Real.exp (-ds j) else 0) + …) ≤ Pk0 s + ∑ j ∈ range Pn, Pk s j * Real.exp (-Pa j * ‖p - v3 (Px j)‖ ^ 2)
  rw [add_assoc, ← sum_add_distrib, add_le_add_iff_left]
  --> ⊢ ∑ x ∈ range Pn, ((if ne x = 0 then min (Pk s x) 0 * Real.exp (-ds x) else 0) + mix t0 i0 fun a => mix t1 i1 fun a_1 => mix t2 i2 fun a_2 => tx a x * ty a_1 x * tz a_2 x) ≤ …
  refine sum_le_sum fun j _ => ?_
  --> j : ℕ;  x✝ : j ∈ range Pn
  --> ⊢ ((if ne j = 0 then min (Pk s j) 0 * Real.exp (-ds j) else 0) + mix t0 i0 fun a => mix t1 i1 fun a_1 => mix t2 i2 fun a_2 => tx a j * ty a_1 j * tz a_2 j) ≤ …
  by_cases e : ne j = 0
  --> e : ne j = 0
  · simp only [tx, e, if_true, zero_mul, mix, mul_zero, add_zero]
    --> ⊢ min (Pk s j) 0 * Real.exp (-ds j) ≤ Pk s j * Real.exp (-Pa j * ‖p - v3 (Px j)‖ ^ 2)
    refine farb _ (Pa_pos j) ?_
    --> ⊢ nsq (Pdi (x - Px j 0) h) (Pdi (y - Px j 1) h) (Pdi (z - Px j 2) h) ≤ ‖p - v3 (Px j)‖ ^ 2
    have k {p x : ℝ} (q) (hp : p ∈ Set.Icc x (x + 4 * h)) : Pdi (x - q) h * Pdi (x - q) h ≤ (p - q) * (p - q) := by
      rw [← abs_mul_abs_self (p - q)]
      --> ⊢ Pdi (x - q) h * Pdi (x - q) h ≤ |p - q| * |p - q|
      exact mul_self_le_mul_self (le_max_left _ _) (max_le (abs_nonneg _) (max_le (by linarith [hp.1, le_abs_self (p - q)]) (by linarith [hp.2, neg_abs_le (p - q)])))
    rw [norm_nsq]
    --> ⊢ … ≤ nsq ((p - v3 (Px j)).ofLp 0) ((p - v3 (Px j)).ofLp 1) ((p - v3 (Px j)).ofLp 2)
    exact add_le_add (add_le_add (k _ hx) (k _ hy)) (k _ hz)
  --> e : ¬ne j = 0
  · simp only [tx, ty, tz, e, if_false, zero_add]
    --> ⊢ (mix t0 i0 fun a => mix t1 i1 fun a_1 => mix t2 i2 fun a_2 => Pk s j * Pnd (Pk s j) (Pa j) (x + ↑a * h - Px j 0) h * Pnd (Pk s j) (Pa j) (y + ↑a_1 * h - Px j 1) h * Pnd (Pk s j) (Pa j) (z + ↑a_2 * h - Px j 2) h) ≤ …
    have m1 (t i c) (f : ℕ → ℝ) : mix t i (fun a => c * f a) = c * mix t i f := by unfold mix; /-> ⊢ (1 - t) * (fun a => c * f a) i + t * (fun a => c * f a) (i + 1) = c * ((1 - t) * f i + t * f (i + 1)) -/ ring
    have m2 (t i c) (f : ℕ → ℝ) : mix t i (fun a => f a * c) = mix t i f * c := by unfold mix; /-> ⊢ (1 - t) * (fun a => f a * c) i + t * (fun a => f a * c) (i + 1) = ((1 - t) * f i + t * f (i + 1)) * c -/ ring
    simp only [m1, m2]
    --> ⊢ (((Pk s j * mix t0 i0 fun a => …) * mix t1 i1 fun a => Pnd (Pk s j) (Pa j) (y + ↑a * h - Px j 1) h) * mix t2 i2 fun a => Pnd (Pk s j) (Pa j) (z + ↑a * h - Px j 2) h) ≤ …
    rw [HermiteGaussian.exp_norm_sq, Fin.prod_univ_three, mul_assoc (Pk s j), mul_assoc (Pk s j)]
    --> ⊢ Pk s j * (((mix t0 i0 …) * …) * …) ≤ Pk s j * (Real.exp (-Pa j * (p - v3 (Px j)).ofLp 0 ^ 2) * Real.exp (-Pa j * (p - v3 (Px j)).ofLp 1 ^ 2) * Real.exp (-Pa j * (p - v3 (Px j)).ofLp 2 ^ 2))
    obtain ⟨n0, u0, l0⟩ := b0 (Pk s j) _ (Px j 0) (Pa_pos j)
    --> n0 : 0 ≤ mix t0 i0 fun a => Pnd (Pk s j) (Pa j) (x + ↑a * h - Px j 0) h
    --> u0 : Pk s j < 0 → Real.exp (-Pa j * (p.ofLp 0 - Px j 0) ^ 2) ≤ mix t0 i0 fun a => Pnd (Pk s j) (Pa j) (x + ↑a * h - Px j 0) h
    --> l0 : ¬Pk s j < 0 → (mix t0 i0 fun a => Pnd (Pk s j) (Pa j) (x + ↑a * h - Px j 0) h) ≤ Real.exp (-Pa j * (p.ofLp 0 - Px j 0) ^ 2)
    obtain ⟨n1, u1, l1⟩ := b1 (Pk s j) _ (Px j 1) (Pa_pos j)
    --> n1 : 0 ≤ mix t1 i1 fun a => Pnd (Pk s j) (Pa j) (y + ↑a * h - Px j 1) h
    --> u1 : Pk s j < 0 → Real.exp (-Pa j * (p.ofLp 1 - Px j 1) ^ 2) ≤ mix t1 i1 fun a => Pnd (Pk s j) (Pa j) (y + ↑a * h - Px j 1) h
    --> l1 : ¬Pk s j < 0 → (mix t1 i1 fun a => Pnd (Pk s j) (Pa j) (y + ↑a * h - Px j 1) h) ≤ Real.exp (-Pa j * (p.ofLp 1 - Px j 1) ^ 2)
    obtain ⟨n2, u2, l2⟩ := b2 (Pk s j) _ (Px j 2) (Pa_pos j)
    --> n2 : 0 ≤ mix t2 i2 fun a => Pnd (Pk s j) (Pa j) (z + ↑a * h - Px j 2) h
    --> u2 : Pk s j < 0 → Real.exp (-Pa j * (p.ofLp 2 - Px j 2) ^ 2) ≤ mix t2 i2 fun a => Pnd (Pk s j) (Pa j) (z + ↑a * h - Px j 2) h
    --> l2 : ¬Pk s j < 0 → (mix t2 i2 fun a => Pnd (Pk s j) (Pa j) (z + ↑a * h - Px j 2) h) ≤ Real.exp (-Pa j * (p.ofLp 2 - Px j 2) ^ 2)
    by_cases l : Pk s j < 0
    --> l : Pk s j < 0
    · exact mul_le_mul_of_nonpos_left (mul_le_mul (mul_le_mul (u0 l) (u1 l) (Real.exp_pos _).le n0) (u2 l) (Real.exp_pos _).le (mul_nonneg n0 n1)) l.le
    --> l : ¬Pk s j < 0
    · exact mul_le_mul_of_nonneg_left (mul_le_mul (mul_le_mul (l0 l) (l1 l) n1 (Real.exp_pos _).le) (l2 l) n2 (by positivity)) (not_lt.1 l)
theorem bad_ok (s : ℕ) (p : Space) (d : ℕ) : ∀ x y z h, 0 < h → Pbad d s x y z h = 0 → p 0 ∈ Set.Icc x (x + 4 * h) →
    p 1 ∈ Set.Icc y (y + 4 * h) → p 2 ∈ Set.Icc z (z + 4 * h) → 0 ≤ PF s p := by
  induction d with
  --> ⊢ ∀ (x y z h : ℝ), 0 < h → Pbad 0 s x y z h = 0 → …
  | zero => intro x y z h _ H; rw [Pbad] at H; /-> x y z h : ℝ;  a✝ : 0 < h;  H : (if 0 = 0 then 1 else if Ptest s x y z h = 0 then 0 else ∑ i ∈ range 8, Pbad (0 - 1) s (x + ↑(i % 2) * (2 * h)) (y + ↑(i / 2 % 2) * (2 * h)) (z + ↑(i / 4) * (2 * h)) (h / 2)) = 0 -/ simp at H
  | succ d ih =>
    --> ih : ∀ (x y z h : ℝ), 0 < h → Pbad d s x y z h = 0 → p.ofLp 0 ∈ Set.Icc x (x + 4 * h) → p.ofLp 1 ∈ Set.Icc y (y + 4 * h) → p.ofLp 2 ∈ Set.Icc z (z + 4 * h) → 0 ≤ PF s p
    --> ⊢ ∀ (x y z h : ℝ), 0 < h → Pbad (d + 1) s x y z h = 0 → …
    intro x y z h hh H hx hy hz
    --> x y z h : ℝ;  hh : 0 < h;  H : Pbad (d + 1) s x y z h = 0;  hx : p.ofLp 0 ∈ Set.Icc x (x + 4 * h)
    --> hy : p.ofLp 1 ∈ Set.Icc y (y + 4 * h);  hz : p.ofLp 2 ∈ Set.Icc z (z + 4 * h)
    rw [Pbad, if_neg (by omega)] at H
    --> H : (if Ptest s x y z h = 0 then 0 else ∑ i ∈ range 8, Pbad (d + 1 - 1) s (x + ↑(i % 2) * (2 * h)) (y + ↑(i / 2 % 2) * (2 * h)) (z + ↑(i / 4) * (2 * h)) (h / 2)) = 0
    split_ifs at H with e
    --> e : Ptest s x y z h = 0;  H : 0 = 0
    · exact test_ok hh e p hx hy hz
    --> e : ¬Ptest s x y z h = 0
    --> H : ∑ i ∈ range 8, Pbad (d + 1 - 1) s (x + ↑(i % 2) * (2 * h)) (y + ↑(i / 2 % 2) * (2 * h)) (z + ↑(i / 4) * (2 * h)) (h / 2) = 0
    have k {p x : ℝ} (hp : p ∈ Set.Icc x (x + 4 * h)) : ∃ a : ℕ, a < 2 ∧ p ∈ Set.Icc (x + a * (2 * h)) (x + a * (2 * h) + 4 * (h / 2)) := by
      rcases le_total p (x + 2 * h) with l | l
      --> l : p ≤ x + 2 * h
      · exact ⟨0, by omega, by push_cast; linarith [hp.1], by push_cast; /-> ⊢ p ≤ x + 0 * (2 * h) + 4 * (h / 2) -/ linarith⟩
      --> l : x + 2 * h ≤ p
      · exact ⟨1, by omega, by push_cast; linarith, by push_cast; /-> ⊢ p ≤ x + 1 * (2 * h) + 4 * (h / 2) -/ linarith [hp.2]⟩
    obtain ⟨a, ha, hx⟩ := k hx
    --> a : ℕ;  ha : a < 2;  hx : p.ofLp 0 ∈ Set.Icc (x + ↑a * (2 * h)) (x + ↑a * (2 * h) + 4 * (h / 2))
    obtain ⟨b, hb, hy⟩ := k hy
    --> b : ℕ;  hb : b < 2;  hy : p.ofLp 1 ∈ Set.Icc (y + ↑b * (2 * h)) (y + ↑b * (2 * h) + 4 * (h / 2))
    obtain ⟨c, hc, hz⟩ := k hz
    --> c : ℕ;  hc : c < 2;  hz : p.ofLp 2 ∈ Set.Icc (z + ↑c * (2 * h)) (z + ↑c * (2 * h) + 4 * (h / 2))
    have := sum_eq_zero_iff.1 H (a + 2 * b + 4 * c) (mem_range.2 (by clear H e; /-> ⊢ a + 2 * b + 4 * c < 8 -/ omega))
    --> this : Pbad (d + 1 - 1) s (x + ↑((a + 2 * b + 4 * c) % 2) * (2 * h)) (y + ↑((a + 2 * b + 4 * c) / 2 % 2) * (2 * h)) (z + ↑((a + 2 * b + 4 * c) / 4) * (2 * h)) (h / 2) = 0
    clear H e
    rw [show (a + 2 * b + 4 * c) % 2 = a by clear this; omega, show (a + 2 * b + 4 * c) / 2 % 2 = b by clear this; omega, show (a + 2 * b + 4 * c) / 4 = c by clear this; omega, Nat.add_sub_cancel] at this
    --> this : Pbad d s (x + ↑a * (2 * h)) (y + ↑b * (2 * h)) (z + ↑c * (2 * h)) (h / 2) = 0
    exact ih _ _ _ _ (half_pos hh) this hx hy hz
theorem PF_nn (H : Poi.Facts) {s} (hs : s < 2) (p) : 0 ≤ PF s p := by
  by_cases h : ∀ k, |p k| ≤ 64
  --> h : ∀ (k : Fin 3), |p.ofLp k| ≤ 64
  · have k (k) : p k ∈ Set.Icc (-64 : ℝ) (-64 + 4 * 32) := ⟨(abs_le.1 (h k)).1, by linarith [(abs_le.1 (h k)).2]⟩
    exact bad_ok s p _ _ _ _ _ (by norm_num) (H.1 s hs) (k 0) (k 1) (k 2)
  --> h : ¬∀ (k : Fin 3), |p.ofLp k| ≤ 64
  obtain ⟨k, hk⟩ := not_forall.1 h
  --> k : Fin 3;  hk : ¬|p.ofLp k| ≤ 64
  refine (H.2.2.1 s hs).trans ((add_le_add_iff_left _).2 (sum_le_sum fun j hj => farb _ (Pa_pos j) ?_))
  --> j : ℕ;  hj : j ∈ range Pn  ⊢ 1600 ≤ ‖p - v3 (Px j)‖ ^ 2
  have a := H.2.1 j (mem_range.1 hj) k k.2
  --> a : |Px j ↑k| ≤ 24
  have b := PiLp.norm_apply_le (p - v3 (Px j)) k
  --> b : ‖(p - v3 (Px j)).ofLp k‖ ≤ ‖p - v3 (Px j)‖
  simp only [PiLp.sub_apply, v3_app, Real.norm_eq_abs] at b
  --> b : |p.ofLp k - Px j ↑k| ≤ ‖p - v3 (Px j)‖
  have : 40 ≤ ‖p - v3 (Px j)‖ := by linarith [abs_sub_abs_le_abs_sub (p k) (Px j k)]
  nlinarith
theorem poinc (H : Poi.Facts) (u : T) :
    ∑ A ∈ range 4, ∑ t ∈ range 24, Pcc (A * 24 + t) * (∫ x, Real.exp (-Pa (A * 24 + t) * ‖x - v3 (NX A)‖ ^ 2) * u.f x ^ 2) ≤
      Pk0 1 * ip u u + Pk0 0 * dp u u + ∑ j ∈ range Pn, Plam j * ip (sg (Pa j) (Px j)) u ^ 2 ∨ Pn < 96 := by
  refine or_iff_not_imp_right.2 fun big => ?_
  --> big : ¬Pn < 96
  --> ⊢ ∑ A ∈ range 4, ∑ t ∈ range 24, Pcc (A * 24 + t) * ∫ (x : Space), Real.exp (-Pa (A * 24 + t) * ‖x - v3 (NX A)‖ ^ 2) * u.f x ^ 2 ≤ Pk0 1 * (ip u) u + Pk0 0 * (dp u) u + ∑ j ∈ range Pn, Plam j * (ip (sg (Pa j) (Px j))) u ^ 2
  have hu := u.trial
  --> hu : Trial u.f
  have I {s} (hs : s < 2) {g : Space → ℝ} (hg : Rapid g) (p : ∀ x, 0 ≤ g x) :
      0 ≤ Pk0 s * (∫ x, g x) + ∑ j ∈ range Pn, Pk s j * ∫ x, Real.exp (-Pa j * ‖x - v3 (Px j)‖ ^ 2) * g x := by
    have i (j) : Integrable fun x => Pk s j * (Real.exp (-Pa j * ‖x - v3 (Px j)‖ ^ 2) * g x) :=
      (hg.slow_mul (Tempered.gaussian (by fun_prop) (Pa_pos j).le).slow).integrable.const_mul _
    have : 0 ≤ ∫ x, PF s x * g x := integral_nonneg fun x => mul_nonneg (PF_nn H hs x) (p x)
    simp only [PF, add_mul, sum_mul, mul_assoc] at this
    --> this : 0 ≤ ∫ (x : Space), Pk0 s * g x + ∑ x_1 ∈ range Pn, Pk s x_1 * (Real.exp (-Pa x_1 * ‖x - v3 (Px x_1)‖ ^ 2) * g x)
    rw [integral_add (hg.integrable.const_mul _) (integrable_finsetSum _ fun j _ => i j), integral_finsetSum _ fun j _ => i j] at this
    --> this : 0 ≤ (∫ (a : Space), Pk0 s * g a) + ∑ i ∈ range Pn, ∫ (a : Space), Pk s i * (Real.exp (-Pa i * ‖a - v3 (Px i)‖ ^ 2) * g a)
    simpa only [integral_const_mul] using this
  have a := I (s := 0) (by omega) (Rapid.gradSq hu) fun x => by unfold gradSq; /-> x : Space  ⊢ 0 ≤ ∑ k, pd (unit k) u.f x ^ 2 -/ positivity
  --> a : 0 ≤ (Pk0 0 * ∫ (x : Space), gradSq u.f x) + ∑ j ∈ range Pn, Pk 0 j * ∫ (x : Space), Real.exp (-Pa j * ‖x - v3 (Px j)‖ ^ 2) * gradSq u.f x
  have b := I (s := 1) (by omega) (u.rapid.pow 2) fun x => sq_nonneg _
  --> b : 0 ≤ (Pk0 1 * ∫ (x : Space), u.f x ^ 2) + ∑ j ∈ range Pn, Pk 1 j * ∫ (x : Space), Real.exp (-Pa j * ‖x - v3 (Px j)‖ ^ 2) * u.f x ^ 2
  rw [← dp_self] at a
  --> a : 0 ≤ Pk0 0 * (dp u) u + …
  rw [show ∫ x, u.f x ^ 2 = ip u u by simp [ip_eq, sq]] at b
  --> b : 0 ≤ Pk0 1 * (ip u) u + …
  have c : ∑ j ∈ range Pn, (Pk 0 j * (∫ x, Real.exp (-Pa j * ‖x - v3 (Px j)‖ ^ 2) * gradSq u.f x) + Pk 1 j * (∫ x, Real.exp (-Pa j * ‖x - v3 (Px j)‖ ^ 2) * u.f x ^ 2) +
      (if j < 96 then Pcc j else 0) * ∫ x, Real.exp (-Pa j * ‖x - v3 (Px j)‖ ^ 2) * u.f x ^ 2) ≤ ∑ j ∈ range Pn, Plam j * ip (sg (Pa j) (Px j)) u ^ 2 := by
    refine sum_le_sum fun j _ => ?_
    --> j : ℕ;  x✝ : j ∈ range Pn
    --> ⊢ ((Pk 0 j * ∫ (x : Space), Real.exp (-Pa j * ‖x - v3 (Px j)‖ ^ 2) * gradSq u.f x) + Pk 1 j * ∫ (x : Space), Real.exp (-Pa j * ‖x - v3 (Px j)‖ ^ 2) * u.f x ^ 2) + (if j < 96 then Pcc j else 0) * ∫ (x : Space), Real.exp (-Pa j * ‖x - v3 (Px j)‖ ^ 2) * u.f x ^ 2 ≤ Plam j * (ip (sg (Pa j) (Px j))) u ^ 2
    have g := gaussian_poincare (Pa_pos j) (v3 (Px j)) 1 hu
    --> g : (2 * Pa j * ↑1 * ∫ (x : Space), Real.exp (-Pa j * ‖x - v3 (Px j)‖ ^ 2) * u.f x ^ 2) - ∑ m ∈ shellsBelow 1, 2 * Pa j * (↑1 - ↑(m 0) - ↑(m 1) - ↑(m 2)) * (∫ (x : Space), oscillatorState (fun x => Pa j) (v3 (Px j)) m x * Real.exp (-(Pa j / 2) * ‖x - v3 (Px j)‖ ^ 2) * u.f x) ^ 2 ≤ ∫ (x : Space), Real.exp (-Pa j * ‖x - v3 (Px j)‖ ^ 2) * gradSq u.f x
    have e (x) : oscillatorState (fun _ => Pa j) (v3 (Px j)) ![0, 0, 0] x * Real.exp (-(Pa j / 2) * ‖x - v3 (Px j)‖ ^ 2) * u.f x = √√(Pa j / Real.pi) ^ 3 * ((sg (Pa j) (Px j)).f x * u.f x) := by
      have : (sg (Pa j) (Px j)).f x = Real.exp (-(Pa j / 2) * ‖x - v3 (Px j)‖ ^ 2) * Real.exp (-(Pa j / 2) * ‖x - v3 (Px j)‖ ^ 2) := by
        rw [sg_f (Pa_pos j), ← Real.exp_add]; simp only; congr 1; /-> ⊢ -Pa j * ‖x - v3 (Px j)‖ ^ 2 = -(Pa j / 2) * ‖x - v3 (Px j)‖ ^ 2 + -(Pa j / 2) * ‖x - v3 (Px j)‖ ^ 2 -/ ring
      rw [this, HermiteGaussian.exp_norm_sq]
      --> ⊢ (… * ∏ k, Real.exp (-(Pa j / 2) * (x - v3 (Px j)).ofLp k ^ 2)) * u.f x = √√(Pa j / Real.pi) ^ 3 * (((∏ k, Real.exp (-(Pa j / 2) * (x - v3 (Px j)).ofLp k ^ 2)) * ∏ k, Real.exp (-(Pa j / 2) * (x - v3 (Px j)).ofLp k ^ 2)) * u.f x)
      simp [oscillatorState, oscillatorMode, Fin.prod_univ_three]; ring
    --> e : ∀ (x : Space), oscillatorState (fun x => Pa j) (v3 (Px j)) ![0, 0, 0] x * Real.exp (-(Pa j / 2) * ‖x - v3 (Px j)‖ ^ 2) * u.f x = √√(Pa j / Real.pi) ^ 3 * ((sg (Pa j) (Px j)).f x * u.f x)
    simp only [sum_shellsBelow, sum_range_one, Nat.sub_zero, e, integral_const_mul, ← ip_eq, Matrix.cons_val, Nat.cast_zero, Nat.cast_one] at g
    --> g : (2 * Pa j * 1 * …) - 2 * Pa j * (1 - 0 - 0 - 0) * (√√(Pa j / Real.pi) ^ 3 * (ip (sg (Pa j) (Px j))) u) ^ 2 ≤ …
    rw [mul_pow, pow_right_comm, Real.sq_sqrt (Real.sqrt_nonneg _)] at g
    --> g : … - 2 * Pa j * (1 - 0 - 0 - 0) * (√(Pa j / Real.pi) ^ 3 * (ip (sg (Pa j) (Px j))) u ^ 2) ≤ …
    have := mul_le_mul_of_nonneg_left g (Real.exp_pos (Plm j)).le
    --> this : Real.exp (Plm j) * ((2 * Pa j * 1 * ∫ (x : Space), Real.exp (-Pa j * ‖x - v3 (Px j)‖ ^ 2) * u.f x ^ 2) - 2 * Pa j * (1 - 0 - 0 - 0) * (√(Pa j / Real.pi) ^ 3 * (ip (sg (Pa j) (Px j))) u ^ 2)) ≤ Real.exp (Plm j) * ∫ (x : Space), Real.exp (-Pa j * ‖x - v3 (Px j)‖ ^ 2) * gradSq u.f x
    simp only [Pk, Plam, PI, if_true, one_ne_zero, if_false]
    --> ⊢ ((-Real.exp (Plm j) * …) + (2 * Pa j * Real.exp (Plm j) - if j < 96 then Pcc j else 0) * …) + … ≤ Real.exp (Plm j) * (2 * Pa j * √(Pa j / Real.pi) ^ 3) * (ip (sg (Pa j) (Px j))) u ^ 2
    linarith only [this]
  simp only [sum_add_distrib, ite_mul, zero_mul] at c
  --> c : (((∑ x ∈ range Pn, Pk 0 x * ∫ (x_1 : Space), Real.exp (-Pa x * ‖x_1 - v3 (Px x)‖ ^ 2) * gradSq u.f x_1) + ∑ x ∈ range Pn, Pk 1 x * ∫ (x_1 : Space), Real.exp (-Pa x * ‖x_1 - v3 (Px x)‖ ^ 2) * u.f x_1 ^ 2) + ∑ x ∈ range Pn, if x < 96 then Pcc x * ∫ (x_1 : Space), Real.exp (-Pa x * ‖x_1 - v3 (Px x)‖ ^ 2) * u.f x_1 ^ 2 else 0) ≤ …
  rw [← sum_filter, show {j ∈ range Pn | j < 96} = range (4 * 24) by ext; simp; omega, sum_blk 4 24] at c
  --> c : … + ∑ g ∈ range 4, ∑ t ∈ range 24, Pcc (g * 24 + t) * ∫ (x : Space), Real.exp (-Pa (g * 24 + t) * ‖x - v3 (Px (g * 24 + t))‖ ^ 2) * u.f x ^ 2 ≤ …
  rw [sc fun A hA => sc fun t ht => by
    --> A : ℕ;  hA : A < 4;  t : ℕ;  ht : t < 24
    --> ⊢ Pcc (A * 24 + t) * ∫ (x : Space), Real.exp (-Pa (A * 24 + t) * ‖x - v3 (NX A)‖ ^ 2) * u.f x ^ 2 = ?m.1237 A t
    rw [show NX A = Px (A * 24 + t) by ext k; /-> k : ℕ  ⊢ NX A k = Px (A * 24 + t) k -/ rw [Px, if_pos (by omega), show (A * 24 + t) / 24 = A by omega]]]
  --> ⊢ ∑ i ∈ range 4, ∑ i_1 ∈ range 24, Pcc (i * 24 + i_1) * ∫ (x : Space), Real.exp (-Pa (i * 24 + i_1) * ‖x - v3 (Px (i * 24 + i_1))‖ ^ 2) * u.f x ^ 2 ≤ …
  linarith only [a, b, c]
end W
end
end

-- Module Dual
section
noncomputable section
namespace W
open QM Finset Numerics Filter Topology

theorem boys_der (n : ℕ) (x : ℝ) : HasDerivAt (boys n) (-boys (n + 1) x) x := …  -- left out, as it's proved elsewhere
theorem boys_le (n) {x : ℝ} (h : 0 ≤ x) : |boys n x| ≤ 1 := by
  rw [abs_of_nonneg (boys_nonneg _ _)]; refine (boys_antitone n h).trans ?_
  rw [boys_at_zero, div_le_one (by positivity)]; linarith [n.cast_nonneg (α := ℝ)]
@[fun_prop] theorem boys_diff (n) : Differentiable ℝ (boys n) := fun x => (boys_der n x).differentiableAt
def bo (n : ℕ) (a : ℝ) (A x : Space) : ℝ := boys n (a * ‖x - A‖ ^ 2)
theorem nsq_der (A x : Space) : HasFDerivAt (fun y : Space => ‖y - A‖ ^ 2) ((2 : ℝ) • innerSL ℝ (x - A)) x := by
  have := ((hasFDerivAt_id (𝕜 := ℝ) x).sub_const A).norm_sq
  refine this.congr_fderiv ?_
  ext v; simp
theorem bo_der (n a A x) : HasFDerivAt (bo n a A) ((-bo (n + 1) a A x) • a • (2 : ℝ) • innerSL ℝ (x - A)) x :=
  (boys_der n _).comp_hasFDerivAt x ((nsq_der A x).const_mul a)
@[fun_prop] theorem bo_diff (n a A) : Differentiable ℝ (bo n a A) := fun x => (bo_der n a A x).differentiableAt
theorem bo_pd (n a A k x) : pd (unit k) (bo n a A) x = -2 * a * ((x k - A k) * bo (n + 1) a A x) := by
  rw [pd, (bo_der n a A x).fderiv]; simp [unit, EuclideanSpace.inner_single_right]; /-> ⊢ bo (n + 1) a A x * (a * (2 * (x.ofLp k - A.ofLp k))) = 2 * a * ((x.ofLp k - A.ofLp k) * bo (n + 1) a A x) -/ ring
theorem bo_temp (n) {a} (h : 0 < a) (A) : Tempered (bo n a A) := by
  refine Tempered.of_fderiv (bo_diff _ _ _) (1 + 2 * a + 2 * a * ‖A‖) 1 fun x => ?_
  have b (n) : ‖bo n a A x‖ ≤ 1 := boys_le n (by positivity)
  rw [(bo_der n a A x).fderiv, norm_smul, norm_smul, norm_smul, norm_neg, innerSL_apply_norm, Real.norm_of_nonneg h.le, Real.norm_two]
  grw [b, b, norm_sub_le]
  have : 0 ≤ ‖x‖ + 2 * a + 2 * a * ‖A‖ * ‖x‖ := by positivity
  linarith
theorem bo_dec {a} (h : 0 < a) (A) : ∃ C, ∀ x : Space, |‖x‖ * bo 0 a A x| ≤ C := by
  refine ⟨‖A‖ + 1 / (2 * √a / √Real.pi), fun x => ?_⟩
  --> x : Space  ⊢ |‖x‖ * bo 0 a A x| ≤ ‖A‖ + 1 / (2 * √a / √Real.pi)
  have p : 0 ≤ bo 0 a A x := boys_nonneg _ _
  have q : bo 0 a A x ≤ 1 := le_of_abs_le (boys_le 0 (by positivity))
  have r : ‖x - A‖ * bo 0 a A x ≤ 1 / (2 * √a / √Real.pi) := by
    rcases (norm_nonneg (x - A)).eq_or_lt with e | e
    --> e : 0 = ‖x - A‖
    · rw [← e, zero_mul]; /-> ⊢ 0 ≤ 1 / (2 * √a / √Real.pi) -/ positivity
    --> e : 0 < ‖x - A‖
    have := softCoulomb_le √a e
    --> this : softCoulomb √a ‖x - A‖ ≤ 1 / ‖x - A‖
    rw [softCoulomb_eq_boys, Real.sq_sqrt h.le, le_div_iff₀ e] at this
    --> this : 2 * √a / √Real.pi * boys 0 (a * ‖x - A‖ ^ 2) * ‖x - A‖ ≤ 1
    rw [le_div_iff₀ (by positivity), bo]; /-> ⊢ ‖x - A‖ * boys 0 (a * ‖x - A‖ ^ 2) * (2 * √a / √Real.pi) ≤ 1 -/ linarith
  rw [abs_of_nonneg (by positivity)]
  --> ⊢ ‖x‖ * bo 0 a A x ≤ ‖A‖ + 1 / (2 * √a / √Real.pi)
  nlinarith [norm_sub_norm_le x A, norm_nonneg A]

theorem dual_gen {Φ f : Space → ℝ} (h0 : Tempered Φ) (d0 : Differentiable ℝ Φ) (h1 : ∀ k, Tempered (pd (unit k) Φ))
    (hf : Trial f) (hl : ∀ x, lap Φ x = -f x) {C : ℝ} (hC : ∀ x, |‖x‖ * Φ x| ≤ C) (u : T) :
    2 * ∫ x, f x * u.f x ≤ dp u u + ∫ x, Φ x * f x := by
  have hu := u.trial
  --> hu : Trial u.f
  have gr {w : Space → ℝ} (hw : Trial w) : ∫ x, ∑ k, pd (unit k) Φ x * pd (unit k) w x = ∫ x, f x * w x := by
    rw [integral_finsetSum _ fun k _ => by fun_prop]
    --> ⊢ ∑ i, ∫ (a : Space), pd (unit i) Φ a * pd (unit i) w a = ∫ (x : Space), f x * w x
    simp only [by_parts (h1 _) hw, sum_neg_distrib]
    --> ⊢ -∑ x, ∫ (x_1 : Space), pd (unit x) (pd (unit x) Φ) x_1 * w x_1 = ∫ (x : Space), f x * w x
    rw [← integral_finsetSum _ fun k _ => (hw.rapid.slow_mul (Slow.pd (h1 k) _)).integrable, ← integral_neg]
    --> ⊢ ∫ (a : Space), -∑ i, pd (unit i) (pd (unit i) Φ) a * w a = ∫ (x : Space), f x * w x
    simp only [lap] at hl
    --> hl : ∀ (x : Space), ∑ k, pd (unit k) (pd (unit k) Φ) x = -f x
    simp [← sum_mul, hl]
  have lim {g : Space → ℝ} (hg : Integrable g) : Continuous fun e : ℝ => ∫ x, Real.exp (-e ^ 2 * ‖x‖ ^ 2) * g x :=
    continuous_of_dominated (bound := fun x => ‖g x‖) (fun e => (Continuous.aestronglyMeasurable (by fun_prop)).mul hg.1)
      (fun e => .of_forall fun x => by
        --> g : Space → ℝ;  hg : Integrable g volume;  e : ℝ;  x : Space
        --> ⊢ ‖Real.exp (-e ^ 2 * ‖x‖ ^ 2) * g x‖ ≤ ‖g x‖
        rw [norm_mul]; refine mul_le_of_le_one_left (norm_nonneg _) ?_
        --> ⊢ ‖Real.exp (-e ^ 2 * ‖x‖ ^ 2)‖ ≤ 1
        simp; positivity) hg.norm (.of_forall fun x => by fun_prop)
  set g : Space → ℝ := fun x => 2 * ∑ k, pd (unit k) Φ x * pd (unit k) u.f x - Φ x * f x with hg
  have gi : Integrable g := by rw [hg]; /-> ⊢ Integrable (fun x => 2 * ∑ k, pd (unit k) Φ x * pd (unit k) u.f x - Φ x * f x) volume -/ fun_prop
  have key (e : ℝ) (he : 0 < e) : ∫ x, Real.exp (-e ^ 2 * ‖x‖ ^ 2) * g x ≤ dp u u + 2 * C ^ 2 * √Real.pi ^ 3 * e := by
    have e2 : 0 < e ^ 2 := by positivity
    obtain ⟨χ, hχ⟩ : ∃ χ : Space → ℝ, χ = fun x => Real.exp (-e ^ 2 * ‖x‖ ^ 2) := ⟨_, rfl⟩
    have ct : Trial χ := hχ ▸ Trial.gaussian Proper.id e2
    have cf (x) : HasFDerivAt χ (χ x • (-e ^ 2) • (2 : ℝ) • innerSL ℝ x) x := by
      have := ((nsq_der 0 x).const_mul (-e ^ 2)).exp
      --> this : HasFDerivAt (fun x => Real.exp (-e ^ 2 * ‖x - 0‖ ^ 2)) (Real.exp (-e ^ 2 * ‖x - 0‖ ^ 2) • -e ^ 2 • 2 • (innerSL ℝ) (x - 0)) x
      simpa only [sub_zero, hχ] using this
    have cd : Differentiable ℝ χ := fun x => (cf x).differentiableAt
    have cp (k x) : pd (unit k) χ x = -2 * e ^ 2 * x k * χ x := by
      rw [pd, (cf x).fderiv]; simp [unit, EuclideanSpace.inner_single_right]; /-> ⊢ χ x * (e ^ 2 * (2 * x.ofLp k)) = 2 * e ^ 2 * x.ofLp k * χ x -/ ring
    have ci : e ^ 4 * ∫ x, χ x = √Real.pi ^ 3 * e := by
      have := hermiteGauss_gaussian (l := 0) (P := 0) (C := 0) e2 le_rfl
      --> this : ∫ (x : Space), Real.exp (-0 * ‖x - 0‖ ^ 2) * hermiteGauss (e ^ 2) 0 (0 - x) = √(Real.pi / (e ^ 2 + 0)) ^ 3 * hermiteGauss (e ^ 2 * 0 / (e ^ 2 + 0)) 0 (0 - 0)
      simp only [hermiteGauss_zero, neg_zero, zero_mul, Real.exp_zero, one_mul, zero_sub, norm_neg, mul_zero, zero_div, add_zero] at this
      --> this : ∫ (x : Space), Real.exp (-e ^ 2 * ‖x‖ ^ 2) = √(Real.pi / e ^ 2) ^ 3 * 1
      rw [hχ, this, Real.sqrt_div Real.pi_pos.le, Real.sqrt_sq he.le]; /-> ⊢ e ^ 4 * ((√Real.pi / e) ^ 3 * 1) = √Real.pi ^ 3 * e -/ field_simp
    have wt : Trial fun x => Φ x * χ x := ct.tempered_mul h0
    have zt (k) : Trial fun x : Space => x k * (Φ x * (Φ x * χ x)) := (wt.tempered_mul h0).tempered_mul (Tempered.id.coord k)
    have i1 : Integrable (gradSq u.f) := (Rapid.gradSq hu).integrable
    have i2 : Integrable fun x => ∑ k, pd (unit k) Φ x * pd (unit k) (fun x => Φ x * χ x) x :=
      integrable_finsetSum _ fun k _ => ((Rapid.pd wt _).slow_mul (Slow.pd h0 _)).integrable
    have i3 : Integrable fun x => f x * (Φ x * χ x) := by fun_prop
    have i4 : Integrable fun x => ∑ k, pd (unit k) (fun x : Space => x k * (Φ x * (Φ x * χ x))) x :=
      integrable_finsetSum _ fun k _ => (Rapid.pd (zt k) _).integrable
    have z : ∫ x, ∑ k, pd (unit k) (fun x : Space => x k * (Φ x * (Φ x * χ x))) x = 0 := by
      rw [integral_finsetSum _ fun k _ => (Rapid.pd (zt k) _).integrable]
      --> ⊢ ∑ i, ∫ (a : Space), pd (unit i) (fun x => x.ofLp i * (Φ x * (Φ x * χ x))) a = 0
      exact sum_eq_zero fun k _ => integral_pd (zt k) _
    have i0 : Integrable fun x => χ x * g x := by rw [hg]; /-> ⊢ Integrable (fun x => χ x * (fun x => 2 * ∑ k, pd (unit k) Φ x * pd (unit k) u.f x - Φ x * f x) x) volume -/ fun_prop
    have i5 := ct.integrable.const_mul (2 * C ^ 2 * e ^ 4)
    --> i5 : Integrable (fun x => 2 * C ^ 2 * e ^ 4 * χ x) volume
    have m := integral_mono i0 ((((i1.add i2).sub i3).add (i4.const_mul (e ^ 2))).add i5) fun x => by
      --> x : Space
      --> ⊢ χ x * g x ≤ ((((gradSq u.f + fun x => ∑ k, pd (unit k) Φ x * pd (unit k) (fun x => Φ x * χ x) x) - fun x => f x * (Φ x * χ x)) + fun x => e ^ 2 * ∑ k, pd (unit k) (fun x => x.ofLp k * (Φ x * (Φ x * χ x))) x) + fun x => 2 * C ^ 2 * e ^ 4 * χ x) x
      have p0 : 0 ≤ χ x := by rw [hχ]; /-> ⊢ 0 ≤ (fun x => Real.exp (-e ^ 2 * ‖x‖ ^ 2)) x -/ positivity
      have p1 : χ x ≤ 1 := by rw [hχ]; simp; /-> ⊢ 0 ≤ e ^ 2 * ‖x‖ ^ 2 -/ positivity
      have c2 : (‖x‖ * Φ x) ^ 2 ≤ C ^ 2 := sq_le_sq' (abs_le.1 (hC x)).1 (abs_le.1 (hC x)).2
      rw [mul_pow, norm_nsq, nsq] at c2
      --> c2 : (x.ofLp 0 * x.ofLp 0 + x.ofLp 1 * x.ofLp 1 + x.ofLp 2 * x.ofLp 2) * Φ x ^ 2 ≤ C ^ 2
      have c3 := mul_le_mul_of_nonneg_left c2 (show 0 ≤ e ^ 4 * χ x by positivity)
      --> c3 : e ^ 4 * χ x * ((x.ofLp 0 * x.ofLp 0 + x.ofLp 1 * x.ofLp 1 + x.ofLp 2 * x.ofLp 2) * Φ x ^ 2) ≤ e ^ 4 * χ x * C ^ 2
      have c4 : 0 ≤ χ x * ∑ k, (pd (unit k) Φ x - pd (unit k) u.f x) ^ 2 := by positivity
      have c5 : χ x * gradSq u.f x ≤ gradSq u.f x := mul_le_of_le_one_left (by unfold gradSq; positivity) p1
      simp (disch := fun_prop) only [Pi.add_apply, Pi.sub_apply, pd_mul, cp, pd_coord, hg, if_true]
      --> ⊢ χ x * (2 * ∑ k, pd (unit k) Φ x * pd (unit k) u.f x - Φ x * f x) ≤ gradSq u.f x + ∑ x_1, pd (unit x_1) Φ x * (pd (unit x_1) Φ x * χ x + Φ x * (-2 * e ^ 2 * x.ofLp x_1 * χ x)) - f x * (Φ x * χ x) + e ^ 2 * ∑ x_1, (1 * (Φ x * (Φ x * χ x)) + x.ofLp x_1 * (pd (unit x_1) Φ x * (Φ x * χ x) + Φ x * (pd (unit x_1) Φ x * χ x + Φ x * (-2 * e ^ 2 * x.ofLp x_1 * χ x)))) + 2 * C ^ 2 * e ^ 4 * χ x
      simp only [gradSq, Fin.sum_univ_three] at c4 c5 ⊢
      --> c4 : 0 ≤ χ x * ((pd (unit 0) Φ x - pd (unit 0) u.f x) ^ 2 + (pd (unit 1) Φ x - pd (unit 1) u.f x) ^ 2 + (pd (unit 2) Φ x - pd (unit 2) u.f x) ^ 2)
      --> c5 : χ x * (pd (unit 0) u.f x ^ 2 + pd (unit 1) u.f x ^ 2 + pd (unit 2) u.f x ^ 2) ≤ pd (unit 0) u.f x ^ 2 + pd (unit 1) u.f x ^ 2 + pd (unit 2) u.f x ^ 2
      --> ⊢ (long)
      linarith only [c3, c4, c5, show 0 ≤ e ^ 2 * Φ x ^ 2 * χ x by positivity]
    --> m : ∫ (x : Space), χ x * g x ≤ ∫ (x : Space), ((((gradSq u.f + fun x => ∑ k, pd (unit k) Φ x * pd (unit k) (fun x => Φ x * χ x) x) - fun x => f x * (Φ x * χ x)) + fun x => e ^ 2 * ∑ k, pd (unit k) (fun x => x.ofLp k * (Φ x * (Φ x * χ x))) x) + fun x => 2 * C ^ 2 * e ^ 4 * χ x) x
    rw [integral_add' (((i1.add i2).sub i3).add (i4.const_mul (e ^ 2))) i5, integral_add' ((i1.add i2).sub i3) (i4.const_mul (e ^ 2)),
      integral_sub' (i1.add i2) i3, integral_add' i1 i2, gr wt, integral_const_mul, integral_const_mul, z, mul_assoc _ (e ^ 4), ci, ← dp_self] at m
    --> m : ∫ (x : Space), χ x * g x ≤ (((dp u) u + ∫ (x : Space), f x * (Φ x * χ x)) - ∫ (a : Space), f a * (Φ a * χ a)) + e ^ 2 * 0 + 2 * C ^ 2 * (√Real.pi ^ 3 * e)
    simp only [hχ] at m
    --> m : ∫ (x : Space), Real.exp (-e ^ 2 * ‖x‖ ^ 2) * g x ≤ (((dp u) u + ∫ (x : Space), f x * (Φ x * Real.exp (-e ^ 2 * ‖x‖ ^ 2))) - ∫ (x : Space), f x * (Φ x * Real.exp (-e ^ 2 * ‖x‖ ^ 2))) + e ^ 2 * 0 + 2 * C ^ 2 * (√Real.pi ^ 3 * e)
    linarith only [m]
  have fin := le_of_tendsto_of_tendsto (b := 𝓝[>] (0 : ℝ)) (((lim gi).tendsto 0).mono_left nhdsWithin_le_nhds)
    (((show Continuous fun e : ℝ => dp u u + 2 * C ^ 2 * √Real.pi ^ 3 * e by fun_prop).tendsto 0).mono_left nhdsWithin_le_nhds)
    (eventually_nhdsWithin_of_forall key)
  --> fin : ∫ (x : Space), Real.exp (-0 ^ 2 * ‖x‖ ^ 2) * g x ≤ (dp u) u + 2 * C ^ 2 * √Real.pi ^ 3 * 0
  simp only [ne_eq, OfNat.ofNat_ne_zero, not_false_eq_true, zero_pow, neg_zero, zero_mul, Real.exp_zero, one_mul, hg] at fin
  --> fin : ∫ (x : Space), 2 * ∑ k, pd (unit k) Φ x * pd (unit k) u.f x - Φ x * f x ≤ …
  rw [integral_sub (by fun_prop) (by fun_prop), integral_const_mul, gr hu] at fin
  --> fin : (2 * ∫ (x : Space), f x * u.f x) - ∫ (a : Space), Φ a * f a ≤ (dp u) u + 2 * C ^ 2 * √Real.pi ^ 3 * 0
  linarith

theorem boy0_eq {x : ℝ} (h : 0 ≤ x) : boy0 x = boys 0 x := by
  unfold boy0; split_ifs with e
  --> e : x < 1e-6  ⊢ boys 0 x = boys 0 x
  · rfl
  --> e : ¬x < 1e-6  ⊢ √PI / 2 * (erf √x / √x) = boys 0 x
  have p : 0 < x := lt_of_lt_of_le (by norm_num) (not_lt.1 e)
  have := softCoulomb_eq_boys 1 √x
  --> this : softCoulomb 1 √x = 2 * 1 / √Real.pi * boys 0 (1 ^ 2 * √x ^ 2)
  rw [softCoulomb_eq_erf] at this
  --> this : erf (1 * √x) / √x = 2 * 1 / √Real.pi * boys 0 (1 ^ 2 * √x ^ 2)
  · simp only [one_mul, one_pow, Real.sq_sqrt h] at this
    --> this : erf √x / √x = 2 * 1 / √Real.pi * boys 0 x
    rw [this, PI]; /-> ⊢ √Real.pi / 2 * (2 * 1 / √Real.pi * boys 0 x) = boys 0 x -/ field_simp
  --> ⊢ √x ≠ 0
  · positivity

theorem dual (n : ℕ) (a : ℕ → ℝ) (A : ℕ → ℕ → ℝ) (ha : ∀ j, 0 < a j) (c : ℕ → ℝ) (u : T) :
    2 * ∑ j ∈ range n, c j * ip (sg (a j) (A j)) u ≤ dp u u + quad n (fun i j => cou (a i) (a j) (nsq (A j 0 - A i 0) (A j 1 - A i 1) (A j 2 - A i 2))) c := by
  rw [lcl (B := ip) fun _ _ => rfl]
  --> ⊢ 2 * (ip (lc n c fun j => sg (a j) (A j))) u ≤ …
  have p1 (k) : pd (unit k) (fun x => ∑ j ∈ range n, c j / (2 * a j) * bo 0 (a j) (v3 (A j)) x) =
      fun x => ∑ j ∈ range n, -c j * ((x k - v3 (A j) k) * bo 1 (a j) (v3 (A j)) x) := by
    ext x; simp (disch := fun_prop) only [pd_sum, pd_const_mul, bo_pd]
    --> x : Space
    --> ⊢ ∑ x_1 ∈ range n, c x_1 / (2 * a x_1) * (-2 * a x_1 * ((x.ofLp k - (v3 (A x_1)).ofLp k) * bo (0 + 1) (a x_1) (v3 (A x_1)) x)) = ∑ x_1 ∈ range n, -c x_1 * ((x.ofLp k - (v3 (A x_1)).ofLp k) * bo 1 (a x_1) (v3 (A x_1)) x)
    exact sc fun j _ => by have := ha j; /-> j : ℕ;  x✝ : j < n;  this : 0 < a j  ⊢ c j / (2 * a j) * (-2 * a j * ((x.ofLp k - (v3 (A j)).ofLp k) * bo (0 + 1) (a j) (v3 (A j)) x)) = -c j * ((x.ofLp k - (v3 (A j)).ofLp k) * bo 1 (a j) (v3 (A j)) x) -/ field_simp
  obtain ⟨C, hC⟩ : ∃ C, ∀ x : Space, |‖x‖ * ∑ j ∈ range n, c j / (2 * a j) * bo 0 (a j) (v3 (A j)) x| ≤ C := by
    choose C hC using fun j => bo_dec (ha j) (v3 (A j))
    --> C : ℕ → ℝ;  hC : ∀ (j : ℕ) (x : Space), |‖x‖ * bo 0 (a j) (v3 (A j)) x| ≤ C j
    refine ⟨∑ j ∈ range n, |c j / (2 * a j)| * C j, fun x => ?_⟩
    --> x : Space
    --> ⊢ |‖x‖ * ∑ j ∈ range n, c j / (2 * a j) * bo 0 (a j) (v3 (A j)) x| ≤ ∑ j ∈ range n, |c j / (2 * a j)| * C j
    rw [mul_sum]; refine (abs_sum_le_sum_abs _ _).trans (sum_le_sum fun j _ => ?_)
    --> j : ℕ;  x✝ : j ∈ range n
    --> ⊢ |‖x‖ * (c j / (2 * a j) * bo 0 (a j) (v3 (A j)) x)| ≤ |c j / (2 * a j)| * C j
    rw [mul_left_comm, abs_mul]; gcongr; /-> ⊢ |‖x‖ * bo 0 (a j) (v3 (A j)) x| ≤ C j -/ exact hC j x
  refine (dual_gen (Tempered.sum _ fun j _ => (Tempered.const _).mul (bo_temp 0 (ha j) _)) (by fun_prop) (fun k => ?_)
    (lc n c fun j => sg (a j) (A j)).trial (fun x => ?_) hC u).trans_eq ?_
  --> k : Fin 3  ⊢ Tempered (pd (unit k) fun x => ∑ i ∈ range n, c i / (2 * a i) * bo 0 (a i) (v3 (A i)) x)
  · rw [p1]; /-> ⊢ Tempered fun x => ∑ j ∈ range n, -c j * ((x.ofLp k - (v3 (A j)).ofLp k) * bo 1 (a j) (v3 (A j)) x) -/ exact Tempered.sum _ fun j _ => (Tempered.const _).mul (((Tempered.id.coord k).sub (.const _)).mul (bo_temp 1 (ha j) _))
  --> x : Space
  --> ⊢ lap (fun x => ∑ i ∈ range n, c i / (2 * a i) * bo 0 (a i) (v3 (A i)) x) x = -(lc n c fun j => sg (a j) (A j)).f x
  · simp only [lap, p1]
    --> ⊢ ∑ x_1, pd (unit x_1) (fun x => ∑ x_2 ∈ range n, -c x_2 * ((x.ofLp x_1 - (v3 (A x_2)).ofLp x_1) * bo 1 (a x_2) (v3 (A x_2)) x)) x = …
    simp (disch := fun_prop) only [pd_sum, pd_mul, pd_sub, pd_const, pd_coord, bo_pd, if_true]
    --> ⊢ ∑ x_1, ∑ x_2 ∈ range n, (0 * … + -c x_2 * ((1 - 0) * bo 1 (a x_2) (v3 (A x_2)) x + (x.ofLp x_1 - (v3 (A x_2)).ofLp x_1) * (-2 * a x_2 * ((x.ofLp x_1 - (v3 (A x_2)).ofLp x_1) * bo (1 + 1) (a x_2) (v3 (A x_2)) x)))) = …
    simp only [lc, T.sum, T.smul, sg_f (ha _)]
    --> ⊢ … = -∑ i ∈ range n, c i * Real.exp (-a i * ‖x - v3 (A i)‖ ^ 2)
    rw [sum_comm, ← sum_neg_distrib]; refine sc fun j _ => ?_
    --> j : ℕ;  x✝ : j < n
    --> ⊢ ∑ x_1, (0 * ((x.ofLp x_1 - (v3 (A j)).ofLp x_1) * bo 1 (a j) (v3 (A j)) x) + -c j * ((1 - 0) * bo 1 (a j) (v3 (A j)) x + (x.ofLp x_1 - (v3 (A j)).ofLp x_1) * (-2 * a j * ((x.ofLp x_1 - (v3 (A j)).ofLp x_1) * bo (1 + 1) (a j) (v3 (A j)) x)))) = -(c j * Real.exp (-a j * ‖x - v3 (A j)‖ ^ 2))
    have := boys_succ 1 (a j * ‖x - v3 (A j)‖ ^ 2)
    --> this : (2 * ↑1 + 1) * boys 1 (a j * ‖x - v3 (A j)‖ ^ 2) = 2 * (a j * ‖x - v3 (A j)‖ ^ 2) * boys (1 + 1) (a j * ‖x - v3 (A j)‖ ^ 2) + Real.exp (-(a j * ‖x - v3 (A j)‖ ^ 2))
    simp only [Fin.sum_univ_three, bo, neg_mul, norm_nsq, nsq, PiLp.sub_apply, Nat.cast_one] at this ⊢
    linear_combination -c j * this
  --> ⊢ (dp u) u + ∫ (x : Space), (∑ i ∈ range n, c i / (2 * a i) * bo 0 (a i) (v3 (A i)) x) * (lc n c fun j => sg (a j) (A j)).f x = …
  · congr 1
    --> ⊢ ∫ (x : Space), (∑ i ∈ range n, c i / (2 * a i) * bo 0 (a i) (v3 (A i)) x) * (lc n c fun j => sg (a j) (A j)).f x = quad n (fun i j => cou (a i) (a j) (nsq (A j 0 - A i 0) (A j 1 - A i 1) (A j 2 - A i 2))) c
    simp only [lc, T.sum, T.smul]
    --> ⊢ ∫ (x : Space), … * ∑ i ∈ range n, c i * (sg (a i) (A i)).f x = …
    rw [integral_sum_mul_sum _ _ _ _ fun i _ j _ => ((T.trial _).tempered_mul (bo_temp 0 (ha i) _)).integrable]
    --> ⊢ ∑ i ∈ range n, ∑ j ∈ range n, (c i / (2 * a i) * ∫ (x : Space), bo 0 (a i) (v3 (A i)) x * (sg (a j) (A j)).f x) * c j = …
    refine sc fun i _ => sc fun j _ => ?_
    --> i : ℕ;  x✝¹ : i < n;  j : ℕ;  x✝ : j < n  ⊢ … = c i * … i j * c j
    have hi := ha i; have hj := ha j
    --> hi : 0 < a i;  hj : 0 < a j
    have := hermiteGauss_softCoulomb (l := ![0, 0, 0]) (P := v3 (A j)) (C := v3 (A i)) hj (Real.sqrt_nonneg (a i))
    --> this : ∫ (x : Space), softCoulomb √(a i) ‖x - v3 (A i)‖ * hermiteGauss (a j) ![0, 0, 0] (v3 (A j) - x) = 2 * Real.pi / a j * (√(a i) / √(a j + √(a i) ^ 2)) * hermiteCoulomb 0 (a j * √(a i) ^ 2 / (a j + √(a i) ^ 2)) ![0, 0, 0] (v3 (A j) - v3 (A i))
    rw [hermiteCoulomb_zero, show ![0, 0, 0] = (0 : Fin 3 → ℕ) by decide] at this
    --> this : ∫ (x : Space), softCoulomb √(a i) ‖x - v3 (A i)‖ * hermiteGauss (a j) 0 (v3 (A j) - x) = … * ((-2 * …) ^ 0 * boys 0 (a j * √(a i) ^ 2 / (a j + √(a i) ^ 2) * ((v3 (A j) - v3 (A i)).ofLp 0 ^ 2 + (v3 (A j) - v3 (A i)).ofLp 1 ^ 2 + (v3 (A j) - v3 (A i)).ofLp 2 ^ 2)))
    simp only [hermiteGauss_zero, softCoulomb_eq_boys, Real.sq_sqrt hi.le, mul_assoc (2 * √(a i) / √Real.pi), integral_const_mul, norm_sub_rev (v3 (A j)), PiLp.sub_apply, v3_app, Fin.val_zero, Fin.val_one, Fin.val_two] at this
    --> this : 2 * √(a i) / √Real.pi * ∫ (a_1 : Space), boys 0 (a i * ‖a_1 - v3 (A i)‖ ^ 2) * Real.exp (-a j * ‖a_1 - v3 (A j)‖ ^ 2) = 2 * Real.pi / a j * (√(a i) / √(a j + a i)) * ((-2 * (a j * a i / (a j + a i))) ^ 0 * boys 0 (a j * a i / (a j + a i) * ((A j 0 - A i 0) ^ 2 + (A j 1 - A i 1) ^ 2 + (A j 2 - A i 2) ^ 2)))
    simp only [sg_f hj, bo, cou, nsq, ← sq]
    --> ⊢ (c i / (2 * a i) * ∫ (x : Space), boys 0 (a i * ‖x - v3 (A i)‖ ^ 2) * Real.exp (-a j * ‖x - v3 (A j)‖ ^ 2)) * c j = c i * (PI * √PI / (2 * a i * a j * √(a j + a i)) * boy0 (a j * a i / (a j + a i) * ((A j 0 - A i 0) ^ 2 + (A j 1 - A i 1) ^ 2 + (A j 2 - A i 2) ^ 2))) * c j
    rw [(eq_inv_mul_iff_mul_eq₀ (by positivity)).2 this, boy0_eq (by positivity), PI]
    --> ⊢ c i / (2 * a i) * ((2 * √(a i) / √Real.pi)⁻¹ * (2 * Real.pi / a j * (√(a i) / √(a j + a i)) * ((-2 * (a j * a i / (a j + a i))) ^ 0 * boys 0 …))) * c j = c i * (Real.pi * √Real.pi / (2 * a i * a j * √(a j + a i)) * boys 0 (a j * a i / (a j + a i) * ((A j 0 - A i 0) ^ 2 + (A j 1 - A i 1) ^ 2 + (A j 2 - A i 2) ^ 2))) * c j
    generalize boys 0 _ = z
    --> z : ℝ  ⊢ c i / (2 * a i) * ((2 * √(a i) / √Real.pi)⁻¹ * (… * (… * z))) * c j = c i * (… * z) * c j
    field_simp

theorem dualp (n : ℕ) (a : ℕ → ℝ) (A : ℕ → ℕ → ℝ) (ha : ∀ j, 0 < a j) (m : ℕ) (e : ℕ → T)
    (he : ∀ y, dp (lc m y e) (lc m y e) ≤ ∑ b ∈ range m, y b ^ 2) (O : ℕ → ℕ → ℝ)
    (hO : ∀ j < n, ∀ b < m, O j b = ip (sg (a j) (A j)) (e b)) (c : ℕ → ℝ) (u : T) :
    2 * ∑ j ∈ range n, c j * ip (sg (a j) (A j)) u + ∑ b ∈ range m, (dp (e b) u - ∑ j ∈ range n, c j * O j b) ^ 2 ≤
      dp u u + quad n (fun i j => cou (a i) (a j) (nsq (A j 0 - A i 0) (A j 1 - A i 1) (A j 2 - A i 2))) c := by
  set y := fun b => dp (e b) u - ∑ j ∈ range n, c j * O j b with hy
  have h := dual n a A ha c (u - lc m y e)
  --> h : 2 * ∑ j ∈ range n, c j * (ip (sg (a j) (A j))) (u - lc m y e) ≤ (dp (u - lc m y e)) (u - lc m y e) + quad n (fun i j => cou (a i) (a j) (nsq (A j 0 - A i 0) (A j 1 - A i 1) (A j 2 - A i 2))) c
  rw [lcl (B := ip) (g := fun j => ip (sg (a j) (A j)) _) fun _ _ => rfl] at h ⊢
  --> h : 2 * (ip (lc n c fun x => sg (a x) (A x))) (u - lc m y e) ≤ …
  --> ⊢ 2 * (ip (lc n c fun x => sg (a x) (A x))) u + … ≤ …
  have k : ∑ b ∈ range m, y b ^ 2 = dp (lc m y e) u - ip (lc n c fun j => sg (a j) (A j)) (lc m y e) := by
    rw [← lcl (B := dp) fun _ _ => rfl, ← lcr fun b hb => lcl fun j hj => hO j hj b hb, ← sum_sub_distrib]
    --> ⊢ ∑ b ∈ range m, y b ^ 2 = ∑ x ∈ range m, (y x * (dp (e x)) u - y x * ∑ i ∈ range n, c i * O i x)
    exact sc fun b _ => by simp only [hy]; /-> b : ℕ;  x✝ : b < m  ⊢ ((dp (e b)) u - ∑ j ∈ range n, c j * O j b) ^ 2 = ((dp (e b)) u - ∑ j ∈ range n, c j * O j b) * (dp (e b)) u - ((dp (e b)) u - ∑ j ∈ range n, c j * O j b) * ∑ j ∈ range n, c j * O j b -/ ring
  simp only [map_sub, LinearMap.sub_apply] at h
  --> h : 2 * (… u - (ip (lc n c fun x => sg (a x) (A x))) (lc m y e)) ≤ (dp u) u - (dp (lc m y e)) u - ((dp u) (lc m y e) - (dp (lc m y e)) (lc m y e)) + …
  change _ + ∑ b ∈ range m, y b ^ 2 ≤ _
  --> ⊢ … + ∑ b ∈ range m, y b ^ 2 ≤ …
  linarith [he y, dp_comm u (lc m y e)]
theorem quad_gram (n m : ℕ) (O : ℕ → ℕ → ℝ) (c) : quad n (fun i j => ∑ b ∈ range m, O i b * O j b) c = ∑ b ∈ range m, (∑ j ∈ range n, c j * O j b) ^ 2 := by
  rw [quad_sum]; refine sc fun b _ => ?_
  rw [sq, sum_mul_sum]; exact sc fun _ _ => sc fun _ _ => by ring
theorem cou_symm (a b x y z x' y' z') : cou a b (nsq (x - x') (y - y') (z - z')) = cou b a (nsq (x' - x) (y' - y) (z' - z)) := by
  unfold cou nsq; /-> ⊢ PI * √PI / (2 * a * b * √(b + a)) * boy0 (b * a / (b + a) * ((x - x') * (x - x') + (y - y') * (y - y') + (z - z') * (z - z'))) = PI * √PI / (2 * b * a * √(a + b)) * boy0 (a * b / (a + b) * ((x' - x) * (x' - x) + (y' - y) * (y' - y) + (z' - z) * (z' - z))) -/ ring_nf
theorem quad_low (n : ℕ) (A : ℕ → ℕ → ℝ) (h : ∀ i j, A i j = A j i) (x) :
    quad n (fun i j => if i < j then 0 else (2 - kron i j) * A i j) x = quad n A x := by
  have : quad n (fun i j => if i < j then 0 else (2 - kron i j) * A i j) x + quad n (fun i j => if i < j then 0 else (2 - kron i j) * A i j) x = quad n A x + quad n A x := by
    unfold quad; nth_rw 1 [sum_comm]
    --> ⊢ ∑ y ∈ range n, ∑ x_1 ∈ range n, x x_1 * … x_1 y * x y + ∑ i ∈ range n, ∑ j ∈ range n, x i * … i j * x j = ∑ i ∈ range n, ∑ j ∈ range n, x i * A i j * x j + ∑ i ∈ range n, ∑ j ∈ range n, x i * A i j * x j
    simp only [← sum_add_distrib]
    --> ⊢ ∑ x_1 ∈ range n, ∑ x_2 ∈ range n, ((x x_2 * if x_2 < x_1 then 0 else (2 - kron x_2 x_1) * A x_2 x_1) * x x_1 + (x x_1 * if x_1 < x_2 then 0 else (2 - kron x_1 x_2) * A x_1 x_2) * x x_2) = ∑ x_1 ∈ range n, ∑ x_2 ∈ range n, (x x_1 * A x_1 x_2 * x x_2 + x x_1 * A x_1 x_2 * x x_2)
    refine sc fun i _ => sc fun j _ => ?_
    --> i : ℕ;  x✝¹ : i < n;  j : ℕ;  x✝ : j < n
    --> ⊢ (x j * if j < i then 0 else (2 - kron j i) * A j i) * x i + (x i * if i < j then 0 else (2 - kron i j) * A i j) * x j = x i * A i j * x j + x i * A i j * x j
    rw [h j i]; unfold kron; /-> ⊢ (x j * if j < i then 0 else (2 - if j = i then 1 else 0) * A i j) * x i + (x i * if i < j then 0 else (2 - if i = j then 1 else 0) * A i j) * x j = … -/ split_ifs <;> first | omega | ring
  linarith
end W
end
end

-- Module Pot
def Pot.Facts : Prop :=
  (∀ «z» : ℕ, «z» < (4 : ℕ) → ((∀ «i» : ℕ, «i» < Numerics.«MN» → ((((Numerics.«RPA» «z» («i» + (1 : ℕ))) ≤ (Numerics.«RPB» «z» («i» + (1 : ℕ)))) ∧ ((Numerics.«RPA» «z» («i» + (2 : ℕ))) ≤ ((Numerics.«RPB» «z» («i» + (1 : ℕ))) + (Numerics.«MQ» * ((Numerics.«RPB» «z» («i» + (1 … (the rest restates the numerics in Lean)
section
set_option maxHeartbeats 200000
noncomputable section
namespace W
open QM Finset Numerics

def PWop (z : ℕ) : T →ₗ[ℝ] T := mg (PWn z) (PWc z) (PWa z) (v3 (PWx z))
theorem PWM_eq (G : Gen.Facts) (H : BasB.Facts) (z) : ∀ p < Bnp, ∀ q < Bnp, PWM z p q = ip (PWop z (Bb p)) (Bb q) := by
  simp only [PWop, ← I1_pm]
  --> ⊢ ∀ p < Bnp, ∀ q < Bnp, PWM z p q = (I1 (PWn z) (PWc z) (PWa z) (v3 (PWx z))) ((pm (Bb p)) (Bb q))
  refine BHS_eq G H _ (PWH z) fun h => ?_
  --> h : ℕ  ⊢ PWH z h = (I1 (PWn z) (PWc z) (PWa z) (v3 (PWx z))) (Bh h)
  have e (c x : ℝ) : (if c = 0 then 0 else c * x) = c * x := by split_ifs with e <;> simp [e]
  rw [Bh, I1_hg _ _ _ (Bppos _), PWH, PWH1, memo]
  --> ⊢ PWH0 z h = rad (fun m => ∑ i ∈ range (PWn z), PWc z i * gof (Bpe (Bhp h)) |PWa z i| (nsq (Bpc (Bhp h) 0 - PWx z 0) (Bpc (Bhp h) 1 - PWx z 1) (Bpc (Bhp h) 2 - PWx z 2)) m) (Bht h 0) (Bht h 1) (Bht h 2) (Bpc (Bhp h) 0 - PWx z 0) (Bpc (Bhp h) 1 - PWx z 1) (Bpc (Bhp h) 2 - PWx z 2)
  simp only [PWH0, PWF, PWF1, memo, PWF0, e, rad]

def PUop (z : ℕ) : T →ₗ[ℝ] T := mg (PUn z) (PUc z) (PUa z) (v3 (PUx z))
theorem PUM_eq (G : Gen.Facts) (H : BasB.Facts) (z) : ∀ p < Bnp, ∀ q < Bnp, PUM z p q = ip (PUop z (Bb p)) (Bb q) := by
  simp only [PUop, ← I1_pm]
  --> ⊢ ∀ p < Bnp, ∀ q < Bnp, PUM z p q = (I1 (PUn z) (PUc z) (PUa z) (v3 (PUx z))) ((pm (Bb p)) (Bb q))
  refine BHS_eq G H _ (PUH z) fun h => ?_
  --> h : ℕ  ⊢ PUH z h = (I1 (PUn z) (PUc z) (PUa z) (v3 (PUx z))) (Bh h)
  have e (c x : ℝ) : (if c = 0 then 0 else c * x) = c * x := by split_ifs with e <;> simp [e]
  rw [Bh, I1_hg _ _ _ (Bppos _), PUH, PUH1, memo]
  --> ⊢ PUH0 z h = rad (fun m => ∑ i ∈ range (PUn z), PUc z i * gof (Bpe (Bhp h)) |PUa z i| (nsq (Bpc (Bhp h) 0 - PUx z 0) (Bpc (Bhp h) 1 - PUx z 1) (Bpc (Bhp h) 2 - PUx z 2)) m) (Bht h 0) (Bht h 1) (Bht h 2) (Bpc (Bhp h) 0 - PUx z 0) (Bpc (Bhp h) 1 - PUx z 1) (Bpc (Bhp h) 2 - PUx z 2)
  simp only [PUH0, PUF, PUF1, memo, PUF0, e, rad]

def PVop (z : ℕ) : T →ₗ[ℝ] T := mg (PVn z) (PVc z) (PVa z) (v3 (PVx z))
theorem PVM_eq (G : Gen.Facts) (H : BasB.Facts) (z) : ∀ p < Bnp, ∀ q < Bnp, PVM z p q = ip (PVop z (Bb p)) (Bb q) := by
  simp only [PVop, ← I1_pm]
  --> ⊢ ∀ p < Bnp, ∀ q < Bnp, PVM z p q = (I1 (PVn z) (PVc z) (PVa z) (v3 (PVx z))) ((pm (Bb p)) (Bb q))
  refine BHS_eq G H _ (PVH z) fun h => ?_
  --> h : ℕ  ⊢ PVH z h = (I1 (PVn z) (PVc z) (PVa z) (v3 (PVx z))) (Bh h)
  have e (c x : ℝ) : (if c = 0 then 0 else c * x) = c * x := by split_ifs with e <;> simp [e]
  rw [Bh, I1_hg _ _ _ (Bppos _), PVH, PVH1, memo]
  --> ⊢ PVH0 z h = rad (fun m => ∑ i ∈ range (PVn z), PVc z i * gof (Bpe (Bhp h)) |PVa z i| (nsq (Bpc (Bhp h) 0 - PVx z 0) (Bpc (Bhp h) 1 - PVx z 1) (Bpc (Bhp h) 2 - PVx z 2)) m) (Bht h 0) (Bht h 1) (Bht h 2) (Bpc (Bhp h) 0 - PVx z 0) (Bpc (Bhp h) 1 - PVx z 1) (Bpc (Bhp h) 2 - PVx z 2)
  simp only [PVH0, PVF, PVF1, memo, PVF0, e, rad]

theorem PZF0_eq (z m n) : PZF0 z m n = PZF00 z m n := by
  have k (t) : (-2 * Bpe m) ^ n * (PZc z t * gpre (Bpe m) (PZa z t) (PZd z m) * (PZa z t / (Bpe m + PZa z t)) ^ n) = PZc z t * gof (Bpe m) |PZa z t| (PZd z m) n := by
    have a : 0 ≤ PZa z t := by unfold PZa; /-> ⊢ 0 ≤ |PWa z (t / PSn z)| + |PSa z (t % PSn z)| -/ positivity
    have p := Bppos m
    --> p : 0 < Bpe m
    rw [abs_of_nonneg a]; simp only [gof, gpre]
    --> ⊢ (-2 * Bpe m) ^ n * (PZc z t * (PI / (Bpe m + PZa z t) * √(PI / (Bpe m + PZa z t)) * Real.exp (-(Bpe m * PZa z t / (Bpe m + PZa z t)) * PZd z m)) * (PZa z t / (Bpe m + PZa z t)) ^ n) = PZc z t * (√(PI / (Bpe m + PZa z t)) ^ 3 * ((2 * -(Bpe m * PZa z t / (Bpe m + PZa z t))) ^ n * Real.exp (-(Bpe m * PZa z t / (Bpe m + PZa z t)) * PZd z m)))
    rw [pow_succ _ 2, Real.sq_sqrt (by unfold PI; positivity), show 2 * -(Bpe m * PZa z t / (Bpe m + PZa z t)) = (-2 * Bpe m) * (PZa z t / (Bpe m + PZa z t)) by ring, mul_pow (-2 * Bpe m)]
    --> ⊢ … = PZc z t * (PI / (Bpe m + PZa z t) * √(PI / (Bpe m + PZa z t)) * ((-2 * Bpe m) ^ n * (PZa z t / (Bpe m + PZa z t)) ^ n * …))
    ac_rfl
  rw [PZF0, mul_sum]; refine sc fun t _ => ?_
  --> t : ℕ;  x✝ : t < PZn z
  --> ⊢ ((-2 * Bpe m) ^ n * if PZde (PZen t) = t then if n = 0 then PZG z m (PZen t) else PZG z m (PZen t) * (PZa z t / (Bpe m + PZa z t)) ^ n else if PZc z t = 0 then 0 else PZc z t * gpre (Bpe m) (PZa z t) (PZd z m) * (PZa z t / (Bpe m + PZa z t)) ^ n) = if PZc z t = 0 then 0 else PZc z t * gof (Bpe m) |PZa z t| (nsq (Bpc m 0 - PZx z 0) (Bpc m 1 - PZx z 1) (Bpc m 2 - PZx z 2)) n
  change _ = if PZc z t = 0 then 0 else PZc z t * gof (Bpe m) |PZa z t| (PZd z m) n
  --> ⊢ … = if PZc z t = 0 then 0 else PZc z t * gof (Bpe m) |PZa z t| (PZd z m) n
  rw [← k]
  --> ⊢ … = if PZc z t = 0 then 0 else (-2 * Bpe m) ^ n * (PZc z t * gpre (Bpe m) (PZa z t) (PZd z m) * (PZa z t / (Bpe m + PZa z t)) ^ n)
  by_cases e : PZde (PZen t) = t <;> by_cases c : PZc z t = 0 <;> by_cases h : n = 0 <;> simp [PZG, e, c, h]

def PZop (z : ℕ) : T →ₗ[ℝ] T := mg (PZn z) (PZc z) (PZa z) (v3 (PZx z))
theorem PZM_eq (G : Gen.Facts) (H : BasB.Facts) (z) : ∀ p < Bnp, ∀ q < Bnp, PZM z p q = ip (PZop z (Bb p)) (Bb q) := by
  simp only [PZop, ← I1_pm]
  --> ⊢ ∀ p < Bnp, ∀ q < Bnp, PZM z p q = (I1 (PZn z) (PZc z) (PZa z) (v3 (PZx z))) ((pm (Bb p)) (Bb q))
  refine BHS_eq G H _ (PZH z) fun h => ?_
  --> h : ℕ  ⊢ PZH z h = (I1 (PZn z) (PZc z) (PZa z) (v3 (PZx z))) (Bh h)
  have e (c x : ℝ) : (if c = 0 then 0 else c * x) = c * x := by split_ifs with e <;> simp [e]
  rw [Bh, I1_hg _ _ _ (Bppos _), PZH, PZH1, memo]
  --> ⊢ PZH0 z h = rad (fun m => ∑ i ∈ range (PZn z), PZc z i * gof (Bpe (Bhp h)) |PZa z i| (nsq (Bpc (Bhp h) 0 - PZx z 0) (Bpc (Bhp h) 1 - PZx z 1) (Bpc (Bhp h) 2 - PZx z 2)) m) (Bht h 0) (Bht h 1) (Bht h 2) (Bpc (Bhp h) 0 - PZx z 0) (Bpc (Bhp h) 1 - PZx z 1) (Bpc (Bhp h) 2 - PZx z 2)
  simp only [PZH0, PZF, PZF1, memo, PZF0_eq, PZF00, e, rad]

def POop (z : ℕ) : T →ₗ[ℝ] T := mg (POn z) (POc z) (POa z) (v3 (POx z))
theorem POM_eq (G : Gen.Facts) (H : BasB.Facts) (z) : ∀ p < Bnp, ∀ q < Bnp, POM z p q = ip (POop z (Bb p)) (Bb q) := by
  simp only [POop, ← I1_pm]
  --> ⊢ ∀ p < Bnp, ∀ q < Bnp, POM z p q = (I1 (POn z) (POc z) (POa z) (v3 (POx z))) ((pm (Bb p)) (Bb q))
  refine BHS_eq G H _ (POH z) fun h => ?_
  --> h : ℕ  ⊢ POH z h = (I1 (POn z) (POc z) (POa z) (v3 (POx z))) (Bh h)
  have e (c x : ℝ) : (if c = 0 then 0 else c * x) = c * x := by split_ifs with e <;> simp [e]
  rw [Bh, I1_hg _ _ _ (Bppos _), POH, POH1, memo]
  --> ⊢ POH0 z h = rad (fun m => ∑ i ∈ range (POn z), POc z i * gof (Bpe (Bhp h)) |POa z i| (nsq (Bpc (Bhp h) 0 - POx z 0) (Bpc (Bhp h) 1 - POx z 1) (Bpc (Bhp h) 2 - POx z 2)) m) (Bht h 0) (Bht h 1) (Bht h 2) (Bpc (Bhp h) 0 - POx z 0) (Bpc (Bhp h) 1 - POx z 1) (Bpc (Bhp h) 2 - POx z 2)
  simp only [POH0, POF, POF1, memo, POF0, e, rad]

theorem pot_rad (H : Pot.Facts) (z) (hz : z < 4) {r : ℝ} (hr : 0 < r) : 0 < GS (PWn z) (PWc z) (PWa z) (r ^ 2) ∧
    1 / GS (PWn z) (PWc z) (PWa z) (r ^ 2) ≤ GS (PCn z) (PCc z) (PCa z) (r ^ 2) + GS (PUn z) (PUc z) (PUa z) (r ^ 2) + 0 * yuk r + par (4 + z) / r ^ 2 :=
  radial (PWn z) (PWc z) (PWa z) (PCn z) (PCc z) (PCa z) (PUn z) (PUc z) (PUa z) (RPy z) (RPe z) (RPP z) (RPM z) (RPQ z) (RPN z) (RPA z) (RPB z) (fun _ => rfl) (fun _ => rfl) (fun _ => rfl) (fun _ => rfl) (fun _ => rfl) (fun _ => rfl) (H.1 z hz) hr

theorem GS_mul (n m : ℕ) (c a d b : ℕ → ℝ) (s) : GS (n * m) (fun t => c (t / m) * d (t % m)) (fun t => |a (t / m)| + |b (t % m)|) s = GS n c a s * GS m d b s := by
  unfold GS
  --> ⊢ ∑ t ∈ range (n * m), (fun t => c (t / m) * d (t % m)) t * Real.exp (-|… t| * s) = (∑ t ∈ range n, c t * Real.exp (-|a t| * s)) * ∑ t ∈ range m, d t * Real.exp (-|b t| * s)
  rw [sum_mul_sum, ← sum_range_div_mod]; refine sc fun t _ => ?_
  --> t : ℕ;  x✝ : t < n * m
  --> ⊢ … = c (t / m) * Real.exp (-|a (t / m)| * s) * (d (t % m) * Real.exp (-|b (t % m)| * s))
  rw [abs_of_nonneg (by positivity), neg_add, add_mul, Real.exp_add]; /-> ⊢ (fun t => c (t / m) * d (t % m)) t * (Real.exp (-|a (t / m)| * s) * Real.exp (-|b (t % m)| * s)) = … -/ ring
theorem GS_sq (z s) : GS (PSn z) (PSc z) (PSa z) s = GS (PUn z) (PUc z) (PUa z) s ^ 2 := by
  have := quad_low (PUn z) (fun _ _ => 1) (fun _ _ => rfl) fun t => PUc z t * Real.exp (-|PUa z t| * s)
  --> this : (quad (PUn z) (fun i j => if i < j then 0 else (2 - kron i j) * 1) fun t => PUc z t * Real.exp (-|PUa z t| * s)) = quad (PUn z) (fun x x_1 => 1) fun t => PUc z t * Real.exp (-|PUa z t| * s)
  simp only [quad, mul_one] at this
  --> this : ∑ x ∈ range (PUn z), ∑ x_1 ∈ range (PUn z), (PUc z x * Real.exp (-|PUa z x| * s) * if x < x_1 then 0 else 2 - kron x x_1) * (PUc z x_1 * Real.exp (-|PUa z x_1| * s)) = ∑ x ∈ range (PUn z), ∑ x_1 ∈ range (PUn z), PUc z x * Real.exp (-|PUa z x| * s) * (PUc z x_1 * Real.exp (-|PUa z x_1| * s))
  unfold GS
  --> ⊢ ∑ t ∈ range (PSn z), PSc z t * Real.exp (-|PSa z t| * s) = (∑ t ∈ range (PUn z), PUc z t * Real.exp (-|PUa z t| * s)) ^ 2
  rw [sq, sum_mul_sum, ← this, ← sum_range_div_mod]; refine sc fun t _ => ?_
  --> t : ℕ;  x✝ : t < PSn z
  --> ⊢ PSc z t * Real.exp (-|PSa z t| * s) = (PUc z (t / PUn z) * Real.exp (-|PUa z (t / PUn z)| * s) * if t / PUn z < t % PUn z then 0 else 2 - kron (t / PUn z) (t % PUn z)) * (PUc z (t % PUn z) * Real.exp (-|PUa z (t % PUn z)| * s))
  rw [PSc, PSa, abs_of_nonneg (by positivity), neg_add, add_mul, Real.exp_add]; /-> ⊢ (PUc z (t / PUn z) * …) * PUc z (t % PUn z) * (Real.exp (-|PUa z (t / PUn z)| * s) * Real.exp (-|PUa z (t % PUn z)| * s)) = (PUc z (t / PUn z) * Real.exp (-|PUa z (t / PUn z)| * s) * if t / PUn z < t % PUn z then 0 else 2 - kron (t / PUn z) (t % PUn z)) * … -/ ring
def wp (z : ℕ) : T →ₗ[ℝ] T →ₗ[ℝ] ℝ := ip.comp (PWop z)
theorem wp_comm (z u v) : wp z u v = wp z v u := mg_symm _ _ _ _ _ _
theorem wp_eq (z u v) : wp z u v = ∫ x, GS (PWn z) (PWc z) (PWa z) (‖x - v3 (NX z)‖ ^ 2) * u.f x * v.f x := rfl
theorem PU_f (z u) : (PUop z u).f = fun x => GS (PUn z) (PUc z) (PUa z) (‖x - v3 (NX z)‖ ^ 2) * u.f x := rfl
theorem PV_eq (z u v) : ip (PVop z u) v = wp z (PUop z u) v := by
  rw [wp_eq, ip_eq, PU_f]; congr 1; ext x; simp only
  --> x : Space
  --> ⊢ ((PVop z) u).f x * v.f x = GS (PWn z) (PWc z) (PWa z) (‖x - v3 (NX z)‖ ^ 2) * (GS (PUn z) (PUc z) (PUa z) (‖x - v3 (NX z)‖ ^ 2) * u.f x) * v.f x
  rw [← mul_assoc, ← GS_mul]; /-> ⊢ ((PVop z) u).f x * v.f x = GS (PWn z * PUn z) (fun t => PWc z (t / PUn z) * PUc z (t % PUn z)) (fun t => |PWa z (t / PUn z)| + |PUa z (t % PUn z)|) (‖x - v3 (NX z)‖ ^ 2) * u.f x * v.f x -/ rfl
theorem PZ_eq (z u v) : ip (PZop z u) v = wp z (PUop z u) (PUop z v) := by
  rw [wp_eq, ip_eq, PU_f, PU_f]; congr 1; ext x
  --> x : Space
  --> ⊢ ((PZop z) u).f x * v.f x = GS (PWn z) (PWc z) (PWa z) (‖x - v3 (NX z)‖ ^ 2) * (fun x => GS (PUn z) (PUc z) (PUa z) (‖x - v3 (NX z)‖ ^ 2) * u.f x) x * (fun x => GS (PUn z) (PUc z) (PUa z) (‖x - v3 (NX z)‖ ^ 2) * v.f x) x
  have : (PZop z u).f x = GS (PWn z) (PWc z) (PWa z) (‖x - v3 (NX z)‖ ^ 2) * GS (PSn z) (PSc z) (PSa z) (‖x - v3 (NX z)‖ ^ 2) * u.f x := by rw [← GS_mul]; /-> ⊢ ((PZop z) u).f x = GS (PWn z * PSn z) (fun t => PWc z (t / PSn z) * PSc z (t % PSn z)) (fun t => |PWa z (t / PSn z)| + |PSa z (t % PSn z)|) (‖x - v3 (NX z)‖ ^ 2) * u.f x -/ rfl
  rw [this, GS_sq]; /-> ⊢ … * … ^ 2 * u.f x * v.f x = GS (PWn z) (PWc z) (PWa z) (‖x - v3 (NX z)‖ ^ 2) * (fun x => … * u.f x) x * (fun x => GS (PUn z) (PUc z) (PUa z) (‖x - v3 (NX z)‖ ^ 2) * v.f x) x -/ ring
theorem PO_eq (z u) : POop z u = u := by ext x; /-> x : Space  ⊢ ((POop z) u).f x = u.f x -/ simp [POop, GS, POn, POc, POa]
def Lb (p : ℕ) : T := lc 9 (BLc p) fun y => Bb (BLi p y)
theorem Lb_eq (H : Pot.Facts) {p} (hp : p < Bn) (u : T) : ip (Lb p) u = -dp (Bb p) u := by
  have e : (Lb p).f = lap (Bb p).f := by
    have k (y) (hy : y < 9) : (Bb (BLi p y)).f = gto (Bex (Bsh p)) (v3 (Bce (Bsh p))) fun k => if k.val = y / 3 then Bpw p k + 2 * (y % 3) - 2 else Bpw p k := by
      obtain ⟨_, a, b⟩ := H.2.1 p hp y hy
      --> left✝ : BLi p y < Bnp;  a : Bsh (BLi p y) = Bsh p
      --> b : ∀ k < 3, Bpw (BLi p y) k = if k = y / 3 then Bpw p k + 2 * (y % 3) - 2 else Bpw p k
      rw [Bb, gt_f (Bpos _), a]; congr 1; ext k; /-> k : Fin 3  ⊢ l3 (Bpw (BLi p y)) k = if ↑k = y / 3 then Bpw p ↑k + 2 * (y % 3) - 2 else Bpw p ↑k -/ exact b k k.2
    ext x
    --> x : Space  ⊢ (Lb p).f x = lap (Bb p).f x
    simp only [Lb, lc, T.sum, T.smul]
    --> ⊢ ∑ i ∈ range 9, BLc p i * (Bb (BLi p i)).f x = lap (Bb p).f x
    rw [sc fun y hy => by rw [k y hy], Bb, gt_f (Bpos _), lap_gto]
    simp [sum_range_succ, Fin.sum_univ_three, BLc, gto, Fin.prod_univ_three, l3]; ring
  have t (k) : Trial (pd (unit k) (Bb p).f) := by rw [Bb, gt_f (Bpos _)]; /-> ⊢ Trial (pd (unit k) (gto (Bex (Bsh p)) (v3 (Bce (Bsh p))) (l3 (Bpw p)))) -/ exact trial_pd_gto (Bpos _) k
  simp only [ip_eq, dp_eq, e, by_parts (t _).tempered u.trial, sum_neg_distrib, neg_neg, lap, sum_mul]
  --> ⊢ ∫ (x : Space), ∑ i, pd (unit i) (pd (unit i) (Bb p).f) x * u.f x = ∑ x, ∫ (x_1 : Space), pd (unit x) (pd (unit x) (Bb p).f) x_1 * u.f x_1
  exact integral_finsetSum _ fun k _ => (u.rapid.slow_mul (Slow.pd (t k).tempered _)).integrable
theorem Bb_eq (H : Pot.Facts) {p} (hp : p < Anp) : Bb p = Ab p := by
  obtain ⟨a, b⟩ := H.2.2.1.2.2 p hp
  --> a : Ble (Bsh p) = Ale (Ash p);  b : ∀ k < 3, Bce (Bsh p) k = Ace (Ash p) k ∧ Bpw p k = Apw p k
  unfold Bb Ab gt Bex Aex; rw [a]; congr 2
  --> ⊢ v3 (Bce (Bsh p)) = v3 (Ace (Ash p))
  · ext k; simp only [v3_app]; /-> k : Fin 3  ⊢ Bce (Bsh p) ↑k = Ace (Ash p) ↑k -/ exact (b k k.2).1
  --> ⊢ l3 (Bpw p) = l3 (Apw p)
  · ext k; /-> k : Fin 3  ⊢ l3 (Bpw p) k = l3 (Apw p) k -/ exact (b k k.2).2
def BΨ (z i : ℕ) : T := if i < Bn then Lb i else if i < Bn + Bn then PUop z (Bb (i - Bn)) else Bb (i - (Bn + Bn))
variable (G : Gen.Facts) (B : BasB.Facts) (H : Pot.Facts)
include G B H
theorem BS_eq {p q} (hp : p < Bn) (hq : q < Bnp) : BS p q = ip (Bb p) (Bb q) := by
  rw [BS, POM_eq G B 0 p (hp.trans_le H.2.2.1.2.1) q hq, PO_eq]
theorem BT_eq {p q} (hp : p < Bn) (hq : q < Bn) : BT p q = dp (Bb p) (Bb q) := by
  rw [BT, lcr fun y hy => BS_eq G B H hp (H.2.1 q hq y hy).1, ← Lb, ip_comm, Lb_eq H hq, neg_neg, dp_comm]
theorem BG0_eq (z) {i j} (hi : i < BN) (l : j ≤ i) : BG0 z i j = wp z (BΨ z i) (BΨ z j) := by
  obtain ⟨n1, n2, -⟩ := H.2.2.1
  --> n1 : An2 ≤ Bn;  n2 : Bn ≤ Bnp
  have li {p} (hp : p < Bn) {y} (hy : y < 9) := (H.2.1 p hp y hy).1
  --> li : ∀ {p : ℕ}, p < Bn → ∀ {y : ℕ}, y < 9 → BLi p y < Bnp
  have w {p q} (hp : p < Bnp) (hq : q < Bnp) : BW z p q = wp z (Bb p) (Bb q) := by
    rw [BW, BWt, if_pos min_le_max, PWM_eq G B z _ (by omega) _ (by omega)]
    --> ⊢ (ip ((PWop z) (Bb (max p q)))) (Bb (min p q)) = ((wp z) (Bb p)) (Bb q)
    rcases le_total p q with l | l
    --> l : p ≤ q
    · rw [max_eq_right l, min_eq_left l, wp_comm]; /-> ⊢ (ip ((PWop z) (Bb q))) (Bb p) = ((wp z) (Bb q)) (Bb p) -/ rfl
    --> l : q ≤ p
    · rw [max_eq_left l, min_eq_right l]; /-> ⊢ (ip ((PWop z) (Bb p))) (Bb q) = ((wp z) (Bb p)) (Bb q) -/ rfl
  have lw {p q} (hp : p < Bn) (hq : q < Bnp) : BLW z p q = wp z (Lb p) (Bb q) := lcl fun y hy => w (li hp hy) hq
  have v {p q} (hp : p < Bnp) (hq : q < Bnp) : BV z p q = wp z (PUop z (Bb p)) (Bb q) := by rw [BV, PVM_eq G B z p hp q hq, PV_eq]
  unfold BN at hi
  --> hi : i < Bn + Bn + An2
  unfold BG0 BΨ
  by_cases a : i < Bn
  --> a : i < Bn  ⊢ (long)
  · have b : j < Bn := by omega
    simp only [a, b, if_true]; /-> ⊢ ∑ y ∈ range 9, BLc j y * BLW z i (BLi j y) = ((wp z) (Lb i)) (Lb j) -/ exact lcr fun y hy => lw a (li b hy)
  --> a : ¬i < Bn  ⊢ (long)
  by_cases b : i < Bn + Bn <;> by_cases c : j < Bn <;> simp only [a, b, c, if_true, if_false]
  --> b : i < Bn + Bn;  c : j < Bn
  --> ⊢ ∑ y ∈ range 9, BLc j y * BV z (i - Bn) (BLi j y) = ((wp z) ((PUop z) (Bb (i - Bn)))) (Lb j)
  · exact lcr fun y hy => v (by omega) (li c hy)
  --> b : i < Bn + Bn;  c : ¬j < Bn
  --> ⊢ PZM z (i - Bn) (j - Bn) = ((wp z) ((PUop z) (Bb (i - Bn)))) (if j < Bn + Bn then (PUop z) (Bb (j - Bn)) else Bb (j - (Bn + Bn)))
  · rw [if_pos (by omega), PZM_eq G B z _ (by omega) _ (by omega), PZ_eq]
  --> b : ¬i < Bn + Bn;  c : j < Bn  ⊢ BLW z j (i - (Bn + Bn)) = ((wp z) (Bb (i - (Bn + Bn)))) (Lb j)
  · rw [lw c (by omega), wp_comm]
  --> b : ¬i < Bn + Bn;  c : ¬j < Bn
  --> ⊢ (if j < Bn + Bn then BV z (j - Bn) (i - (Bn + Bn)) else BW z (i - (Bn + Bn)) (j - (Bn + Bn))) = ((wp z) (Bb (i - (Bn + Bn)))) (if j < Bn + Bn then (PUop z) (Bb (j - Bn)) else Bb (j - (Bn + Bn)))
  · split_ifs
    --> h✝ : j < Bn + Bn
    --> ⊢ BV z (j - Bn) (i - (Bn + Bn)) = ((wp z) (Bb (i - (Bn + Bn)))) ((PUop z) (Bb (j - Bn)))
    · rw [v (by omega) (by omega), wp_comm]
    --> h✝ : ¬j < Bn + Bn
    --> ⊢ BW z (i - (Bn + Bn)) (j - (Bn + Bn)) = ((wp z) (Bb (i - (Bn + Bn)))) (Bb (j - (Bn + Bn)))
    · exact w (by omega) (by omega)
end W
end
end

-- Module Ob
def Ob.Facts : Prop :=
  (((96 : ℕ) ≤ Numerics.«Pn») ∧ (((0 : ℝ) < (Numerics.«par» (8 : ℕ))) ∧ (((0 : ℝ) < (Numerics.«par» (9 : ℕ))) ∧ ((∀ «z» : ℕ, «z» < (4 : ℕ) → ((0 : ℝ) ≤ (Numerics.«par» ((4 : ℕ) + «z»)))) ∧ ((((Numerics.«Pk0» (0 : ℕ)) + (Numerics.«par» (8 : ℕ))) + ((∑ «z» ∈ Finset.range (4 : ℕ), (Numerics.«par» ((4 : ℕ) + «z»))) * (4 : ℝ))) ≤ Numerics.«Ot»))))) ∧
  (Numerics.psd (Numerics.«Onb») fun «a» «b» : ℕ => ((Numerics.«kron» «a» «b») - (∑ «q» ∈ Finset.range (Numerics.«Bn»), ((Numerics.«Oe» «b» «q») * (Numerics.«OTe» «a» «q»))))) ∧
  (Numerics.psd Numerics.«Pn» fun «i» «j» : ℕ => (if («i» < «j») then (0 : ℝ) else (((2 : ℝ) - (Numerics.«kron» «i» «j»)) * (Numerics.«OPD» «i» «j»)))) ∧
  True
section
set_option maxHeartbeats 200000
noncomputable section
namespace W
open QM Finset Numerics
structure F1 : Prop where
  G : Gen.Facts
  A : BasA.Facts
  B : BasB.Facts
  K : AOK
  Y : Yuk.Facts
  Q : Poi.Facts
  P : Pot.Facts
  O : Ob.Facts
def ee (a : ℕ) : T := lc Bn (Oe a) Bb
def ll (a : ℕ) : T := if a < Onb then -lc Bn (Oe a) Lb else lc An2 (Od (a - Onb)) Bb
def Uop : T →ₗ[ℝ] T := ∑ z ∈ range 4, PUop z
def hq : T →ₗ[ℝ] T →ₗ[ℝ] ℝ := Ot • dp + ip.comp Uop
theorem hq_eq (u v) : hq u v = Ot * dp u v + ∑ z ∈ range 4, ip (PUop z u) v := by simp [hq, Uop]
theorem hq_comm (u v) : hq u v = hq v u := by
  rw [hq_eq, hq_eq, dp_comm]; congr 1; /-> ⊢ ∑ z ∈ range 4, (ip ((PUop z) u)) v = ∑ z ∈ range 4, (ip ((PUop z) v)) u -/ exact sc fun z _ => mg_symm _ _ _ _ _ _
theorem Lb_lc (H : F1) (c u) : ip (lc Bn c Lb) u = -dp (lc Bn c Bb) u := by
  rw [← lcl fun p hp => (Lb_eq H.P hp u).symm, ← lcl (B := dp) fun _ _ => rfl]; /-> ⊢ ∑ i ∈ range Bn, c i * -(dp (Bb i)) u = -∑ i ∈ range Bn, c i * (dp (Bb i)) u -/ simp
theorem ll_ee (H : F1) {a} (h : a < Onb) (u) : ip (ll a) u = dp (ee a) u := by
  simp [ll, h, Lb_lc H, ee]
theorem ee_le (H : F1) (y) : dp (lc Onb y ee) (lc Onb y ee) ≤ ∑ b ∈ range Onb, y b ^ 2 := by
  have := quad_le H.O.2.1 y
  --> this : quad Onb (fun i j => ∑ q ∈ range Bn, Oe j q * OTe i q) y ≤ quad Onb kron y
  rwa [quad_lc (B := dp) (f := ee) (g := ee) (A := fun i j => ∑ q ∈ range Bn, Oe j q * OTe i q) fun a _ b _ => lcr fun q hq => lcl fun p hp => BT_eq H.G H.B H.P hp hq, quad_kron] at this
theorem hardyT (u : T) (R : Space) : ∫ x, 1 / ‖x - R‖ ^ 2 * u.f x ^ 2 ≤ 4 * dp u u := by
  obtain ⟨F, h⟩ := u.trial.exists_approximates
  --> F : ℕ → Space → ℝ;  h : Approximates F u.f
  rw [dp_self]
  --> ⊢ ∫ (x : Space), 1 / ‖x - R‖ ^ 2 * u.f x ^ 2 ≤ 4 * ∫ (x : Space), gradSq u.f x
  exact le_of_tendsto_of_tendsto' (h.value.sq.integral_mul (by fun_prop)) (h.gradSq.integral.const_mul 4) fun n => hardy (h.test n) R
theorem lam_le (H : F1) (u : T) : ∑ j ∈ range Pn, Plam j * ip (sg (Pa j) (Px j)) u ^ 2 ≤ par 8 * dp u u + par 9 * ∑ b ∈ range Onb, dp (ee b) u ^ 2 := by
  obtain ⟨-, p8, p9, -⟩ := H.O.1
  --> p8 : 0 < par 8;  p9 : 0 < par 9
  obtain ⟨c, hc⟩ : ∃ c : ℕ → ℝ, ∀ j, c j = Plam j * ip (sg (Pa j) (Px j)) u := ⟨_, fun _ => rfl⟩
  have d := dualp Pn Pa Px Pa_pos Onb ee (ee_le H) OPe (fun j _ b _ => lcr fun p _ => (ip_gt (Pa_pos j) (Bpos _) (Px j) _ (fun _ => 0) _).symm) c (par 8 • u)
  --> d : 2 * ∑ j ∈ range Pn, c j * (ip (sg (Pa j) (Px j))) (par 8 • u) + ∑ b ∈ range Onb, ((dp (ee b)) (par 8 • u) - ∑ j ∈ range Pn, c j * OPe j b) ^ 2 ≤ (dp (par 8 • u)) (par 8 • u) + quad Pn (fun i j => cou (Pa i) (Pa j) (nsq (Px j 0 - Px i 0) (Px j 1 - Px i 1) (Px j 2 - Px i 2))) c
  have k : 0 ≤ quad Pn _ c := H.O.2.2.1 c
  --> k : 0 ≤ quad Pn (fun i j => if i < j then 0 else (2 - kron i j) * OPD i j) c
  rw [quad_low Pn OPD fun i j => by
    --> i j : ℕ  ⊢ OPD i j = OPD j i
    unfold OPD; rw [cou_symm]; simp only [mul_comm (OPe i _)]; by_cases e : i = j <;> simp [e, eq_comm]] at k
  --> k : 0 ≤ quad Pn OPD c
  unfold OPD at k
  --> k : 0 ≤ quad Pn (fun i j => (if i = j then 1 / Plam i else 0) - 1 / par 8 * cou (Pa i) (Pa j) (nsq (Px j 0 - Px i 0) (Px j 1 - Px i 1) (Px j 2 - Px i 2)) + Opk * ∑ b ∈ range Onb, OPe i b * OPe j b) c
  rw [quad_add, quad_sub, quad_mul, quad_mul, quad_gram, quad_diagonal] at k
  --> k : 0 ≤ ∑ i ∈ range Pn, 1 / Plam i * c i ^ 2 - 1 / par 8 * quad Pn (fun i j => …) c + Opk * ∑ b ∈ range Onb, (∑ j ∈ range Pn, c j * OPe j b) ^ 2
  have e1 : ∑ i ∈ range Pn, 1 / Plam i * c i ^ 2 = ∑ j ∈ range Pn, Plam j * ip (sg (Pa j) (Px j)) u ^ 2 := sc fun j _ => by
    --> j : ℕ;  x✝ : j < Pn  ⊢ 1 / Plam j * c j ^ 2 = Plam j * (ip (sg (Pa j) (Px j))) u ^ 2
    rw [hc]; by_cases e : Plam j = 0
    --> e : Plam j = 0
    --> ⊢ 1 / Plam j * (Plam j * (ip (sg (Pa j) (Px j))) u) ^ 2 = Plam j * (ip (sg (Pa j) (Px j))) u ^ 2
    · simp [e]
    --> e : ¬Plam j = 0
    --> ⊢ 1 / Plam j * (Plam j * (ip (sg (Pa j) (Px j))) u) ^ 2 = Plam j * (ip (sg (Pa j) (Px j))) u ^ 2
    · field_simp
  have e2 : ∑ j ∈ range Pn, c j * ip (sg (Pa j) (Px j)) (par 8 • u) = par 8 * ∑ j ∈ range Pn, Plam j * ip (sg (Pa j) (Px j)) u ^ 2 := by
    rw [mul_sum]; /-> ⊢ … = ∑ i ∈ range Pn, par 8 * (Plam i * (ip (sg (Pa i) (Px i))) u ^ 2) -/ exact sc fun j _ => by rw [hc, map_smul, smul_eq_mul]; /-> j : ℕ;  x✝ : j < Pn  ⊢ Plam j * (ip (sg (Pa j) (Px j))) u * (par 8 * (ip (sg (Pa j) (Px j))) u) = par 8 * (Plam j * (ip (sg (Pa j) (Px j))) u ^ 2) -/ ring
  have e3 : par 8 * Opk * ∑ b ∈ range Onb, (∑ j ∈ range Pn, c j * OPe j b) ^ 2 ≤
      ∑ b ∈ range Onb, (par 8 * dp (ee b) u - ∑ j ∈ range Pn, c j * OPe j b) ^ 2 + par 8 * par 9 * ∑ b ∈ range Onb, dp (ee b) u ^ 2 := by
    rw [mul_sum, mul_sum, ← sum_add_distrib]; refine sum_le_sum fun b _ => ?_
    --> b : ℕ;  x✝ : b ∈ range Onb
    --> ⊢ par 8 * Opk * (∑ j ∈ range Pn, c j * OPe j b) ^ 2 ≤ … + par 8 * par 9 * (dp (ee b)) u ^ 2
    generalize ∑ j ∈ range Pn, c j * OPe j b = y; generalize dp (ee b) u = x
    --> y x : ℝ  ⊢ par 8 * Opk * y ^ 2 ≤ (par 8 * x - y) ^ 2 + par 8 * par 9 * x ^ 2
    refine sub_nonneg.1 (le_of_le_of_eq (show 0 ≤ (par 8 * x) ^ 2 + par 8 / par 9 * (par 9 * x - y) ^ 2 by positivity) ?_)
    --> ⊢ (par 8 * x) ^ 2 + par 8 / par 9 * (par 9 * x - y) ^ 2 = … - par 8 * Opk * y ^ 2
    rw [Opk]; field_simp; /-> ⊢ par 8 * (par 8 * x ^ 2 * par 9 + (x * par 9 - y) ^ 2) = par 9 * ((par 8 * x - y) ^ 2 + par 8 * x ^ 2 * par 9) - y ^ 2 * (par 9 - par 8) -/ ring
  rw [e1] at k; rw [e2] at d
  --> d : 2 * (par 8 * ∑ j ∈ range Pn, Plam j * (ip (sg (Pa j) (Px j))) u ^ 2) + … ≤ …
  --> k : 0 ≤ ∑ j ∈ range Pn, Plam j * (ip (sg (Pa j) (Px j))) u ^ 2 - … + …
  simp only [map_smul, LinearMap.smul_apply, smul_eq_mul] at d
  --> d : … + ∑ x ∈ range Onb, (par 8 * (dp (ee x)) u - ∑ j ∈ range Pn, c j * OPe j x) ^ 2 ≤ par 8 * (par 8 * (dp u) u) + …
  have k := mul_nonneg p8.le k
  --> k : 0 ≤ par 8 * (… + …)
  rw [mul_add, mul_sub, ← mul_assoc _ (1 / _), mul_one_div_cancel p8.ne'] at k
  --> k : 0 ≤ par 8 * … - 1 * … + par 8 * (Opk * …)
  refine le_of_mul_le_mul_left ?_ p8
  --> ⊢ par 8 * … ≤ par 8 * (par 8 * (dp u) u + …)
  linarith only [k, d, e3]
theorem crude (H : F1) (r : T) (f : ℕ → T) :
    0 ≤ hq r r + par 9 * ∑ b ∈ range Onb, dp (ee b) r ^ 2 + ∑ z ∈ range 4, (2 * ip (f z) r + wp z (f z) (f z)) := by
  have hr := r.trial
  --> hr : Trial r.f
  have a (z) (hz : z ∈ range 4) : 0 ≤ (∑ t ∈ range 24, Pcc (z * 24 + t) * (∫ x, Real.exp (-Pa (z * 24 + t) * ‖x - v3 (NX z)‖ ^ 2) * r.f x ^ 2)) + -Pk0 1 / 4 * ip r r +
      ip (PUop z r) r + par (4 + z) * (4 * dp r r) + (2 * ip (f z) r + wp z (f z) (f z)) := by
    rw [mem_range] at hz
    --> hz : z < 4
    have p := H.O.1.2.2.2.1 z hz
    --> p : 0 ≤ par (4 + z)
    grw [← hardyT r (v3 (NX z))]
    --> ⊢ 0 ≤ (… + par (4 + z) * ∫ (x : Space), 1 / ‖x - v3 (NX z)‖ ^ 2 * r.f x ^ 2) + …
    have ii (u v : T) : Integrable fun x => u.f x * v.f x := by fun_prop
    have i0 (t) (_ : t ∈ range 24) : Integrable fun x => Pcc (z * 24 + t) * (Real.exp (-Pa (z * 24 + t) * ‖x - v3 (NX z)‖ ^ 2) * r.f x ^ 2) :=
      ((r.rapid.pow 2).slow_mul (Tempered.gaussian (by fun_prop) (Pa_pos _).le).slow).integrable.const_mul _
    have i1 := integrable_finsetSum _ i0
    --> i1 : Integrable (fun a => ∑ i ∈ range 24, Pcc (z * 24 + i) * (Real.exp (-Pa (z * 24 + i) * ‖a - v3 (NX z)‖ ^ 2) * r.f a ^ 2)) volume
    have i2 := (ii r r).const_mul (-Pk0 1 / 4)
    --> i2 : Integrable (fun x => -Pk0 1 / 4 * (r.f x * r.f x)) volume
    have i3 := ii (PUop z r) r
    --> i3 : Integrable (fun x => ((PUop z) r).f x * r.f x) volume
    have i4 : Integrable fun x => par (4 + z) * (1 / ‖x - v3 (NX z)‖ ^ 2 * r.f x ^ 2) := by fun_prop
    have i5 := (ii (f z) r).const_mul 2
    --> i5 : Integrable (fun x => 2 * ((f z).f x * r.f x)) volume
    have i6 := ii (PWop z (f z)) (f z)
    --> i6 : Integrable (fun x => ((PWop z) (f z)).f x * (f z).f x) volume
    simp only [wp, LinearMap.comp_apply, ip_eq, ← integral_const_mul]
    --> ⊢ 0 ≤ ((((∑ x ∈ range 24, ∫ (a : Space), Pcc (z * 24 + x) * (Real.exp (-Pa (z * 24 + x) * ‖a - v3 (NX z)‖ ^ 2) * r.f a ^ 2)) + ∫ (a : Space), -Pk0 1 / 4 * (r.f a * r.f a)) + ∫ (x : Space), ((PUop z) r).f x * r.f x) + ∫ (a : Space), par (4 + z) * (1 / ‖a - v3 (NX z)‖ ^ 2 * r.f a ^ 2)) + ((∫ (a : Space), 2 * ((f z).f a * r.f a)) + ∫ (x : Space), ((PWop z) (f z)).f x * (f z).f x)
    rw [← integral_finsetSum _ i0, ← integral_add' i1 i2, ← integral_add' (i1.add i2) i3, ← integral_add' ((i1.add i2).add i3) i4, ← integral_add' i5 i6, ← integral_add' (((i1.add i2).add i3).add i4) (i5.add i6)]
    --> ⊢ 0 ≤ ∫ (a : Space), (((((fun a => ∑ i ∈ range 24, Pcc (z * 24 + i) * (Real.exp (-Pa (z * 24 + i) * ‖a - v3 (NX z)‖ ^ 2) * r.f a ^ 2)) + fun x => -Pk0 1 / 4 * (r.f x * r.f x)) + fun x => ((PUop z) r).f x * r.f x) + fun x => par (4 + z) * (1 / ‖x - v3 (NX z)‖ ^ 2 * r.f x ^ 2)) + ((fun x => 2 * ((f z).f x * r.f x)) + fun x => ((PWop z) (f z)).f x * (f z).f x)) a
    refine integral_nonneg_of_ae ?_
    --> ⊢ 0 ≤ᵐ[volume] … + …
    filter_upwards [volume.ae_ne (v3 (NX z))] with x hx
    --> x : Space;  hx : x ≠ v3 (NX z)
    --> ⊢ 0 x ≤ (((((fun a => ∑ i ∈ range 24, Pcc (z * 24 + i) * (Real.exp (-Pa (z * 24 + i) * ‖a - v3 (NX z)‖ ^ 2) * r.f a ^ 2)) + fun x => -Pk0 1 / 4 * (r.f x * r.f x)) + fun x => ((PUop z) r).f x * r.f x) + fun x => par (4 + z) * (1 / ‖x - v3 (NX z)‖ ^ 2 * r.f x ^ 2)) + ((fun x => 2 * ((f z).f x * r.f x)) + fun x => ((PWop z) (f z)).f x * (f z).f x)) x
    obtain ⟨w0, w⟩ := pot_rad H.P z hz (norm_pos_iff.2 (sub_ne_zero.2 hx))
    --> w0 : 0 < GS (PWn z) (PWc z) (PWa z) (‖x - v3 (NX z)‖ ^ 2)
    --> w : 1 / GS (PWn z) (PWc z) (PWa z) (‖x - v3 (NX z)‖ ^ 2) ≤ GS (PCn z) (PCc z) (PCa z) (‖x - v3 (NX z)‖ ^ 2) + GS (PUn z) (PUc z) (PUa z) (‖x - v3 (NX z)‖ ^ 2) + 0 * yuk ‖x - v3 (NX z)‖ + par (4 + z) / ‖x - v3 (NX z)‖ ^ 2
    have e : GS (PCn z) (PCc z) (PCa z) (‖x - v3 (NX z)‖ ^ 2) = ∑ t ∈ range 24, Pcc (z * 24 + t) * Real.exp (-Pa (z * 24 + t) * ‖x - v3 (NX z)‖ ^ 2) + -Pk0 1 / 4 := by
      rw [GS, PCn, sum_range_succ]
      --> ⊢ ∑ x_1 ∈ range 24, PCc z x_1 * Real.exp (-|PCa z x_1| * ‖x - v3 (NX z)‖ ^ 2) + PCc z 24 * Real.exp (-|PCa z 24| * ‖x - v3 (NX z)‖ ^ 2) = …
      exact congrArg₂ _ (sc fun t ht => by rw [PCc, PCa, if_pos ht, if_pos ht, abs_of_pos (Pa_pos _)]) (by simp [PCc, PCa])
    have e' : (PWop z (f z)).f x = GS (PWn z) (PWc z) (PWa z) (‖x - v3 (NX z)‖ ^ 2) * (f z).f x := rfl
    simp only [Pi.add_apply, Pi.zero_apply, PU_f, e', ← mul_assoc (Pcc _), ← sum_mul]
    --> ⊢ 0 ≤ (∑ i ∈ range 24, Pcc (z * 24 + i) * Real.exp (-Pa (z * 24 + i) * ‖x - v3 (NX z)‖ ^ 2)) * r.f x ^ 2 + -Pk0 1 / 4 * (r.f x * r.f x) + GS (PUn z) (PUc z) (PUa z) (‖x - v3 (NX z)‖ ^ 2) * r.f x * r.f x + … + (2 * ((f z).f x * r.f x) + GS (PWn z) (PWc z) (PWa z) (‖x - v3 (NX z)‖ ^ 2) * (f z).f x * (f z).f x)
    rw [e] at w
    --> w : … ≤ ∑ t ∈ range 24, Pcc (z * 24 + t) * Real.exp (-Pa (z * 24 + t) * ‖x - v3 (NX z)‖ ^ 2) + -Pk0 1 / 4 + … + 0 * yuk ‖x - v3 (NX z)‖ + par (4 + z) / ‖x - v3 (NX z)‖ ^ 2
    generalize GS (PWn z) (PWc z) (PWa z) (‖x - v3 (NX z)‖ ^ 2) = W at w w0 ⊢
    --> W : ℝ
    --> w : 1 / W ≤ ∑ t ∈ range 24, Pcc (z * 24 + t) * Real.exp (-Pa (z * 24 + t) * ‖x - v3 (NX z)‖ ^ 2) + -Pk0 1 / 4 + GS (PUn z) (PUc z) (PUa z) (‖x - v3 (NX z)‖ ^ 2) + 0 * yuk ‖x - v3 (NX z)‖ + par (4 + z) / ‖x - v3 (NX z)‖ ^ 2
    --> w0 : 0 < W  ⊢ 0 ≤ … + (2 * ((f z).f x * r.f x) + W * (f z).f x * (f z).f x)
    have k : 0 ≤ 1 / W * r.f x ^ 2 + 2 * (f z).f x * r.f x + W * (f z).f x ^ 2 :=
      le_of_le_of_eq (show 0 ≤ (r.f x + W * (f z).f x) ^ 2 / W by positivity) (by field_simp; /-> ⊢ (r.f x + W * (f z).f x) ^ 2 = r.f x * (r.f x + W * (f z).f x * 2) + W ^ 2 * (f z).f x ^ 2 -/ ring)
    rw [← mul_one_div (par _)] at w
    --> w : 1 / W ≤ … + par (4 + z) * (1 / ‖x - v3 (NX z)‖ ^ 2)
    linarith only [k, mul_le_mul_of_nonneg_right w (sq_nonneg (r.f x))]
  have a := sum_nonneg a
  --> a : 0 ≤ ∑ i ∈ range 4, ((∑ t ∈ range 24, Pcc (i * 24 + t) * ∫ (x : Space), Real.exp (-Pa (i * 24 + t) * ‖x - v3 (NX i)‖ ^ 2) * r.f x ^ 2) + -Pk0 1 / 4 * (ip r) r + (ip ((PUop i) r)) r + par (4 + i) * (4 * (dp r) r) + (2 * (ip (f i)) r + ((wp i) (f i)) (f i)))
  rw [sum_add_distrib, sum_add_distrib, sum_add_distrib, sum_add_distrib, sum_const, card_range, ← sum_mul, nsmul_eq_mul] at a
  --> a : 0 ≤ (∑ x ∈ range 4, ∑ t ∈ range 24, Pcc (x * 24 + t) * ∫ (x_1 : Space), Real.exp (-Pa (x * 24 + t) * ‖x_1 - v3 (NX x)‖ ^ 2) * r.f x_1 ^ 2) + ↑4 * (-Pk0 1 / 4 * (ip r) r) + ∑ x ∈ range 4, (ip ((PUop x) r)) r + (∑ i ∈ range 4, par (4 + i)) * (4 * (dp r) r) + ∑ x ∈ range 4, (2 * (ip (f x)) r + ((wp x) (f x)) (f x))
  have b := (poinc H.Q r).resolve_right (not_lt.2 H.O.1.1)
  --> b : ∑ A ∈ range 4, ∑ t ∈ range 24, Pcc (A * 24 + t) * ∫ (x : Space), Real.exp (-Pa (A * 24 + t) * ‖x - v3 (NX A)‖ ^ 2) * r.f x ^ 2 ≤ Pk0 1 * (ip r) r + Pk0 0 * (dp r) r + ∑ j ∈ range Pn, Plam j * (ip (sg (Pa j) (Px j))) r ^ 2
  rw [hq_eq]; push_cast at a
  --> a : 0 ≤ … + 4 * (-Pk0 1 / 4 * (ip r) r) + ∑ x ∈ range 4, (ip ((PUop x) r)) r + … + …
  --> ⊢ 0 ≤ Ot * (dp r) r + ∑ z ∈ range 4, (ip ((PUop z) r)) r + … + …
  linarith only [a, b, lam_le H r, mul_le_mul_of_nonneg_right H.O.1.2.2.2.2 (dp_nonneg r)]
theorem low_form (B : T →ₗ[ℝ] T →ₗ[ℝ] ℝ) (hs : ∀ u v, B u v = B v u) (n m : ℕ) (f : ℕ → T) (A X : ℕ → ℕ → ℝ)
    (hA : ∀ i < n, ∀ j ≤ i, A i j = (2 - kron i j) * B (f i) (f j)) (x) :
    quad m (fun a b => ∑ i ∈ range n, X a i * ∑ j ∈ range (i + 1), A i j * X b j) x = B (lc m x fun a => lc n (X a) f) (lc m x fun a => lc n (X a) f) := by
  rw [← lc_lc, ← quad_lc (B := B) fun _ _ _ _ => rfl, ← quad_low n _ fun _ _ => hs _ _, quad_conj]
  --> ⊢ … = ∑ a ∈ range m, ∑ b ∈ range m, (x a * ∑ i ∈ range n, ∑ j ∈ range n, (X a i * if i < j then 0 else (2 - kron i j) * (B (f i)) (f j)) * X b j) * x b
  refine quad_congr (fun a _ b _ => sc fun i hi => ?_) x
  --> a : ℕ;  x✝¹ : a < m;  b : ℕ;  x✝ : b < m;  i : ℕ;  hi : i < n
  --> ⊢ X a i * ∑ j ∈ range (i + 1), A i j * X b j = ∑ j ∈ range n, (X a i * if i < j then 0 else (2 - kron i j) * (B (f i)) (f j)) * X b j
  rw [← sum_lt (show i + 1 ≤ n from hi), mul_sum]; refine sc fun j _ => ?_
  --> j : ℕ;  x✝ : j < n  ⊢ (X a i * if j < i + 1 then A i j * X b j else 0) = …
  split_ifs <;> first | omega | (rw [hA i hi j (by omega)]; ring) | ring
theorem res_sum (a) : ∑ z ∈ range 4, lc BN (Ox z a) (BΨ z) = Uop (lc Bn (Ov a) Bb) - Ot • lc Bn (Ov a) Lb - lc Onl (OF a) ll := by
  have e (z) : lc BN (Ox z a) (BΨ z) = lc Bn (Ogg z a) Lb + PUop z (lc Bn (Ov a) Bb) - lc An2 (fun p => kron (Oat p % 4) z * OFd a p) Bb := by
    rw [map_lc, lc, BN, sum_range_add, sum_range_add, sub_eq_add_neg]
    --> ⊢ ∑ x ∈ range Bn, Ox z a x • BΨ z x + ∑ x ∈ range Bn, Ox z a (Bn + x) • BΨ z (Bn + x) + ∑ x ∈ range An2, Ox z a (Bn + Bn + x) • BΨ z (Bn + Bn + x) = (lc Bn (Ogg z a) Lb + lc Bn (Ov a) fun i => (PUop z) (Bb i)) + -…
    refine congrArg₂ _ (congrArg₂ _ (sc fun i h => ?_) (sc fun i h => ?_)) ?_
    --> i : ℕ;  h : i < Bn  ⊢ Ox z a i • BΨ z i = Ogg z a i • Lb i
    · simp [Ox, BΨ, h]
    --> i : ℕ;  h : i < Bn  ⊢ Ox z a (Bn + i) • BΨ z (Bn + i) = Ov a i • (fun i => (PUop z) (Bb i)) i
    · simp [Ox, BΨ, h]
    --> ⊢ ∑ x ∈ range An2, Ox z a (Bn + Bn + x) • BΨ z (Bn + Bn + x) = -lc An2 (fun p => kron (Oat p % 4) z * OFd a p) Bb
    · rw [lc, ← sum_neg_distrib]; refine sc fun i _ => ?_
      --> i : ℕ;  x✝ : i < An2
      --> ⊢ Ox z a (Bn + Bn + i) • BΨ z (Bn + Bn + i) = -((kron (Oat i % 4) z * OFd a i) • Bb i)
      simp [Ox, BΨ, show ¬ Bn + Bn + i < Bn by omega]
  have e1 : ∑ z ∈ range 4, lc An2 (fun p => kron (Oat p % 4) z * OFd a p) Bb = lc An2 (OFd a) Bb := by
    unfold lc; rw [sum_comm]; /-> ⊢ ∑ y ∈ range An2, ∑ x ∈ range 4, (fun p => kron (Oat p % 4) x * OFd a p) y • Bb y = ∑ i ∈ range An2, OFd a i • Bb i -/ exact sc fun p _ => by simp [kron, Nat.mod_lt]
  have e2 : lc Onl (OF a) ll = lc An2 (OFd a) Bb - lc Onb (OF a) fun b => lc Bn (Oe b) Lb := by
    unfold OFd
    --> ⊢ lc Onl (OF a) ll = lc An2 (fun p => ∑ b ∈ range (Ar + Ar), OF a (Onb + b) * Od b p) Bb - …
    rw [lc_lc, lc, Onl, add_assoc, sum_range_add, sub_eq_neg_add]
    --> ⊢ ∑ x ∈ range Onb, OF a x • ll x + ∑ x ∈ range (Ar + Ar), OF a (Onb + x) • ll (Onb + x) = (-…) + lc (Ar + Ar) (fun b => OF a (Onb + b)) fun b => lc An2 (Od b) Bb
    refine congrArg₂ _ ?_ (sc fun i _ => by simp [ll])
    --> ⊢ ∑ x ∈ range Onb, OF a x • ll x = -lc Onb (OF a) fun b => lc Bn (Oe b) Lb
    rw [lc, ← sum_neg_distrib]; /-> ⊢ ∑ x ∈ range Onb, OF a x • ll x = ∑ x ∈ range Onb, -(OF a x • lc Bn (Oe x) Lb) -/ exact sc fun i h => by simp [ll, h]
  simp only [e, sum_sub_distrib, sum_add_distrib, e1, e2, Uop, LinearMap.sum_apply]
  --> ⊢ ∑ x ∈ range 4, lc Bn (Ogg x a) Lb + ∑ x ∈ range 4, (PUop x) (lc Bn (Ov a) Bb) - lc An2 (OFd a) Bb = ∑ x ∈ range 4, (PUop x) (lc Bn (Ov a) Bb) - Ot • lc Bn (Ov a) Lb - (lc An2 (OFd a) Bb - lc Onb (OF a) fun b => lc Bn (Oe b) Lb)
  generalize ∑ z ∈ range 4, PUop z (lc Bn (Ov a) Bb) = y
  --> y : T  ⊢ ∑ x ∈ range 4, lc Bn (Ogg x a) Lb + y - lc An2 (OFd a) Bb = y - Ot • lc Bn (Ov a) Lb - …
  unfold Ogg
  --> ⊢ ∑ x ∈ range 4, lc Bn (fun p => if x = 0 then ∑ b ∈ range Onb, OF a b * Oe b p - Ot * Ov a p - Og 1 a p - Og 2 a p - Og 3 a p else Og x a p) Lb + y - lc An2 (OFd a) Bb = …
  simp only [sum_range_succ, sum_range_zero, if_true, one_ne_zero, OfNat.ofNat_ne_zero, if_false, lc_subc, lc_mulc, lc_lc]
  --> ⊢ 0 + ((lc Onb (OF a) fun b => lc Bn (Oe b) Lb) - Ot • lc Bn (Ov a) Lb - lc Bn (Og 1 a) Lb - lc Bn (Og 2 a) Lb - lc Bn (Og 3 a) Lb) + lc Bn (fun p => Og 1 a p) Lb + lc Bn (fun p => Og 2 a p) Lb + lc Bn (fun p => Og 3 a p) Lb + y - lc An2 (OFd a) Bb = …
  abel
theorem one_body (H : F1) (u : T) : quad Onl OM (fun a => ip (ll a) u) ≤ hq u u := by
  generalize hx : (fun a => ip (ll a) u) = x
  --> x : ℕ → ℝ;  hx : (fun a => (ip (ll a)) u) = x  ⊢ quad Onl OM x ≤ (hq u) u
  have hx (a) : x a = ip (ll a) u := (congrFun hx a).symm
  obtain ⟨n1, n2, -⟩ := H.P.2.2.1
  --> n1 : An2 ≤ Bn;  n2 : Bn ≤ Bnp
  have lv (a b) : OLv a b = ip (ll b) (lc Bn (Ov a) Bb) := lcr fun q hq => by
    --> a b q : ℕ;  hq : q < Bn  ⊢ OLb b q = (ip (ll b)) (Bb q)
    unfold OLb; split_ifs with h
    --> h : b < Onb  ⊢ OTe b q = (ip (ll b)) (Bb q)
    · rw [ll_ee H h]; /-> ⊢ OTe b q = (dp (ee b)) (Bb q) -/ exact lcl fun p hp => BT_eq H.G H.B H.P hp hq
    --> h : ¬b < Onb  ⊢ ∑ p ∈ range An2, Od (b - Onb) p * BS p q = (ip (ll b)) (Bb q)
    · rw [ll, if_neg h]; /-> ⊢ ∑ p ∈ range An2, Od (b - Onb) p * BS p q = (ip (lc An2 (Od (b - Onb)) Bb)) (Bb q) -/ exact lcl fun p hp => BS_eq H.G H.B H.P (by omega) (by omega)
  obtain ⟨v, hv⟩ : ∃ v, lc Onl x (fun a => lc Bn (Ov a) Bb) = v := ⟨_, rfl⟩
  obtain ⟨f, hf⟩ : ∃ f, lc Onl x (fun a => lc Onl (OF a) ll) = f := ⟨_, rfl⟩
  have c := crude H (u - v) fun z => lc Onl x fun a => lc BN (Ox z a) (BΨ z)
  --> c : 0 ≤ (hq (u - v)) (u - v) + par 9 * ∑ b ∈ range Onb, (dp (ee b)) (u - v) ^ 2 + ∑ z ∈ range 4, (2 * (ip (lc Onl x fun a => lc BN (Ox z a) (BΨ z))) (u - v) + ((wp z) (lc Onl x fun a => lc BN (Ox z a) (BΨ z))) (lc Onl x fun a => lc BN (Ox z a) (BΨ z)))
  have r (w) : ∑ z ∈ range 4, ip (lc Onl x fun a => lc BN (Ox z a) (BΨ z)) w = hq v w - ip f w := by
    rw [← LinearMap.sum_apply, ← map_sum, ← lc_sum]
    --> ⊢ (ip (lc Onl x fun p => ∑ a ∈ range 4, lc BN (Ox a p) (BΨ a))) w = (hq v) w - (ip f) w
    simp only [res_sum]
    --> ⊢ (ip (lc Onl x fun p => Uop (lc Bn (Ov p) Bb) - Ot • lc Bn (Ov p) Lb - lc Onl (OF p) ll)) w = (hq v) w - (ip f) w
    rw [lc_sub, lc_sub, hf, ← map_lc, hv, lc_smul, ← lc_lc]
    --> ⊢ (ip (Uop v - Ot • lc Bn (fun p => ∑ b ∈ range Onl, x b * Ov b p) Lb - f)) w = (hq v) w - (ip f) w
    simp only [map_sub, map_smul, LinearMap.sub_apply, LinearMap.smul_apply, Lb_lc H]
    --> ⊢ (ip (Uop v)) w - Ot • -(dp (lc Bn … Bb)) w - (ip f) w = (hq v) w - (ip f) w
    rw [lc_lc, hv]; /-> ⊢ (ip (Uop v)) w - Ot • -(dp v) w - (ip f) w = (hq v) w - (ip f) w -/ simp [hq, add_comm]
  have q1 : quad Onl OF x = ip f u := by
    rw [← hf, ← lcl fun a _ => lcl fun b _ => hx b]; /-> ⊢ quad Onl OF x = ∑ i ∈ range Onl, x i * ∑ i_1 ∈ range Onl, OF i i_1 * x i_1 -/ simp only [quad, mul_sum, mul_assoc]
  have q2 := low_form hq hq_comm Bn Onl Bb OH Ov (fun i hi j l => by
    --> i : ℕ;  hi : i < Bn;  j : ℕ;  l : j ≤ i  ⊢ OH i j = (2 - kron i j) * (hq (Bb i)) (Bb j)
    rw [OH, if_neg (not_lt.2 l), hq_eq, BT_eq H.G H.B H.P hi (by omega), sc fun z _ => PUM_eq H.G H.B z i (by omega) j (by omega)]) x
  --> q2 : quad Onl (fun a b => ∑ i ∈ range Bn, Ov a i * ∑ j ∈ range (i + 1), OH i j * Ov b j) x = (hq (lc Onl x fun a => lc Bn (Ov a) Bb)) (lc Onl x fun a => lc Bn (Ov a) Bb)
  have q3 := quad_lc (n := Onl) (B := ip) (A := fun a b => ∑ c ∈ range Onl, OF a c * OLv b c) (f := fun a => lc Onl (OF a) ll) (g := fun a => lc Bn (Ov a) Bb) (fun a _ b _ => lcl fun c _ => lv b c) x
  --> q3 : quad Onl (fun a b => ∑ c ∈ range Onl, OF a c * OLv b c) x = (ip (lc Onl x fun a => lc Onl (OF a) ll)) (lc Onl x fun a => lc Bn (Ov a) Bb)
  have q4 : ∑ b ∈ range Onb, (∑ a ∈ range Onl, x a * (kron a b - OLv a b)) ^ 2 = ∑ b ∈ range Onb, dp (ee b) (u - v) ^ 2 := sc fun b hb => by
    --> b : ℕ;  hb : b < Onb  ⊢ (∑ a ∈ range Onl, x a * (kron a b - OLv a b)) ^ 2 = (dp (ee b)) (u - v) ^ 2
    simp only [mul_sub, sum_sub_distrib]
    --> ⊢ (∑ x_1 ∈ range Onl, x x_1 * kron x_1 b - ∑ x_1 ∈ range Onl, x x_1 * OLv x_1 b) ^ 2 = (dp (ee b)) (u - v) ^ 2
    rw [lcr fun a _ => lv a b, hv, ← ll_ee H hb, map_sub, ← hx]
    --> ⊢ (∑ x_1 ∈ range Onl, x x_1 * kron x_1 b - (ip (ll b)) v) ^ 2 = (x b - (ip (ll b)) v) ^ 2
    simp [kron, show b < Onl by unfold Onl; /-> ⊢ b < Onb + Ar + Ar -/ omega]
  have q5 (z) := low_form (wp z) (wp_comm z) BN Onl (BΨ z) (OG z) (Ox z) (fun i hi j l => by rw [OG, if_neg (not_lt.2 l), BG0_eq H.G H.B H.P z hi l]) x
  --> q5 : ∀ (z : ℕ), quad Onl (fun a b => ∑ i ∈ range BN, Ox z a i * ∑ j ∈ range (i + 1), OG z i j * Ox z b j) x = ((wp z) (lc Onl x fun a => lc BN (Ox z a) (BΨ z))) (lc Onl x fun a => lc BN (Ox z a) (BΨ z))
  unfold OM OHv OGx
  --> ⊢ quad Onl (fun a b => 2 * OF a b + ∑ p ∈ range Bn, Ov a p * ∑ q ∈ range (p + 1), OH p q * Ov b q - 2 * ∑ c ∈ range Onl, OF a c * OLv b c - par 9 * ∑ c ∈ range Onb, (kron a c - OLv a c) * (kron b c - OLv b c) - ∑ z ∈ range 4, ∑ i ∈ range BN, Ox z a i * ∑ j ∈ range (i + 1), OG z i j * Ox z b j) x ≤ (hq u) u
  rw [quad_sub, quad_sub, quad_sub, quad_add, quad_mul, quad_mul, quad_mul, q1, q2, q3, quad_gram Onl Onb (fun a b => kron a b - OLv a b), q4, quad_sum, hv, hf]
  --> ⊢ 2 * (ip f) u + (hq v) v - 2 * (ip f) v - par 9 * ∑ b ∈ range Onb, (dp (ee b)) (u - v) ^ 2 - ∑ a ∈ range 4, quad Onl (fun a_1 b => ∑ i ∈ range BN, Ox a a_1 i * ∑ j ∈ range (i + 1), OG a i j * Ox a b j) x ≤ (hq u) u
  simp only [q5]
  --> ⊢ … - ∑ x_1 ∈ range 4, ((wp x_1) (lc Onl x fun a => lc BN (Ox x_1 a) (BΨ x_1))) (lc Onl x fun a => lc BN (Ox x_1 a) (BΨ x_1)) ≤ (hq u) u
  rw [sum_add_distrib, ← mul_sum, r] at c
  --> c : 0 ≤ … + (2 * ((hq v) (u - v) - (ip f) (u - v)) + ∑ x_1 ∈ range 4, ((wp x_1) (lc Onl x fun a => lc BN (Ox x_1 a) (BΨ x_1))) (lc Onl x fun a => lc BN (Ox x_1 a) (BΨ x_1)))
  simp only [map_sub, LinearMap.sub_apply] at c ⊢
  --> c : 0 ≤ (hq u) u - (hq v) u - ((hq u) v - (hq v) v) + par 9 * ∑ x ∈ range Onb, ((dp (ee x)) u - (dp (ee x)) v) ^ 2 + (2 * ((hq v) u - (hq v) v - ((ip f) u - (ip f) v)) + …)
  --> ⊢ … - par 9 * ∑ x ∈ range Onb, ((dp (ee x)) u - (dp (ee x)) v) ^ 2 - … ≤ (hq u) u
  linarith only [c, hq_comm u v]
end W
end
end

-- Module Tw
def Tw.Facts : Prop :=
  (((0 : ℝ) < (Numerics.«par» (10 : ℕ))) ∧ (((0 : ℝ) < (Numerics.«par» (11 : ℕ))) ∧ (∀ «i» : ℕ, «i» < (8 : ℕ) → ((∑ «j» ∈ Finset.range (8 : ℕ), ((1 : ℝ) / (Numerics.«Ww» «i» «j»))) ≤ (1 : ℝ))))) ∧
  (∀ «g» : ℕ, «g» < (2 : ℕ) → ((∀ «p» : ℕ, «p» < Numerics.«WM» → (∀ «z» : ℕ, … (the rest restates the numerics in Lean)
section
set_option maxHeartbeats 200000
noncomputable section
namespace W
open QM Finset Numerics TensorProduct
theorem mm_sym {f : ℕ → ℕ → ℝ} (h : ∀ i j, f i j = f j i) (i j) : (if min i j ≤ max i j then f (max i j) (min i j) else 0) = f i j := by
  rw [if_pos min_le_max]; rcases le_total i j with l | l <;> simp [l, h i j]
theorem kron_comm (i j) : kron i j = kron j i := by simp [kron, eq_comm]
theorem WD0_sym (i j) : WD0 i j = WD0 j i := by unfold WD0; rw [cou_symm]; /-> ⊢ cou (Wa j) (Wa i) (nsq (Wx i 0 - Wx j 0) (Wx i 1 - Wx j 1) (Wx i 2 - Wx j 2)) - ∑ b ∈ range Onb, WZ i b * WZ j b = cou (Wa j) (Wa i) (nsq (Wx i 0 - Wx j 0) (Wx i 1 - Wx j 1) (Wx i 2 - Wx j 2)) - ∑ b ∈ range Onb, WZ j b * WZ i b -/ simp only [mul_comm (WZ i _)]
theorem WD_eq : WD = WD0 := funext₂ (mm_sym WD0_sym)
theorem WX0_sym (i j) : WX0 i j = WX0 j i := by unfold WX0; rw [WD_eq, WD0_sym, kron_comm]; /-> ⊢ (1 / par 10 * if i < Wn ∧ j < Wn then WD0 j i else 0) + ∑ b ∈ range Onb, WZB i b * WZB j b + 1e-20 * kron j i = (1 / par 10 * if j < Wn ∧ i < Wn then WD0 j i else 0) + ∑ b ∈ range Onb, WZB j b * WZB i b + 1e-20 * kron j i -/ simp only [mul_comm (WZB i _), and_comm]
theorem WX_eq : WX = WX0 := funext₂ (mm_sym WX0_sym)
theorem quad_ext {m n} (h : m ≤ n) (A : ℕ → ℕ → ℝ) (x) : quad n (fun i j => if i < m ∧ j < m then A i j else 0) x = quad m A x := by
  simp only [quad, ite_and, mul_ite, ite_mul, zero_mul, mul_zero, sum_ite_irrel, sum_const_zero, sum_lt h]
def rho (p : ℕ) : T := om p - lc Onb (WZ p) ll
def eta (b : ℕ) : T := ll b - lc Ar (WLd b) Aφ
def qq (p : ℕ) : T := (if p < Wn then rho p else 0) + lc Onb (WZ p) eta
def kV (p : ℕ) : T := om p + lc Ar (fun a => if a < 8 then -WPr p a else WPr p a) Aφ
def De (u : T) : ℝ := dp u u - ∑ b ∈ range Onb, ip (ll b) u ^ 2
theorem eta_lc (p) : lc Onb (WZ p) eta = lc Onb (WZ p) ll - lc Ar (WPr p) Aφ := by unfold eta WPr; /-> ⊢ (lc Onb (WZ p) fun b => ll b - lc Ar (WLd b) Aφ) = lc Onb (WZ p) ll - lc Ar (fun a => ∑ b ∈ range Onb, WZ p b * WLd b a) Aφ -/ rw [lc_sub, lc_lc]
theorem rho_le (H : F1) (u : T) (c : ℕ → ℝ) (t : ℝ) : 2 * t * ∑ p ∈ range Wn, c p * ip (rho p) u ≤ t ^ 2 * De u + quad Wn WD c := by
  have d := dualp Wn Wa Wx Wa_pos Onb ee (ee_le H) WZ (fun j hj b _ => by
    --> j : ℕ;  hj : j < Wn;  b : ℕ;  x✝ : b < Onb  ⊢ WZ j b = (ip (sg (Wa j) (Wx j))) (ee b)
    rw [WZ, if_pos hj]; exact lcr fun p _ => (ip_gt (Wa_pos j) (Bpos _) (Wx j) _ (fun _ => 0) _).symm) c (t • u)
  --> d : 2 * ∑ j ∈ range Wn, c j * (ip (sg (Wa j) (Wx j))) (t • u) + ∑ b ∈ range Onb, ((dp (ee b)) (t • u) - ∑ j ∈ range Wn, c j * WZ j b) ^ 2 ≤ (dp (t • u)) (t • u) + quad Wn (fun i j => cou (Wa i) (Wa j) (nsq (Wx j 0 - Wx i 0) (Wx j 1 - Wx i 1) (Wx j 2 - Wx i 2))) c
  have e : ∑ p ∈ range Wn, c p * ip (rho p) u = ip (lc Wn c om) u - ∑ b ∈ range Onb, (∑ j ∈ range Wn, c j * WZ j b) * ip (ll b) u := by
    rw [lcl (B := ip) fun _ _ => rfl, lcl (B := ip) fun _ _ => rfl, lc_lc]; unfold rho; /-> ⊢ (ip (lc Wn c fun p => om p - lc Onb (WZ p) ll)) u = (ip (lc Wn c om)) u - (ip (lc Wn c fun b => lc Onb (WZ b) ll)) u -/ rw [lc_sub, LinearMap.map_sub₂]
  rw [lcl (B := ip) (f := om) (g := fun j => ip (sg (Wa j) (Wx j)) (t • u)) fun _ _ => rfl,
    sc (n := Onb) (g := fun b => t ^ 2 * ip (ll b) u ^ 2 - 2 * t * ((∑ j ∈ range Wn, c j * WZ j b) * ip (ll b) u) + (∑ j ∈ range Wn, c j * WZ j b) ^ 2) fun b hb => by
      --> d : 2 * (ip (lc Wn c om)) (t • u) + … ≤ …;  b : ℕ;  hb : b < Onb
      --> ⊢ ((dp (ee b)) (t • u) - ∑ j ∈ range Wn, c j * WZ j b) ^ 2 = t ^ 2 * (ip (ll b)) u ^ 2 - 2 * t * ((∑ j ∈ range Wn, c j * WZ j b) * (ip (ll b)) u) + (∑ j ∈ range Wn, c j * WZ j b) ^ 2
      rw [ll_ee H hb, map_smul, smul_eq_mul]; ring] at d
  --> d : 2 * (ip (lc Wn c om)) (t • u) + ∑ i ∈ range Onb, (t ^ 2 * (ip (ll i)) u ^ 2 - 2 * t * ((∑ j ∈ range Wn, c j * WZ j i) * (ip (ll i)) u) + (∑ j ∈ range Wn, c j * WZ j i) ^ 2) ≤ …
  simp only [sum_add_distrib, sum_sub_distrib, ← mul_sum, map_smul, LinearMap.smul_apply, smul_eq_mul] at d
  --> d : 2 * (t * (ip (lc Wn c om)) u) + (t ^ 2 * ∑ i ∈ range Onb, (ip (ll i)) u ^ 2 - 2 * t * ∑ i ∈ range Onb, (∑ j ∈ range Wn, c j * WZ j i) * (ip (ll i)) u + ∑ x ∈ range Onb, (∑ j ∈ range Wn, c j * WZ j x) ^ 2) ≤ t * (t * (dp u) u) + …
  rw [WD_eq, e, De]; unfold WD0; rw [quad_sub, quad_gram]; /-> ⊢ 2 * t * ((ip (lc Wn c om)) u - ∑ b ∈ range Onb, (∑ j ∈ range Wn, c j * WZ j b) * (ip (ll b)) u) ≤ t ^ 2 * ((dp u) u - ∑ b ∈ range Onb, (ip (ll b)) u ^ 2) + (quad Wn (fun i j => cou (Wa i) (Wa j) (nsq (Wx j 0 - Wx i 0) (Wx j 1 - Wx i 1) (Wx j 2 - Wx i 2))) c - ∑ b ∈ range Onb, (∑ j ∈ range Wn, c j * WZ j b) ^ 2) -/ linarith only [d]
theorem De_nn (H : F1) (u) : 0 ≤ De u := by simpa [quad] using rho_le H u 0 1
theorem WD_nn (H : F1) (c) : 0 ≤ quad Wn WD c := by simpa using rho_le H 0 c 0
theorem rho_sq (H : F1) (u c) : (∑ p ∈ range Wn, c p * ip (rho p) u) ^ 2 ≤ De u * quad Wn WD c := by
  have := discrim_le_zero (a := De u) (b := -2 * ∑ p ∈ range Wn, c p * ip (rho p) u) (c := quad Wn WD c) fun t => by linarith [rho_le H u c t]
  --> this : discrim (De u) (-2 * ∑ p ∈ range Wn, c p * (ip (rho p)) u) (quad Wn WD c) ≤ 0
  unfold discrim at this; /-> this : (-2 * ∑ p ∈ range Wn, c p * (ip (rho p)) u) ^ 2 - 4 * De u * quad Wn WD c ≤ 0 -/ linarith
theorem WX_quad (c) : quad WM WX c = 1 / par 10 * quad Wn WD c + ∑ b ∈ range Onb, (∑ j ∈ range WM, c j * WZB j b) ^ 2 + 0.00000000000000000001 * ∑ i ∈ range WM, c i ^ 2 := by
  rw [WX_eq]; unfold WX0; /-> ⊢ quad WM (fun i j => (1 / par 10 * if i < Wn ∧ j < Wn then WD i j else 0) + ∑ b ∈ range Onb, WZB i b * WZB j b + 1e-20 * kron i j) c = … -/ rw [quad_add, quad_add, quad_mul, quad_mul, quad_gram, quad_kron, quad_ext (show Wn ≤ WM from Nat.le_add_right _ _)]
theorem ll_φ (H : F1) {a} (h : a < Ar) : ll (Onb + a) = Aφ a := by
  rw [ll, if_neg (by omega), Nat.add_sub_cancel_left, ← Aφ_eq H.K, ← lc_congr fun _ => Bb_eq H.P]
  --> ⊢ lc An2 (Od a) Bb = lc Anp (APh a) Bb
  simp only [lc, Od, h, if_true, ite_smul, zero_smul, sum_lt (show Anp ≤ An2 from Nat.le_add_right _ _)]
theorem row_eq (H : F1) (u v : ℕ → ℝ) : lc Onl (fun i => if i < Onb then u i else if i < Onb + Ar then v (i - Onb) else 0) ll = lc Onb u ll + lc Ar v Aφ := by
  rw [lc, Onl, sum_range_add, sum_range_add]
  --> ⊢ ∑ x ∈ range Onb, (if x < Onb then u x else if x < Onb + Ar then v (x - Onb) else 0) • ll x + ∑ x ∈ range Ar, (if Onb + x < Onb then u (Onb + x) else if Onb + x < Onb + Ar then v (Onb + x - Onb) else 0) • ll (Onb + x) + ∑ x ∈ range Ar, (if Onb + Ar + x < Onb then u (Onb + Ar + x) else if Onb + Ar + x < Onb + Ar then v (Onb + Ar + x - Onb) else 0) • ll (Onb + Ar + x) = lc Onb u ll + lc Ar v Aφ
  refine (congrArg₂ _ (congrArg₂ _ (sc fun i h => ?_) (sc fun i h => ?_)) (sum_eq_zero fun i _ => ?_)).trans (add_zero _)
  --> i : ℕ;  h : i < Onb
  --> ⊢ (if i < Onb then u i else if i < Onb + Ar then v (i - Onb) else 0) • ll i = u i • ll i
  · simp [h]
  --> i : ℕ;  h : i < Ar
  --> ⊢ (if Onb + i < Onb then u (Onb + i) else if Onb + i < Onb + Ar then v (Onb + i - Onb) else 0) • ll (Onb + i) = v i • Aφ i
  · simp [h, ll_φ H h]
  --> i : ℕ;  x✝ : i ∈ range Ar
  --> ⊢ (if Onb + Ar + i < Onb then u (Onb + Ar + i) else if Onb + Ar + i < Onb + Ar then v (Onb + Ar + i - Onb) else 0) • ll (Onb + Ar + i) = 0
  · simp [show ¬ Onb + Ar + i < Onb by omega]
def ZN : TT := (3 / 8 : ℝ) • zq Wn Wn WNN kV kV - (1 / 2 : ℝ) • zq Wn 8 WZc kV Aφ - ∑ i ∈ range 8, qq (Wn + i) ⊗ₜ Aφ i
theorem ZN_le (H : F1) (r9 : 8 ≤ Ar) (F : Tw.Facts) (u : T) : lift (rk u) ZN + par 10 * De u ≤
    par 3 * dp u u + quad Onl WMM (fun a => ip (ll a) u) - ∑ k ∈ range 8, ip (lc Onl (WAr k) ll) u * ip (Aφ k) u := by
  obtain ⟨l, hl⟩ : ∃ l : ℕ → ℝ, ∀ q, l q = ip (lc Onl (fun i => WL i q) ll) u := ⟨_, fun _ => rfl⟩
  have kv (q) : ip (kV q) u = ip (rho q) u + l q := by
    rw [hl, ← LinearMap.map_add₂]; unfold WL
    --> ⊢ (ip (kV q)) u = (ip (rho q + lc Onl (fun i => if i < Onb then WZ q i else if i < Onb + Ar then if i - Onb < 8 then -WPr q (i - Onb) else WPr q (i - Onb) else 0) ll)) u
    rw [row_eq H (WZ q) fun a => if a < 8 then -WPr q a else WPr q a, kV, rho]; congr 2; /-> ⊢ om q + lc Ar (fun a => if a < 8 then -WPr q a else WPr q a) Aφ = om q - lc Onb (WZ q) ll + (lc Onb (WZ q) ll + lc Ar (fun a => if a < 8 then -WPr q a else WPr q a) Aφ) -/ abel
  have N : psd Wn WNN := F.2.2.1
  have p := F.1.2.1
  --> p : 0 < par 11
  have a1 : quad Wn WNN (fun q => ip (rho q) u) ≤ De u * ∑ q ∈ range Wn, ∑ r ∈ range Wn, WNN q r * WD q r := by
    have := psd_trace N (B := fun i j => De u * WD i j - ip (rho i) u * ip (rho j) u) (fun c => by
      --> c : ℕ → ℝ
      change 0 ≤ quad Wn (fun i j => De u * WD i j - ip (rho i) u * ip (rho j) u) c
      have := quad_gram Wn 1 (fun i _ => ip (rho i) u) c
      --> this : quad Wn (fun i j => ∑ b ∈ range 1, (ip (rho i)) u * (ip (rho j)) u) c = ∑ b ∈ range 1, (∑ j ∈ range Wn, c j * (ip (rho j)) u) ^ 2
      simp only [sum_range_one] at this
      --> this : quad Wn (fun i j => (ip (rho i)) u * (ip (rho j)) u) c = (∑ j ∈ range Wn, c j * (ip (rho j)) u) ^ 2
      rw [quad_sub, quad_mul, this]; exact sub_nonneg.2 (rho_sq H u c)) fun i _ j _ => by rw [WD_eq, WD0_sym]; /-> i : ℕ;  x✝¹ : i < Wn;  j : ℕ;  x✝ : j < Wn  ⊢ De u * WD0 j i - (ip (rho i)) u * (ip (rho j)) u = De u * WD0 j i - (ip (rho j)) u * (ip (rho i)) u -/ ring
    --> this : 0 ≤ ∑ i ∈ range Wn, ∑ j ∈ range Wn, WNN i j * (De u * WD i j - (ip (rho i)) u * (ip (rho j)) u)
    refine sub_nonneg.1 (this.trans_eq ?_)
    --> ⊢ ∑ i ∈ range Wn, ∑ j ∈ range Wn, WNN i j * (De u * WD i j - (ip (rho i)) u * (ip (rho j)) u) = … - quad Wn WNN fun q => (ip (rho q)) u
    simp only [quad, mul_sum, ← sum_sub_distrib]; /-> ⊢ … = ∑ x ∈ range Wn, ∑ x_1 ∈ range Wn, (De u * (WNN x x_1 * WD x x_1) - (ip (rho x)) u * WNN x x_1 * (ip (rho x_1)) u) -/ exact sc fun _ _ => sc fun _ _ => by ring
  have a2 : lift (rk u) (zq Wn Wn WNN kV kV) ≤ (1 + par 11) * quad Wn WNN (fun q => ip (rho q) u) + (1 + 1 / par 11) * quad Wn WNN l := by
    refine sub_nonneg.1 ((div_nonneg (N fun q => par 11 * ip (rho q) u - l q) p.le).trans_eq ?_)
    --> ⊢ (∑ i ∈ range Wn, ∑ j ∈ range Wn, (par 11 * (ip (rho i)) u - l i) * WNN i j * (par 11 * (ip (rho j)) u - l j)) / par 11 = … - (lift (rk u)) (zq Wn Wn WNN kV kV)
    simp only [lift_zq, rk_eq, kv, quad, mul_sum, sum_div, ← sum_add_distrib, ← sum_sub_distrib]; /-> ⊢ ∑ x ∈ range Wn, ∑ i ∈ range Wn, (par 11 * (ip (rho x)) u - l x) * WNN x i * (par 11 * (ip (rho i)) u - l i) / par 11 = ∑ x ∈ range Wn, ∑ x_1 ∈ range Wn, ((1 + par 11) * ((ip (rho x)) u * WNN x x_1 * (ip (rho x_1)) u) + (1 + 1 / par 11) * (l x * WNN x x_1 * l x_1) - WNN x x_1 * (((ip (rho x)) u + l x) * ((ip (rho x_1)) u + l x_1))) -/ exact sc fun _ _ => sc fun _ _ => by field_simp; /-> x✝³ : ℕ;  x✝² : x✝³ < Wn;  x✝¹ : ℕ;  x✝ : x✝¹ < Wn  ⊢ (par 11 * (ip (rho x✝³)) u - l x✝³) * WNN x✝³ x✝¹ * (par 11 * (ip (rho x✝¹)) u - l x✝¹) = WNN x✝³ x✝¹ * (par 11 * (ip (rho x✝³)) u * (ip (rho x✝¹)) u * (1 + par 11) + l x✝³ * l x✝¹ * (par 11 + 1) - par 11 * ((ip (rho x✝³)) u + l x✝³) * ((ip (rho x✝¹)) u + l x✝¹)) -/ ring
  have a3 : quad Onl WMM (fun a => ip (ll a) u) = 3 / 8 * (1 + 1 / par 11) * quad Wn WNN l - par 3 * (dp u u - De u) := by
    unfold WMM
    --> ⊢ (quad Onl (fun i j => 3 / 8 * (1 + 1 / par 11) * ∑ q ∈ range Wn, WL i q * WNL j q - par 3 * if i < Onb ∧ j < Onb then kron i j else 0) fun a => (ip (ll a)) u) = …
    rw [quad_sub, quad_mul, quad_mul, quad_ext (by unfold Onl; omega), quad_kron, De, sub_sub_cancel,
      show l = fun q => ∑ a ∈ range Onl, ip (ll a) u * WL a q by ext q; rw [hl, ← lcl (B := ip) fun _ _ => rfl]; simp only [mul_comm], quad_conj]
    --> ⊢ (3 / 8 * (1 + 1 / par 11) * quad Onl (fun i j => ∑ q ∈ range Wn, WL i q * WNL j q) fun a => (ip (ll a)) u) - par 3 * ∑ i ∈ range Onb, (ip (ll i)) u ^ 2 = 3 / 8 * (1 + 1 / par 11) * ∑ a ∈ range Onl, ∑ b ∈ range Onl, ((ip (ll a)) u * ∑ i ∈ range Wn, ∑ j ∈ range Wn, WL a i * WNN i j * WL b j) * (ip (ll b)) u - par 3 * ∑ b ∈ range Onb, (ip (ll b)) u ^ 2
    simp only [quad, WNL, mul_sum _ _ (WL _ _), mul_assoc]
  have a4 : ∑ k ∈ range 8, ip (lc Onl (WAr k) ll) u * ip (Aφ k) u ≤ ∑ i ∈ range 8, ip (qq (Wn + i)) u * ip (Aφ i) u + 1 / 2 * lift (rk u) (zq Wn 8 WZc kV Aφ) +
      De u * ∑ k ∈ range 8, Real.exp (-Wkd k) / 16 * quad Wn WD fun q => WZc q k := by
    rw [lift_zq, sum_comm, mul_sum, mul_sum, ← sum_add_distrib, ← sum_add_distrib]; refine sum_le_sum fun k hk => ?_
    --> k : ℕ;  hk : k ∈ range 8
    --> ⊢ … ≤ (ip (qq (Wn + k))) u * (ip (Aφ k)) u + 1 / 2 * ∑ x ∈ range Wn, WZc x k * ((rk u) (kV x)) (Aφ k) + De u * (Real.exp (-Wkd k) / 16 * quad Wn WD fun q => WZc q k)
    rw [mem_range] at hk
    --> hk : k < 8
    unfold WAr
    --> ⊢ (ip (lc Onl (fun i => (if i < Onb then WZ (Wn + k) i else if i < Onb + Ar then -WPr (Wn + k) (i - Onb) else 0) + 1 / 2 * ∑ q ∈ range Wn, WZc q k * WL i q - Real.exp (Wkd k) * kron (Onb + k) i) ll)) u * (ip (Aφ k)) u ≤ …
    rw [lc_subc, lc_addc, lc_mulc, lc_mulc, row_eq H (WZ (Wn + k)) fun a => -WPr (Wn + k) a, lc_lc, lc_kron _ (by unfold Onl; omega), ll_φ H (by omega), qq, if_neg (by omega), eta_lc,
      show lc Ar (fun a => -WPr (Wn + k) a) Aφ = -lc Ar (WPr (Wn + k)) Aφ by simp [lc], Real.exp_neg]
    --> ⊢ (ip ((lc Onb (WZ (Wn + k)) ll + -lc Ar (WPr (Wn + k)) Aφ + (1 / 2) • lc Wn (fun q => WZc q k) fun b => lc Onl (fun i => WL i b) ll) - Real.exp (Wkd k) • Aφ k)) u * (ip (Aφ k)) u ≤ (ip (0 + (lc Onb (WZ (Wn + k)) ll - lc Ar (WPr (Wn + k)) Aφ))) u * (ip (Aφ k)) u + … + De u * ((Real.exp (Wkd k))⁻¹ / 16 * quad Wn WD fun q => WZc q k)
    simp only [map_add, map_sub, map_neg, map_smul, LinearMap.add_apply, LinearMap.sub_apply, LinearMap.neg_apply, LinearMap.smul_apply, smul_eq_mul, rk_eq, kv, ← mul_assoc (WZc _ _), ← sum_mul, mul_add (WZc _ _), sum_add_distrib, zero_add]
    --> ⊢ ((ip (lc Onb (WZ (Wn + k)) ll)) u + -(ip (lc Ar (WPr (Wn + k)) Aφ)) u + 1 / 2 * (ip (lc Wn (fun q => WZc q k) …)) u - Real.exp (Wkd k) * (ip (Aφ k)) u) * (ip (Aφ k)) u ≤ ((ip (lc Onb (WZ (Wn + k)) ll)) u - (ip (lc Ar (WPr (Wn + k)) Aφ)) u) * (ip (Aφ k)) u + 1 / 2 * ((∑ x ∈ range Wn, WZc x k * (ip (rho x)) u + ∑ x ∈ range Wn, WZc x k * l x) * (ip (Aφ k)) u) + …
    rw [← lcl (B := ip) fun q _ => hl q]
    --> ⊢ (… + 1 / 2 * ∑ i ∈ range Wn, WZc i k * l i - Real.exp (Wkd k) * (ip (Aφ k)) u) * (ip (Aφ k)) u ≤ …
    have s := rho_sq H u fun q => WZc q k
    --> s : (∑ p ∈ range Wn, WZc p k * (ip (rho p)) u) ^ 2 ≤ De u * quad Wn WD fun q => WZc q k
    have e := Real.exp_pos (Wkd k); generalize Real.exp (Wkd k) = κ at e
    --> κ : ℝ;  e : 0 < κ
    --> ⊢ (… - κ * (ip (Aφ k)) u) * (ip (Aφ k)) u ≤ … + De u * (κ⁻¹ / 16 * quad Wn WD fun q => WZc q k)
    generalize ∑ p ∈ range Wn, WZc p k * ip (rho p) u = y at s
    --> y : ℝ;  s : y ^ 2 ≤ De u * quad Wn WD fun q => WZc q k
    --> ⊢ … ≤ … + 1 / 2 * ((y + ∑ x ∈ range Wn, WZc x k * l x) * (ip (Aφ k)) u) + …
    have s := mul_le_mul_of_nonneg_left s (inv_nonneg.2 e.le)
    --> s : κ⁻¹ * y ^ 2 ≤ κ⁻¹ * (De u * quad Wn WD fun q => WZc q k)
    have t : 0 ≤ κ⁻¹ * y ^ 2 + 8 * y * ip (Aφ k) u + 16 * κ * ip (Aφ k) u ^ 2 := le_of_le_of_eq (show 0 ≤ (y + 4 * κ * ip (Aφ k) u) ^ 2 / κ by positivity) (by field_simp; /-> ⊢ (y + 4 * κ * (ip (Aφ k)) u) ^ 2 = y * (y + κ * (ip (Aφ k)) u * 8) + κ ^ 2 * (ip (Aφ k)) u ^ 2 * 16 -/ ring)
    linarith only [s, t]
  have a5 := mul_le_mul_of_nonneg_left F.2.2.2.1 (De_nn H u)
  --> a5 : De u * (par 10 + 3 / 8 * (1 + par 11) * ∑ q ∈ range Wn, ∑ r ∈ range Wn, WNN q r * WD q r + ∑ k ∈ range 8, Real.exp (-Wkd k) / 16 * ∑ q ∈ range Wn, ∑ r ∈ range Wn, WZc q k * WD q r * WZc r k) ≤ De u * par 3
  have a1 := mul_le_mul_of_nonneg_left a1 (show 0 ≤ 1 + par 11 by positivity)
  --> a1 : ((1 + par 11) * quad Wn WNN fun q => (ip (rho q)) u) ≤ (1 + par 11) * (De u * …)
  simp only [ZN, map_sub, map_smul, map_sum, lift.tmul, rk_eq, smul_eq_mul]
  --> ⊢ 3 / 8 * (lift (rk u)) (zq Wn Wn WNN kV kV) - 1 / 2 * (lift (rk u)) (zq Wn 8 WZc kV Aφ) - ∑ x ∈ range 8, (ip (qq (Wn + x))) u * (ip (Aφ x)) u + par 10 * De u ≤ …
  simp only [quad] at a4
  --> a4 : … ≤ … + De u * ∑ x ∈ range 8, Real.exp (-Wkd x) / 16 * ∑ x_1 ∈ range Wn, ∑ x_2 ∈ range Wn, WZc x_1 x * WD x_1 x_2 * WZc x_2 x
  linarith only [a1, a2, a3, a4, a5]
theorem fiber (F : Tw.Facts) {g p} (hg : g < 2) (hp : p < WM) (f : ℕ × ℕ → ℝ) : ∑ e ∈ EI, kron (WP (e.1 + g) e.2) p * f e = ∑ z ∈ range (Wfn g p), f (Wff g p z, Wfj g p z) := by
  obtain ⟨a, b⟩ := F.2.1 g hg
  --> a : ∀ p < WM, ∀ z < Wfn g p, Wff g p z < 2 ∧ Wfj g p z < WN ∧ WP (Wff g p z + g) (Wfj g p z) = p ∧ Wfz g (Wff g p z) (Wfj g p z) = z
  --> b : ∀ f < 2, ∀ j < WN, Wfz g f j < Wfn g (WP (f + g) j) ∧ Wff g (WP (f + g) j) (Wfz g f j) = f ∧ Wfj g (WP (f + g) j) (Wfz g f j) = j
  simp only [kron, ite_mul, one_mul, zero_mul, ← sum_filter]
  --> ⊢ ∑ a ∈ EI with WP (a.1 + g) a.2 = p, f a = ∑ z ∈ range (Wfn g p), f (Wff g p z, Wfj g p z)
  refine (sum_nbij' (fun z => (Wff g p z, Wfj g p z)) (fun e => Wfz g e.1 e.2) ?_ ?_ ?_ ?_ fun _ _ => rfl).symm <;> simp only [EI, mem_filter, mem_product, mem_range]
  --> ⊢ ∀ a < Wfn g p, (Wff g p a < 2 ∧ Wfj g p a < WN) ∧ WP (Wff g p a + g) (Wfj g p a) = p
  · intro z hz; obtain ⟨x, y, w, _⟩ := a p hp z hz; /-> z : ℕ;  hz : z < Wfn g p;  x : Wff g p z < 2;  y : Wfj g p z < WN;  w : WP (Wff g p z + g) (Wfj g p z) = p;  right✝ : Wfz g (Wff g p z) (Wfj g p z) = z  ⊢ (Wff g p z < 2 ∧ Wfj g p z < WN) ∧ WP (Wff g p z + g) (Wfj g p z) = p -/ exact ⟨⟨x, y⟩, w⟩
  --> ⊢ ∀ (a : ℕ × ℕ), (a.1 < 2 ∧ a.2 < WN) ∧ WP (a.1 + g) a.2 = p → Wfz g a.1 a.2 < Wfn g p
  · rintro e ⟨⟨x, y⟩, rfl⟩; /-> e : ℕ × ℕ;  x : e.1 < 2;  y : e.2 < WN;  hp : WP (e.1 + g) e.2 < WM  ⊢ Wfz g e.1 e.2 < Wfn g (WP (e.1 + g) e.2) -/ exact (b _ x _ y).1
  --> ⊢ ∀ a < Wfn g p, Wfz g (Wff g p a) (Wfj g p a) = a
  · intro z hz; /-> z : ℕ;  hz : z < Wfn g p  ⊢ Wfz g (Wff g p z) (Wfj g p z) = z -/ exact (a p hp z hz).2.2.2
  --> ⊢ ∀ (a : ℕ × ℕ), (a.1 < 2 ∧ a.2 < WN) ∧ WP (a.1 + g) a.2 = p → (Wff g p (Wfz g a.1 a.2), Wfj g p (Wfz g a.1 a.2)) = a
  · rintro e ⟨⟨x, y⟩, rfl⟩; /-> e : ℕ × ℕ;  x : e.1 < 2;  y : e.2 < WN;  hp : WP (e.1 + g) e.2 < WM  ⊢ (Wff g (WP (e.1 + g) e.2) (Wfz g e.1 e.2), Wfj g (WP (e.1 + g) e.2) (Wfz g e.1 e.2)) = e -/ exact Prod.ext (b _ x _ y).2.1 (b _ x _ y).2.2
theorem Ww_sym (i j) : Ww i j = Ww j i := by unfold Ww tri; /-> ⊢ Real.exp (Wwd (max i j * (max i j + 1) / 2 + min i j)) = Real.exp (Wwd (max j i * (max j i + 1) / 2 + min j i)) -/ rw [max_comm, min_comm]
theorem Wdt_eq {f g} (hf : f < 2) (hg : g < 2) (l m) : Wdt ((f + g) % 2) (max l m) (min l m) = Wdd f l g m := by
  have a (f l g m) : Wdd f l g m = Wdd g m f l := sc fun _ _ => sc fun _ _ => by unfold Wd2; /-> hf : f✝ < 2;  hg : g✝ < 2;  x✝² : x✝³ < 8;  x✝ : x✝¹ < 8  ⊢ Ww x✝³ x✝¹ * Wd1 f l x✝³ x✝¹ * Wd1 g m x✝³ x✝¹ = Ww x✝³ x✝¹ * Wd1 g m x✝³ x✝¹ * Wd1 f l x✝³ x✝¹ -/ ring
  have b (l m) : Wdd 0 l 1 m = Wdd 1 l 0 m := sum_comm.trans (sc fun _ _ => sc fun _ _ => by unfold Wd2; rw [Ww_sym]; /-> x✝² : x✝³ < 8;  x✝ : x✝¹ < 8  ⊢ Ww x✝³ x✝¹ * Wd1 0 l x✝¹ x✝³ * Wd1 1 m x✝¹ x✝³ = Ww x✝³ x✝¹ * Wd1 1 l x✝³ x✝¹ * Wd1 0 m x✝³ x✝¹ -/ rfl)
  have c (l m) : Wdd 0 l 0 m = Wdd 1 l 1 m := sum_comm.trans (sc fun _ _ => sc fun _ _ => by unfold Wd2; rw [Ww_sym]; /-> x✝² : x✝³ < 8;  x✝ : x✝¹ < 8  ⊢ Ww x✝³ x✝¹ * Wd1 0 l x✝¹ x✝³ * Wd1 0 m x✝¹ x✝³ = Ww x✝³ x✝¹ * Wd1 1 l x✝³ x✝¹ * Wd1 1 m x✝³ x✝¹ -/ rfl)
  have x := mm_sym (f := fun l m => Wdd 0 l 0 m) (fun _ _ => a _ _ _ _) l m
  --> x : (if min l m ≤ max l m then Wdd 0 (max l m) 0 (min l m) else 0) = Wdd 0 l 0 m
  have y := mm_sym (f := fun l m => Wdd 0 l 1 m) (fun _ _ => (b _ _).trans (a _ _ _ _)) l m
  --> y : (if min l m ≤ max l m then Wdd 0 (max l m) 1 (min l m) else 0) = Wdd 0 l 1 m
  interval_cases f <;> interval_cases g
  --> hf hg : 0 < 2  ⊢ Wdt ((0 + 0) % 2) (max l m) (min l m) = Wdd 0 l 0 m
  exacts [x, y, y.trans (b _ _), x.trans (c _ _)]
theorem kk_eq (r9 : 8 ≤ Ar) (p) : lc 8 (fun k => 2 * WPr p k) Aφ + kV p = om p + lc Ar (WPr p) Aφ := by
  rw [kV, add_left_comm, lc, ← sum_lt r9, lc, ← sum_add_distrib]; congr 1
  --> ⊢ ∑ x ∈ range Ar, ((if x < 8 then (2 * WPr p x) • Aφ x else 0) + (if x < 8 then -WPr p x else WPr p x) • Aφ x) = lc Ar (WPr p) Aφ
  exact sc fun a _ => by split_ifs <;> module
theorem WY_eq (H : F1) (i j) : ip (om i + lc Ar (WPr i) Aφ) (om j + lc Ar (WPr j) Aφ) = WY i j := by
  have s (j a) : WSp j a = ip (om j) (Aφ a) := by
    rw [← Aφ_eq H.K]; /-> ⊢ WSp j a = (ip (om j)) (lc Anp (APh a) Ab) -/ exact lcr fun p hp => by rw [← Bb_eq H.P hp]; /-> p : ℕ;  hp : p < Anp  ⊢ Wb j p = (ip (om j)) (Bb p) -/ exact (ip_gt (Wa_pos j) (Bpos _) (Wx j) _ (fun _ => 0) _).symm
  rw [WY, ← ip_sg (Wa_pos i) (Wa_pos j), lcr fun a _ => s i a, lcl (B := ip) (f := Aφ) (v := om j + lc Ar (WPr j) Aφ) fun a ha => by
    --> a : ℕ;  ha : a < Ar  ⊢ WSp j a + WPr j a = (ip (Aφ a)) (om j + lc Ar (WPr j) Aφ)
    rw [map_add, ← lcr fun b hb => (Aorth H.K a ha b hb).symm, s, ip_comm]; simp [kron, ha], LinearMap.map_add₂, map_add]; /-> ⊢ (ip (om i)) (om j) + (ip (om i)) (lc Ar (WPr j) Aφ) + (ip (lc Ar (WPr i) Aφ)) (om j + lc Ar (WPr j) Aφ) = (ip (sg (Wa i) (Wx i))) (sg (Wa j) (Wx j)) + (ip (om i)) (lc Ar (WPr j) Aφ) + (ip (lc Ar (WPr i) Aφ)) (om j + lc Ar (WPr j) Aφ) -/ rfl
variable (S : St)
theorem S4_add (φ n) (A B : ℕ → ℕ → ℕ → ℕ → ℝ) : S4 S φ n (fun p q r s => A p q r s + B p q r s) = S4 S φ n A + S4 S φ n B := by simp only [S4, add_mul, s4_add]
theorem S4_sub (φ n) (A B : ℕ → ℕ → ℕ → ℕ → ℝ) : S4 S φ n (fun p q r s => A p q r s - B p q r s) = S4 S φ n A - S4 S φ n B := by simp only [S4, sub_mul, s4, sum_sub_distrib]
theorem S2_add (φ n) (A B : ℕ → ℕ → ℝ) : S2 S φ n (fun p q => A p q + B p q) = S2 S φ n A + S2 S φ n B := by simp only [S2, add_mul, s2, sum_add_distrib]
theorem S2_sub (φ n) (A B : ℕ → ℕ → ℝ) : S2 S φ n (fun p q => A p q - B p q) = S2 S φ n A - S2 S φ n B := by simp only [S2, sub_mul, s2, sum_sub_distrib]
theorem S2_mul (φ n) (x : ℝ) (B : ℕ → ℕ → ℝ) : S2 S φ n (fun p q => x * B p q) = x * S2 S φ n B := by simp only [S2, mul_assoc, s2, mul_sum]
theorem PP_eq (r9 : 8 ≤ Ar) (n0 : 0 < Wn) : ∑ e ∈ EI, Ga S (qq (WP e.1 e.2) ⊗ₜ (om (WP (e.1 + 1) e.2) + lc Ar (WPr (WP (e.1 + 1) e.2)) Aφ)) (La e.1 e.2) =
    ∑ e ∈ EI, Ga S (oo e.1 e.2) (La e.1 e.2) - 2 * S4 S Aφ Ar fun a b i k => if i < 8 ∧ k < 8 then WPT a b i k else 0 := by
  have q (f j) : qq (WP f j) = om (WP f j) - lc Ar (WPr (WP f j)) Aφ := by rw [qq, if_pos (show WP f j < Wn from Nat.mod_lt _ n0), eta_lc, rho]; /-> ⊢ om (WP f j) - lc Onb (WZ (WP f j)) ll + (lc Onb (WZ (WP f j)) ll - lc Ar (WPr (WP f j)) Aφ) = … -/ abel
  have e : (S4 S Aφ Ar fun a b i k => if i < 8 ∧ k < 8 then WPT a b i k else 0) = ∑ j ∈ range WN, Ga S (lc Ar (WPr (WP 0 j)) Aφ ⊗ₜ lc Ar (WPr (WP 1 j)) Aφ) (La 0 j) := by
    have t (c d) : lc Ar c Aφ ⊗ₜ lc Ar d Aφ = zq Ar Ar (fun a b => c a * d b) Aφ Aφ := by
      simp only [lc, zq, sum_tmul]; /-> ⊢ ∑ a ∈ range Ar, (c a • Aφ a) ⊗ₜ[ℝ] ∑ i ∈ range Ar, d i • Aφ i = ∑ x ∈ range Ar, ∑ x_1 ∈ range Ar, (c x * d x_1) • Aφ x ⊗ₜ[ℝ] Aφ x_1 -/ simp only [tmul_sum, smul_tmul_smul]
    simp only [t, La, ← zq_ext r9, Ga_zq, S4_sum, mul_ite, mul_zero, sum_ite_irrel, sum_const_zero]; /-> ⊢ … = S4 S Aφ Ar fun i j a b => if a < 8 ∧ b < 8 then ∑ x ∈ range WN, WPr (WP 0 x) i * WPr (WP 1 x) j * WC 0 x a b else 0 -/ rfl
  simp only [e, EI, sum_product, sum2, mul_sum, ← sum_add_distrib, ← sum_sub_distrib]
  --> ⊢ ∑ x ∈ range WN, (((Ga S) (qq (WP 0 x) ⊗ₜ[ℝ] (om (WP (0 + 1) x) + lc Ar (WPr (WP (0 + 1) x)) Aφ))) (La 0 x) + ((Ga S) (qq (WP 1 x) ⊗ₜ[ℝ] (om (WP (1 + 1) x) + lc Ar (WPr (WP (1 + 1) x)) Aφ))) (La 1 x)) = ∑ x ∈ range WN, (((Ga S) (oo 0 x)) (La 0 x) + ((Ga S) (oo 1 x)) (La 1 x) - 2 * ((Ga S) (lc Ar (WPr (WP 0 x)) Aφ ⊗ₜ[ℝ] lc Ar (WPr (WP 1 x)) Aφ)) (La 0 x))
  refine sc fun j _ => ?_
  --> j : ℕ;  x✝ : j < WN
  --> ⊢ ((Ga S) (qq (WP 0 j) ⊗ₜ[ℝ] (om (WP (0 + 1) j) + lc Ar (WPr (WP (0 + 1) j)) Aφ))) (La 0 j) + ((Ga S) (qq (WP 1 j) ⊗ₜ[ℝ] (om (WP (1 + 1) j) + lc Ar (WPr (WP (1 + 1) j)) Aφ))) (La 1 j) = ((Ga S) (oo 0 j)) (La 0 j) + ((Ga S) (oo 1 j)) (La 1 j) - 2 * ((Ga S) (lc Ar (WPr (WP 0 j)) Aφ ⊗ₜ[ℝ] lc Ar (WPr (WP 1 j)) Aφ)) (La 0 j)
  simp only [q, La_sw, sw_inv _ (Ga_sw S), oo, sw_t, WP2, zero_add]
  --> ⊢ ((Ga S) ((om (WP 0 j) - lc Ar (WPr (WP 0 j)) Aφ) ⊗ₜ[ℝ] (om (WP 1 j) + lc Ar (WPr (WP 1 j)) Aφ))) (La 0 j) + ((Ga S) ((om (WP 0 j) + lc Ar (WPr (WP 0 j)) Aφ) ⊗ₜ[ℝ] (om (WP 1 j) - lc Ar (WPr (WP 1 j)) Aφ))) (La 0 j) = ((Ga S) (om (WP 0 j) ⊗ₜ[ℝ] om (WP 1 j))) (La 0 j) + ((Ga S) (om (WP 0 j) ⊗ₜ[ℝ] om (WP 1 j))) (La 0 j) - …
  simp only [sub_tmul, tmul_add, add_tmul, tmul_sub, LinearMap.map_add₂, LinearMap.map_sub₂]; ring
theorem t2 (H : F1) (r9 : 8 ≤ Ar) (n0 : 0 < Wn) (F : Tw.Facts) : ∃ Z : TT,
    (∀ u E, (∀ z : ℕ → ℝ, 2 * ∑ b ∈ range Onb, z b * ip (eta b) u ≤ E + ∑ c ∈ range Onb, (∑ b ∈ range Onb, z b * WBd c b) ^ 2) → lift (rk u) Z ≤ par 10 * De u + E) ∧
    2 * (S4 S Aφ Ar fun a b i k => if i < 8 ∧ k < 8 then WPT a b i k else 0) - S4 S Aφ 8 WT9 - S2 S Aφ 8 Wh9 - Wc9 ≤ lift (ga S) Z + lift (ga S) ZN +
      ∑ e ∈ EI, Ga S (oo e.1 e.2) (La e.1 e.2) - 1 / 2 * ∑ e ∈ EI, ∑ f ∈ EI, RR (oo e.1 e.2) (oo f.1 f.2) * Ga S (La e.1 e.2) (La f.1 f.2) := by
  have p := F.1.1
  --> p : 0 < par 10
  have xs (i j) : WX i j = WX j i := by rw [WX_eq, WX0_sym]
  have xp (c) : 0.00000000000000000001 * ∑ i ∈ range WM, c i ^ 2 ≤ quad WM WX c := by
    have := WD_nn H c
    --> this : 0 ≤ quad Wn WD c
    rw [WX_quad]; /-> ⊢ 1e-20 * ∑ i ∈ range WM, c i ^ 2 ≤ 1 / par 10 * quad Wn WD c + ∑ b ∈ range Onb, (∑ j ∈ range WM, c j * WZB j b) ^ 2 + 1e-20 * ∑ i ∈ range WM, c i ^ 2 -/ exact le_add_of_nonneg_left (by positivity)
  have lt0 (f j) : WP f j < Wn := Nat.mod_lt _ n0
  have lt (f j) : WP f j < WM := (lt0 f j).trans_le (Nat.le_add_right _ _)
  have lt9 {i} (h : i < 8) : Wn + i < WM := Nat.add_lt_add_left h _
  obtain ⟨Z, z1, z2⟩ := dual_vec S xs (by norm_num) xp qq (yv S Aφ 8 EI (fun e => WP e.1 e.2) (fun e => WC e.1 e.2) (fun e k => 2 * WPr (WP (e.1 + 1) e.2) k) (fun e => kV (WP (e.1 + 1) e.2)) fun i => kron (Wn + i))
  --> Z : TT
  --> z1 : ∀ (u : T) (E : ℝ), (∀ (c : ℕ → ℝ), 2 * ∑ p ∈ range WM, c p * (ip (qq p)) u ≤ E + quad WM WX c) → (lift (rk u)) Z ≤ E
  refine ⟨Z, fun u E h => z1 u _ fun c => ?_, ?_⟩
  --> u : T;  E : ℝ
  --> h : ∀ (z : ℕ → ℝ), 2 * ∑ b ∈ range Onb, z b * (ip (eta b)) u ≤ E + ∑ c ∈ range Onb, (∑ b ∈ range Onb, z b * WBd c b) ^ 2
  --> c : ℕ → ℝ  ⊢ 2 * ∑ p ∈ range WM, c p * (ip (qq p)) u ≤ par 10 * De u + E + quad WM WX c
  · clear z1 z2
    have a := h fun b => ∑ p ∈ range WM, c p * WZ p b
    --> a : 2 * ∑ b ∈ range Onb, (∑ p ∈ range WM, c p * WZ p b) * (ip (eta b)) u ≤ E + ∑ c_1 ∈ range Onb, (∑ b ∈ range Onb, (∑ p ∈ range WM, c p * WZ p b) * WBd c_1 b) ^ 2
    rw [lcl (B := ip) fun _ _ => rfl, lc_lc, ← lcl (B := ip) fun _ _ => rfl] at a
    --> a : 2 * ∑ i ∈ range WM, c i * (ip (lc Onb (WZ i) eta)) u ≤ …
    have e (b) : ∑ j ∈ range WM, c j * WZB j b = ∑ a ∈ range Onb, (∑ p ∈ range WM, c p * WZ p a) * WBd b a := by
      simp only [WZB, mul_sum, sum_mul, mul_assoc]; /-> ⊢ ∑ j ∈ range WM, ∑ i ∈ range Onb, c j * (WZ j i * WBd b i) = ∑ x ∈ range Onb, ∑ x_1 ∈ range WM, c x_1 * (WZ x_1 x * WBd b x) -/ exact sum_comm
    have f : ∑ p ∈ range WM, c p * ip (qq p) u = ∑ p ∈ range Wn, c p * ip (rho p) u + ∑ p ∈ range WM, c p * ip (lc Onb (WZ p) eta) u := by
      rw [← sum_lt (show Wn ≤ WM from Nat.le_add_right _ _), ← sum_add_distrib]; refine sc fun p _ => ?_
      --> p : ℕ;  x✝ : p < WM
      --> ⊢ c p * (ip (qq p)) u = (if p < Wn then c p * (ip (rho p)) u else 0) + c p * (ip (lc Onb (WZ p) eta)) u
      unfold qq; /-> ⊢ c p * (ip ((if p < Wn then rho p else 0) + lc Onb (WZ p) eta)) u = … -/ split_ifs <;> simp [mul_add]
    have b : 2 * ∑ p ∈ range Wn, c p * ip (rho p) u ≤ par 10 * De u + 1 / par 10 * quad Wn WD c := by
      refine le_of_mul_le_mul_left ?_ p
      --> ⊢ par 10 * (2 * ∑ p ∈ range Wn, c p * (ip (rho p)) u) ≤ par 10 * (par 10 * De u + 1 / par 10 * quad Wn WD c)
      rw [mul_add, one_div, mul_inv_cancel_left₀ p.ne']; /-> ⊢ par 10 * (2 * ∑ p ∈ range Wn, c p * (ip (rho p)) u) ≤ par 10 * (par 10 * De u) + quad Wn WD c -/ linarith only [rho_le H u c (par 10)]
    rw [WX_quad, f]; simp only [e]
    --> ⊢ 2 * (∑ p ∈ range Wn, c p * (ip (rho p)) u + ∑ p ∈ range WM, c p * (ip (lc Onb (WZ p) eta)) u) ≤ par 10 * De u + E + (1 / par 10 * quad Wn WD c + ∑ x ∈ range Onb, (∑ a ∈ range Onb, (∑ p ∈ range WM, c p * WZ p a) * WBd x a) ^ 2 + 1e-20 * ∑ i ∈ range WM, c i ^ 2)
    refine le_trans ?_ (le_add_of_nonneg_right (by positivity)) |>.trans_eq (add_assoc _ _ _)
    --> ⊢ … ≤ par 10 * De u + E + (1 / par 10 * quad Wn WD c + …)
    linarith only [a, b]
  --> ⊢ (2 * S4 S Aφ Ar fun a b i k => if i < 8 ∧ k < 8 then WPT a b i k else 0) - S4 S Aφ 8 WT9 - S2 S Aφ 8 Wh9 - Wc9 ≤ (lift (ga S)) Z + (lift (ga S)) ZN + ∑ e ∈ EI, ((Ga S) (oo e.1 e.2)) (La e.1 e.2) - 1 / 2 * ∑ e ∈ EI, ∑ f ∈ EI, (RR (oo e.1 e.2)) (oo f.1 f.2) * ((Ga S) (La e.1 e.2)) (La f.1 f.2)
  clear z1
  grw [T2d S WM EI _ _ _ _ _ (w := Ww) (fun a ha b hb => Aorth H.K a (ha.trans_le r9) b (hb.trans_le r9)) (fun _ _ => Real.exp_pos _) Ww_sym F.1.2.2 (fun c => le_trans (by positivity) (xp c)) xs] at z2
  have o : ON Aφ 8 := fun a ha b hb => Aorth H.K a (ha.trans_le r9) b (hb.trans_le r9)
  rw [yv_eq _ _ _ _ _ _ _ _ _ fun _ => lt _ _, sc (n := 8) fun i hi => by rw [lc_kron _ (lt9 hi)]] at z2
  generalize ht : tv EI _ _ _ = t at z2
  --> t : ℕ → ℕ → ℕ → ℕ → ℝ
  --> ht : (tv EI (fun e => WP e.1 e.2) (fun e => WC e.1 e.2) fun e k => 2 * WPr (WP (e.1 + 1) e.2) k) = t
  have t1 (i j k) {p} (hp : p < WM) : t i j k p = Wt i j k p := by rw [← ht]; /-> ⊢ tv EI (fun e => WP e.1 e.2) (fun e => WC e.1 e.2) (fun e k => 2 * WPr (WP (e.1 + 1) e.2) k) i j k p = Wt i j k p -/ exact fiber F (g := 0) (by omega) hp _
  clear ht
  have t2 (i j k p) : ∑ r ∈ range WM, WX p r * t i j k r = WXt i j k p := sc fun r hr => by rw [t1 _ _ _ hr]
  have t3 (i j k a b c) : ∑ p ∈ range WM, t i j k p * WXt a b c p = Wtt i j k a b c := sc fun r hr => by rw [t1 _ _ _ hr]
  have k1 {q} (h : q < WM) (f : ℕ → ℝ) : ∑ p ∈ range WM, kron q p * f p = f q := by simp [kron, h]
  have k2 {q} (h : q < WM) (f : ℕ → ℝ) : ∑ p ∈ range WM, f p * kron q p = f q := by simp [kron, h]
  have fb (f : ℕ × ℕ → ℝ) (g : ℕ → ℝ) : ∑ e ∈ EI, f e * g (WP (e.1 + 1) e.2) = ∑ q ∈ range Wn, (∑ z ∈ range (Wfn 1 q), f (Wff 1 q z, Wfj 1 q z)) * g q := by
    rw [sc (n := Wn) fun q hq => by rw [← fiber F (by omega) (hq.trans_le (Nat.le_add_right _ _)), sum_mul], sum_comm]
    --> ⊢ ∑ e ∈ EI, f e * g (WP (e.1 + 1) e.2) = ∑ y ∈ EI, ∑ x ∈ range Wn, kron (WP (y.1 + 1) y.2) x * f y * g x
    exact sum_congr rfl fun e _ => by simp [kron, lt0]
  simp only [RHS, t2, t3, k1 (lt _ _), k2 (lt _ _), kk_eq r9, WY_eq H, ← La.eq_1, PP_eq S r9 n0, G0_sum S o, Gx_sum S o] at z2
  have e1 : ∑ e ∈ EI, ∑ k ∈ range 8, (s2 8 fun i j => WC e.1 e.2 i j * (2 * WXt i j k (WP e.1 e.2) - WXt j i k (WP e.1 e.2))) * ga S (kV (WP (e.1 + 1) e.2)) (Aφ k) = lift (ga S) (zq Wn 8 WZc kV Aφ) := by
    rw [lift_zq, sum_comm, sum_comm (s := range Wn)]; /-> ⊢ ∑ y ∈ range 8, ∑ x ∈ EI, (s2 8 fun i j => WC x.1 x.2 i j * (2 * WXt i j y (WP x.1 x.2) - WXt j i y (WP x.1 x.2))) * ((ga S) (kV (WP (x.1 + 1) x.2))) (Aφ y) = ∑ y ∈ range 8, ∑ x ∈ range Wn, WZc x y * ((ga S) (kV x)) (Aφ y) -/ exact sc fun k _ => fb _ fun q => ga S (kV q) (Aφ k)
  have e2 : ∑ e ∈ EI, ∑ f ∈ EI, WX (WP e.1 e.2) (WP f.1 f.2) * (s2 8 fun i j => Ww i j * (2.53 * WC e.1 e.2 i j - 0.79 * WC e.1 e.2 j i) * (2.53 * WC f.1 f.2 i j - 0.79 * WC f.1 f.2 j i)) * ga S (kV (WP (e.1 + 1) e.2)) (kV (WP (f.1 + 1) f.2)) = lift (ga S) (zq Wn Wn WNN kV kV) := by
    rw [sum_congr rfl fun e _ => fb _ fun q => ga S (kV (WP (e.1 + 1) e.2)) (kV q), lift_zq, sum_comm]; conv_rhs => rw [sum_comm]
    refine sc fun r hr => (fb _ fun q => ga S (kV q) (kV r)).trans (sc fun q hq => congrArg (· * _) (sc fun z hz => sc fun y hy => ?_))
    --> r : ℕ;  hr : r < Wn;  q : ℕ;  hq : q < Wn;  z : ℕ;  hz : z < Wfn 1 q;  y : ℕ;  hy : y < Wfn 1 r
    --> ⊢ (long)
    have a := (F.2.1 1 (by omega)).1
    --> a : ∀ p < WM, ∀ z < Wfn 1 p, Wff 1 p z < 2 ∧ Wfj 1 p z < WN ∧ WP (Wff 1 p z + 1) (Wfj 1 p z) = p ∧ Wfz 1 (Wff 1 p z) (Wfj 1 p z) = z
    --> ⊢ (long)
    rw [Wdt_eq (a q (hq.trans_le (Nat.le_add_right _ _)) z hz).1 (a r (hr.trans_le (Nat.le_add_right _ _)) y hy).1]; rfl
  have e3 (p j) : ∑ i ∈ range 8, (2 * ∑ x ∈ range WM, kron (Wn + i) x * WXt i j p x - ∑ x ∈ range WM, kron (Wn + i) x * WXt j i p x) = ∑ i ∈ range 8, (2 * WXt i j p (Wn + i) - WXt j i p (Wn + i)) :=
    sc fun i hi => by simp only [k1 (lt9 hi)]
  have e4 : ∑ i ∈ range 8, ∑ p ∈ range WM, kron (Wn + i) p * ∑ r ∈ range WM, WX p r * kron (Wn + i) r = ∑ i ∈ range 8, WX (Wn + i) (Wn + i) := sc fun i hi => by simp only [k1 (lt9 hi), k2 (lt9 hi)]
  have e5 : _ = S4 S Aφ 8 fun p q r s => ∑ j ∈ range WN, WC 0 j p q * WKC j r s :=
    tot S (fun e f => 1 / 2 * RR (oo e.1 e.2) (oo f.1 f.2) + 1 / 4 * (WX (WP e.1 e.2) (WP f.1 f.2) * WY (WP (e.1 + 1) e.2) (WP (f.1 + 1) f.2))) WKK
    (fun j l => by simp only [WKK, WR_eq two_pos, oo_sw, sw_inv _ RR_sw, sw_sw, WP2, zero_add]; ring) (fun j l => by simp only [WKK, WR_eq one_lt_two, oo_sw, sw_inv _ RR_sw, sw_sw, WP2, zero_add]; /-> j l : ℕ  ⊢ (RR (sw (oo 0 j))) (oo 0 l) + (WX (WP 0 j) (WP 1 l) * WY (WP 1 j) (WP 0 l) + WX (WP 1 j) (WP 0 l) * WY (WP 0 j) (WP 1 l)) / 4 = 1 / 2 * (RR (sw (oo 0 j))) (oo 0 l) + 1 / 4 * (WX (WP 0 j) (WP 1 l) * WY (WP 1 j) (WP 0 l)) + (1 / 2 * (RR (sw (oo 0 j))) (oo 0 l) + 1 / 4 * (WX (WP 1 j) (WP 0 l) * WY (WP 0 j) (WP 1 l))) -/ ring)
  --> e5 : ∑ e ∈ EI, ∑ f ∈ EI, (1 / 2 * (RR (oo e.1 e.2)) (oo f.1 f.2) + 1 / 4 * (WX (WP e.1 e.2) (WP f.1 f.2) * WY (WP (e.1 + 1) e.2) (WP (f.1 + 1) f.2))) * ((Ga S) (La e.1 e.2)) (La f.1 f.2) = S4 S Aφ 8 fun p q r s => ∑ j ∈ range WN, WC 0 j p q * WKC j r s
  simp only [add_mul, sum_add_distrib, mul_assoc (1 / 2 : ℝ), mul_assoc (1 / 4 : ℝ), ← mul_sum] at e5
  --> e5 : 1 / 2 * ∑ i ∈ EI, ∑ i_1 ∈ EI, (RR (oo i.1 i.2)) (oo i_1.1 i_1.2) * ((Ga S) (La i.1 i.2)) (La i_1.1 i_1.2) + 1 / 4 * ∑ i ∈ EI, ∑ i_1 ∈ EI, WX (WP i.1 i.2) (WP i_1.1 i_1.2) * WY (WP (i.1 + 1) i.2) (WP (i_1.1 + 1) i_1.2) * ((Ga S) (La i.1 i.2)) (La i_1.1 i_1.2) = …
  rw [e1, e2, e4, show OA (fun i j k a b c => Wtt i j k a b c) 8 = WOA from rfl, show OB (fun i j k a b c => Wtt i j k a b c) 8 = WOB from rfl] at z2
  simp only [e3] at z2
  unfold WT9 Wh9
  --> ⊢ ((… - S4 S Aφ 8 fun p q r s => ∑ j ∈ range WN, WC 0 j p q * WKC j r s + 3 / 4 * (WOA p r s q - WOB p s r q)) - S2 S Aφ 8 fun p r => 3 / 4 * (∑ q ∈ range 8, WOA p q r q + 2 * ∑ q ∈ range 8, WOB p q r q - 2 * ∑ i ∈ range 8, (2 * WXt i r p (Wn + i) - WXt r i p (Wn + i))) - 1 / 4 * ∑ i ∈ range 8, ∑ j ∈ range 8, (2 * Wtt i j p i j r - Wtt i j p j i r)) - Wc9 ≤ …
  simp only [ZN, map_sub, map_smul, map_sum, lift.tmul, smul_eq_mul, S4_add, S4_sub, ← S4_mul, S2_add, S2_sub, S2_mul, Wc9]
  simp only [s2] at z2
  linarith only [z2, e5]
end W
end
end

-- Module Ons
def Ons.Facts : Prop :=
  (((Numerics.«Y2n» (3 : ℕ)) = (4 : ℕ)) ∧ (((Numerics.«Y2a» (3 : ℕ) (0 : ℕ)) = (0 : ℝ)) ∧ ((∀ «t» : ℕ, «t» < (3 : ℕ) → (((0 : ℝ) ≤ (Numerics.«Kk» «t»)) ∧ ((0 : ℝ) < (Numerics.«Ke» «t»)))) ∧ (∀ «j» : ℕ, «j» < ((24 : ℕ) + (Numerics.«Kn»)) → ((Numerics.«Kt» «j») < (3 : ℕ)))))) ∧
  True
section
set_option maxHeartbeats 200000
noncomputable section
namespace W
open QM Finset Numerics

def QGop (z : ℕ) : T →ₗ[ℝ] T := mg (QGn z) (QGc z) (QGa z) (v3 (QGx z))
theorem QGM_eq (G : Gen.Facts) (H : BasA.Facts) (z) : ∀ p < Anp, ∀ q < Anp, QGM z p q = ip (QGop z (Ab p)) (Ab q) := by
  simp only [QGop, ← I1_pm]
  --> ⊢ ∀ p < Anp, ∀ q < Anp, QGM z p q = (I1 (QGn z) (QGc z) (QGa z) (v3 (QGx z))) ((pm (Ab p)) (Ab q))
  refine AHS_eq G H _ (QGH z) fun h => ?_
  --> h : ℕ  ⊢ QGH z h = (I1 (QGn z) (QGc z) (QGa z) (v3 (QGx z))) (Ah h)
  have e (c x : ℝ) : (if c = 0 then 0 else c * x) = c * x := by split_ifs with e <;> simp [e]
  rw [Ah, I1_hg _ _ _ (Appos _), QGH, QGH1, memo]
  --> ⊢ QGH0 z h = rad (fun m => ∑ i ∈ range (QGn z), QGc z i * gof (Ape (Ahp h)) |QGa z i| (nsq (Apc (Ahp h) 0 - QGx z 0) (Apc (Ahp h) 1 - QGx z 1) (Apc (Ahp h) 2 - QGx z 2)) m) (Aht h 0) (Aht h 1) (Aht h 2) (Apc (Ahp h) 0 - QGx z 0) (Apc (Ahp h) 1 - QGx z 1) (Apc (Ahp h) 2 - QGx z 2)
  simp only [QGH0, QGF, QGF1, memo, QGF0, e, rad]

def QSop (z : ℕ) : T →ₗ[ℝ] T := mg (QSn z) (QSc z) (QSa z) (v3 (QSx z))
theorem QSM_eq (G : Gen.Facts) (H : BasB.Facts) (z) : ∀ p < Bnp, ∀ q < Bnp, QSM z p q = ip (QSop z (Bb p)) (Bb q) := by
  simp only [QSop, ← I1_pm]
  --> ⊢ ∀ p < Bnp, ∀ q < Bnp, QSM z p q = (I1 (QSn z) (QSc z) (QSa z) (v3 (QSx z))) ((pm (Bb p)) (Bb q))
  refine BHS_eq G H _ (QSH z) fun h => ?_
  --> h : ℕ  ⊢ QSH z h = (I1 (QSn z) (QSc z) (QSa z) (v3 (QSx z))) (Bh h)
  have e (c x : ℝ) : (if c = 0 then 0 else c * x) = c * x := by split_ifs with e <;> simp [e]
  rw [Bh, I1_hg _ _ _ (Bppos _), QSH, QSH1, memo]
  --> ⊢ QSH0 z h = rad (fun m => ∑ i ∈ range (QSn z), QSc z i * gof (Bpe (Bhp h)) |QSa z i| (nsq (Bpc (Bhp h) 0 - QSx z 0) (Bpc (Bhp h) 1 - QSx z 1) (Bpc (Bhp h) 2 - QSx z 2)) m) (Bht h 0) (Bht h 1) (Bht h 2) (Bpc (Bhp h) 0 - QSx z 0) (Bpc (Bhp h) 1 - QSx z 1) (Bpc (Bhp h) 2 - QSx z 2)
  simp only [QSH0, QSF, QSF1, memo, QSF0, e, rad]

def kg (j : ℕ) (y : Space) : ℝ := Kc j * Real.exp (-|Ka j| * ‖y - v3 (Kx j)‖ ^ 2)
@[fun_prop] theorem kg_temp (j) : Tempered (kg j) := by unfold kg; /-> ⊢ Tempered fun y => Kc j * Real.exp (-|Ka j| * ‖y - v3 (Kx j)‖ ^ 2) -/ exact (Tempered.const _).mul (Tempered.gaussian (by fun_prop) (abs_nonneg _))
def mk' (j : ℕ) : T →ₗ[ℝ] T := mulT _ (kg_temp j)
def xi (a : ℕ) : T := ∑ j ∈ range Kn, mk' (24 + j) (lc Ar (fun q => KA a q j) Aφ)
def ze (a : ℕ) : T := lc An2 (Kz a) Bb
theorem Ka_pos (F : Ons.Facts) {j} (h : j < 24 + Kn) : 0 < Ka j := by
  have := (F.1.2.2.1 _ (F.1.2.2.2 j h)).2; unfold Ka; /-> this : 0 < Ke (Kt j)  ⊢ 0 < Ke (Kt j) / (1 + Ke (Kt j) * |Kw j|) -/ positivity
theorem Kres_eq (G : Gen.Facts) (H : BasA.Facts) (B : BasB.Facts) (P : Pot.Facts) (K : AOK) (F : Ons.Facts) : Kres = ∑ a ∈ range Ar, Real.exp (-Kkl a) * ip (xi a - ze a) (xi a - ze a) := by
  have ku (a j) : lc Ar (fun q => KA a q j) Aφ = lc Anp (Ku a j) Ab := by unfold Ku; rw [lc_lc]; /-> ⊢ lc Ar (fun q => KA a q j) Aφ = lc Ar (fun q => KA a q j) fun b => lc Anp (APh b) Ab -/ simp only [Aφ_eq K]
  have e1 {i j} (hi : i < Kn) (hj : j < Kn) (u v) : ip (QGop (i * Kn + j) u) v = ip (mk' (24 + i) u) (mk' (24 + j) v) := by
    have a := Ka_pos F (Nat.add_lt_add_left hi 24); have b := Ka_pos F (Nat.add_lt_add_left hj 24)
    --> a : 0 < Ka (24 + i);  b : 0 < Ka (24 + j)
    have d : (i * Kn + j) / Kn = i := by rw [Nat.mul_comm, Nat.mul_add_div (by omega), Nat.div_eq_of_lt hj]; /-> ⊢ i + 0 = i -/ rfl
    simp only [ip_eq, QGop, mg_f, mk', mulT_f, GS, QGn, sum_range_one, QGc, QGa, kg, norm_nsq, PiLp.sub_apply, v3_app, QGx, d, Nat.mul_add_mod_of_lt hj, Kpc, abs_of_pos a, abs_of_pos b, abs_of_pos (add_pos a b)]
    congr 1; ext x
    --> x : Space  ⊢ (long)
    have k {p q r s : ℝ} (h : p + q = r + s) (c d u v : ℝ) : c * d * Real.exp p * Real.exp q * u * v = c * Real.exp r * u * (d * Real.exp s * v) := by
      have := congrArg Real.exp h; simp only [Real.exp_add] at this; /-> this : Real.exp p * Real.exp q = Real.exp r * Real.exp s -/ linear_combination c * d * u * v * this
    apply k; simp only [Kpx, Kd, nsq, Fin.val_zero, Fin.val_one, Fin.val_two]; field_simp; ring
  have e2 (j u) : QSop j u = mk' (24 + j) u := by ext x; simp only [QSop, mg_f, GS, QSn, sum_range_one]; /-> x : Space  ⊢ QSc j 0 * Real.exp (-|QSa j 0| * ‖x - v3 (QSx j)‖ ^ 2) * u.f x = ((mk' (24 + j)) u).f x -/ rfl
  have g {i j} (hi : i < Kn) (hj : j < Kn) : Kgg i j = ∑ a ∈ range Ar, Real.exp (-Kkl a) * ip (mk' (24 + i) (lc Anp (Ku a i) Ab)) (mk' (24 + j) (lc Anp (Ku a j) Ab)) :=
    sc fun a _ => congrArg _ (lcl (B := ip.compl₁₂ (mk' (24 + i)) (mk' (24 + j))) fun p hp => lcr fun q hq => (QGM_eq G H _ p hp q hq).trans (e1 hi hj _ _))
  obtain ⟨n1, n2, -⟩ := P.2.2.1
  --> n1 : An2 ≤ Bn;  n2 : Bn ≤ Bnp
  have n0 : Anp ≤ An2 := Nat.le_add_right _ _
  have s (a j) : ∑ p ∈ range Anp, Ku a j p * ∑ q ∈ range An2, Kz a q * Kgs j p q = ip (mk' (24 + j) (lc Anp (Ku a j) Ab)) (ze a) :=
    lcl (B := ip.comp (mk' (24 + j))) fun p hp => lcr fun q hq => by rw [Kgs, QSM_eq G B _ p (by omega) q (by omega), e2, Bb_eq P hp]; /-> a j p : ℕ;  hp : p < Anp;  q : ℕ;  hq : q < An2  ⊢ (ip ((mk' (24 + j)) (Ab p))) (Bb q) = ((ip ∘ₗ mk' (24 + j)) (Ab p)) (Bb q) -/ rfl
  have z (a) : ∑ p ∈ range An2, Kz a p * ∑ q ∈ range An2, Kz a q * BS p q = ip (ze a) (ze a) := lcl fun p _ => lcr fun q _ => BS_eq G B P (by omega) (by omega)
  rw [Kres, sc fun i hi => (sc fun j hj => g hi hj).trans sum_comm, sum_comm, ← sum_add_distrib]
  --> ⊢ ∑ x ∈ range Ar, (∑ x_1 ∈ range Kn, ∑ x_2 ∈ range Kn, Real.exp (-Kkl x) * (ip ((mk' (24 + x_1)) (lc Anp (Ku x x_1) Ab))) ((mk' (24 + x_2)) (lc Anp (Ku x x_2) Ab)) + Real.exp (-Kkl x) * (∑ p ∈ range An2, Kz x p * ∑ q ∈ range An2, Kz x q * BS p q - 2 * ∑ j ∈ range Kn, ∑ p ∈ range Anp, Ku x j p * ∑ q ∈ range An2, Kz x q * Kgs j p q)) = …
  refine sc fun a _ => ?_
  --> a : ℕ;  x✝ : a < Ar
  --> ⊢ ∑ x ∈ range Kn, ∑ x_1 ∈ range Kn, Real.exp (-Kkl a) * (ip ((mk' (24 + x)) (lc Anp (Ku a x) Ab))) ((mk' (24 + x_1)) (lc Anp (Ku a x_1) Ab)) + Real.exp (-Kkl a) * (∑ p ∈ range An2, Kz a p * ∑ q ∈ range An2, Kz a q * BS p q - 2 * ∑ j ∈ range Kn, ∑ p ∈ range Anp, Ku a j p * ∑ q ∈ range An2, Kz a q * Kgs j p q) = …
  simp only [s, z, ← mul_sum, ← map_sum, ← LinearMap.map_sum₂, ← ku, ← xi.eq_1]
  --> ⊢ Real.exp (-Kkl a) * (ip (xi a)) (xi a) + Real.exp (-Kkl a) * ((ip (ze a)) (ze a) - 2 * (ip (xi a)) (ze a)) = …
  simp only [map_sub, LinearMap.sub_apply, ip_comm (ze a) (xi a)]; /-> ⊢ … = Real.exp (-Kkl a) * ((ip (xi a)) (xi a) - (ip (xi a)) (ze a) - ((ip (xi a)) (ze a) - (ip (ze a)) (ze a))) -/ ring
variable (S : St)
theorem res_le (G : Gen.Facts) (H : BasA.Facts) (B : BasB.Facts) (P : Pot.Facts) (K : AOK) (F : Ons.Facts) :
    ∑ a ∈ range Ar, ga S (ze a) (Aφ a) ≤ ∑ a ∈ range Ar, ga S (xi a) (Aφ a) + ∑ a ∈ range Ar, Real.exp (Kkl a) * ga S (Aφ a) (Aφ a) + Kres / 2 := by
  rw [Kres_eq G H B P K F, sum_div, ← sum_add_distrib, ← sum_add_distrib]; refine sum_le_sum fun a _ => ?_
  --> a : ℕ;  x✝ : a ∈ range Ar
  --> ⊢ ((ga S) (ze a)) (Aφ a) ≤ ((ga S) (xi a)) (Aφ a) + … + Real.exp (-Kkl a) * (ip (xi a - ze a)) (xi a - ze a) / 2
  obtain ⟨r, hr⟩ : ∃ r, xi a = r + ze a := ⟨xi a - ze a, by abel⟩
  rw [hr, add_sub_cancel_right, Real.exp_neg]
  --> ⊢ ((ga S) (ze a)) (Aφ a) ≤ ((ga S) (r + ze a)) (Aφ a) + … + (Real.exp (Kkl a))⁻¹ * (ip r) r / 2
  have p := Real.exp_pos (Kkl a); generalize Real.exp (Kkl a) = k at p
  --> k : ℝ;  p : 0 < k
  --> ⊢ ((ga S) (ze a)) (Aφ a) ≤ ((ga S) (r + ze a)) (Aφ a) + k * ((ga S) (Aφ a)) (Aφ a) + k⁻¹ * (ip r) r / 2
  have x := ga_nn S (r + (2 * k) • Aφ a)
  --> x : 0 ≤ ((ga S) (r + (2 * k) • Aφ a)) (r + (2 * k) • Aφ a)
  simp only [map_add, map_smul, LinearMap.add_apply, LinearMap.smul_apply, smul_eq_mul, ga_comm S (Aφ a) r] at x ⊢
  --> x : 0 ≤ ((ga S) r) r + 2 * k * ((ga S) r) (Aφ a) + 2 * k * (((ga S) r) (Aφ a) + 2 * k * ((ga S) (Aφ a)) (Aφ a))
  --> ⊢ ((ga S) (ze a)) (Aφ a) ≤ ((ga S) r) (Aφ a) + ((ga S) (ze a)) (Aφ a) + k * ((ga S) (Aφ a)) (Aφ a) + k⁻¹ * (ip r) r / 2
  refine le_of_mul_le_mul_left ?_ p
  --> ⊢ k * ((ga S) (ze a)) (Aφ a) ≤ k * (… + k⁻¹ * (ip r) r / 2)
  linarith only [x, ga_le S r, mul_inv_cancel_left₀ p.ne' (ip r r)]
theorem pauli_exc (s f g) : Pauli 9 (excite 9 s f g S.ψ) := fun i j n h x => by
  --> ⊢ excite 9 s f g S.ψ (x ∘ ⇑(Equiv.swap i j)) = -excite 9 s f g S.ψ x
  simp only [excite, sum_filter, ← sum_neg_distrib]
  --> ⊢ (∑ a, if spin 9 a = s then f ((x ∘ ⇑(Equiv.swap i j)) a) * ∫ (y : Space), g y * S.ψ (Function.update (x ∘ ⇑(Equiv.swap i j)) a y) else 0) = ∑ x_1, -if spin 9 x_1 = s then f (x x_1) * ∫ (y : Space), g y * S.ψ (Function.update x x_1 y) else 0
  refine Fintype.sum_equiv (Equiv.swap i j) _ _ fun k => ?_
  --> k : Fin 17
  --> ⊢ (if spin 9 k = s then f ((x ∘ ⇑(Equiv.swap i j)) k) * ∫ (y : Space), g y * S.ψ (Function.update (x ∘ ⇑(Equiv.swap i j)) k y) else 0) = -if spin 9 ((Equiv.swap i j) k) = s then f (x ((Equiv.swap i j) k)) * ∫ (y : Space), g y * S.ψ (Function.update x ((Equiv.swap i j) k) y) else 0
  have a : spin 9 (Equiv.swap i j k) = spin 9 k := by
    rw [Equiv.swap_apply_def]; /-> ⊢ spin 9 (if k = i then j else if k = j then i else k) = spin 9 k -/ split_ifs with a b <;> simp only [spin, *]
  have b (y) : Function.update (x ∘ Equiv.swap i j) k y = Function.update x (Equiv.swap i j k) y ∘ Equiv.swap i j :=
    (Function.update_comp_eq_of_injective _ (Equiv.injective _) _ _).symm
  simp only [a, b, S.pauli i j n h, mul_neg, integral_neg, Function.comp_apply]; /-> ⊢ (if spin 9 k = s then -(f (x ((Equiv.swap i j) k)) * ∫ (a : Space), g a * S.ψ (Function.update x ((Equiv.swap i j) k) a)) else 0) = -if spin 9 k = s then … else 0 -/ split_ifs <;> simp
def RP : Submodule ℝ (Fock × (Config 17 → ℝ)) := Submodule.span ℝ {z | Rapid z.2 ∧ Pauli 9 z.2 ∧ z.1 = Fock.embed 9 z.2}
theorem RP_one {z} (h : z ∈ RP) : Rapid z.2 ∧ ∀ θ : Config 17 → ℝ, Rapid θ → fi z.1 (Fock.embed 9 θ) = ∫ x, z.2 x * θ x := by
  induction h using Submodule.span_induction with
  --> h : z ∈ {z | Rapid z.2 ∧ Pauli 9 z.2 ∧ z.1 = Fock.embed 9 z.2}
  | mem z h => exact ⟨h.1, fun θ r => by rw [h.2.2, fi_eq, Fock.inner_embed h.2.1 h.1 r]⟩
  --> ⊢ Rapid 0.2 ∧ ∀ (θ : Config 17 → ℝ), Rapid θ → (fi 0.1) (Fock.embed 9 θ) = ∫ (x : Config 17), 0.2 x * θ x
  | zero => exact ⟨Rapid.zero, by simp⟩
  --> a b : Fock × (Config 17 → ℝ)
  --> hx✝ : a ∈ Submodule.span ℝ {z | Rapid z.2 ∧ Pauli 9 z.2 ∧ z.1 = Fock.embed 9 z.2}
  --> hy✝ : b ∈ Submodule.span ℝ {z | Rapid z.2 ∧ Pauli 9 z.2 ∧ z.1 = Fock.embed 9 z.2}
  --> x : Rapid a.2 ∧ ∀ (θ : Config 17 → ℝ), Rapid θ → (fi a.1) (Fock.embed 9 θ) = ∫ (x : Config 17), a.2 x * θ x
  --> y : Rapid b.2 ∧ ∀ (θ : Config 17 → ℝ), Rapid θ → (fi b.1) (Fock.embed 9 θ) = ∫ (x : Config 17), b.2 x * θ x
  --> ⊢ Rapid (a + b).2 ∧ ∀ (θ : Config 17 → ℝ), Rapid θ → (fi (a + b).1) (Fock.embed 9 θ) = ∫ (x : Config 17), (a + b).2 x * θ x
  | add a b _ _ x y => exact ⟨x.1.add y.1, fun θ r => by
      --> θ : Config 17 → ℝ;  r : Rapid θ
      simp [x.2 θ r, y.2 θ r, add_mul, integral_add (x.1.mul_slow r.slow).integrable (y.1.mul_slow r.slow).integrable]⟩
  --> c : ℝ;  a : Fock × (Config 17 → ℝ)
  --> hx✝ : a ∈ Submodule.span ℝ {z | Rapid z.2 ∧ Pauli 9 z.2 ∧ z.1 = Fock.embed 9 z.2}
  --> x : Rapid a.2 ∧ ∀ (θ : Config 17 → ℝ), Rapid θ → (fi a.1) (Fock.embed 9 θ) = ∫ (x : Config 17), a.2 x * θ x
  --> ⊢ Rapid (c • a).2 ∧ ∀ (θ : Config 17 → ℝ), Rapid θ → (fi (c • a).1) (Fock.embed 9 θ) = ∫ (x : Config 17), (c • a).2 x * θ x
  | smul c a _ x => exact ⟨x.1.const_mul c, fun θ r => by simp [x.2 θ r, mul_assoc, integral_const_mul]⟩
theorem RP_two {z w} (h : z ∈ RP) (k : w ∈ RP) : ∫ x, z.2 x * w.2 x = fi z.1 w.1 := by
  have r := (RP_one h).1
  --> r : Rapid z.2
  induction k using Submodule.span_induction with
  --> k : w ∈ {z | Rapid z.2 ∧ Pauli 9 z.2 ∧ z.1 = Fock.embed 9 z.2}
  | mem w k => rw [k.2.2, (RP_one h).2 _ k.1]
  --> ⊢ ∫ (x : Config 17), z.2 x * 0.2 x = (fi z.1) 0.1
  | zero => simp
  --> a b : Fock × (Config 17 → ℝ)
  --> p : a ∈ Submodule.span ℝ {z | Rapid z.2 ∧ Pauli 9 z.2 ∧ z.1 = Fock.embed 9 z.2}
  --> q : b ∈ Submodule.span ℝ {z | Rapid z.2 ∧ Pauli 9 z.2 ∧ z.1 = Fock.embed 9 z.2}
  --> x : ∫ (x : Config 17), z.2 x * a.2 x = (fi z.1) a.1
  --> y : ∫ (x : Config 17), z.2 x * b.2 x = (fi z.1) b.1
  --> ⊢ ∫ (x : Config 17), z.2 x * (a + b).2 x = (fi z.1) (a + b).1
  | add a b p q x y => simp [← x, ← y, mul_add, integral_add (r.mul_slow (RP_one p).1.slow).integrable (r.mul_slow (RP_one q).1.slow).integrable]
  --> c : ℝ;  a : Fock × (Config 17 → ℝ)
  --> hx✝ : a ∈ Submodule.span ℝ {z | Rapid z.2 ∧ Pauli 9 z.2 ∧ z.1 = Fock.embed 9 z.2}
  --> x : ∫ (x : Config 17), z.2 x * a.2 x = (fi z.1) a.1
  --> ⊢ ∫ (x : Config 17), z.2 x * (c • a).2 x = (fi z.1) (c • a).1
  | smul c a _ x => simp [← x, mul_left_comm _ c, integral_const_mul]
def Nv (j : ℕ) : Fock := ∑ s ∈ range 2, Fock.number s (kg j) S.Ψ
theorem kg_meas (j) : Measurable (kg j) := by unfold kg; /-> ⊢ Measurable fun y => Kc j * Real.exp (-|Ka j| * ‖y - v3 (Kx j)‖ ^ 2) -/ fun_prop
theorem kg_le (j y) : |kg j y| ≤ |Kc j| := by
  rw [kg, abs_mul]; refine mul_le_of_le_one_right (abs_nonneg _) ?_
  --> ⊢ |Real.exp (-|Ka j| * ‖y - v3 (Kx j)‖ ^ 2)| ≤ 1
  simp; /-> ⊢ 0 ≤ |Ka j| * ‖y - v3 (Kx j)‖ ^ 2 -/ positivity
theorem Nv_int {z} (h : z ∈ RP) (j) : ∫ x, z.2 x * ((∑ i, kg j (x i)) * S.ψ x) = fi z.1 (Nv S j) := by
  have r := S.rapid
  --> r : Rapid S.ψ
  have q (s) : Rapid fun x : Config 17 => (∑ i with spin 9 i = s, kg j (x i)) * S.ψ x := r.slow_mul (Tempered.slow (by fun_prop))
  simp only [Nv, sum2, St.Ψ, Fock.number_embed _ r (kg_meas j) (kg_le j), map_add, (RP_one h).2 _ (q _)]
  --> ⊢ … = (∫ (x : Config 17), z.2 x * ((∑ i with spin 9 i = 0, kg j (x i)) * S.ψ x)) + ∫ (x : Config 17), z.2 x * ((∑ i with spin 9 i = 1, kg j (x i)) * S.ψ x)
  rw [← integral_add ((RP_one h).1.mul_slow (q 0).slow).integrable ((RP_one h).1.mul_slow (q 1).slow).integrable]
  --> ⊢ … = ∫ (a : Config 17), z.2 a * ((∑ i with spin 9 i = 0, kg j (a i)) * S.ψ a) + z.2 a * ((∑ i with spin 9 i = 1, kg j (a i)) * S.ψ a)
  congr 1; ext x; rw [sum_by_spin 9, sum2]; /-> x : Config 17  ⊢ z.2 x * ((∑ i with spin 9 i = 0, kg j (x i) + ∑ i with spin 9 i = 1, kg j (x i)) * S.ψ x) = z.2 x * ((∑ i with spin 9 i = 0, kg j (x i)) * S.ψ x) + z.2 x * ((∑ i with spin 9 i = 1, kg j (x i)) * S.ψ x) -/ ring
theorem Nv_comm (j f g) : fi (Ev S f g) (Nv S j) - ga S (mk' j g) f = fi (Ev S g f) (Nv S j) - ga S (mk' j f) g := by
  have a (s t) (f : T) : an t f (Fock.number s (kg j) S.Ψ) = Fock.number s (kg j) (an t f S.Ψ) + if t = s then an t (mk' j f) S.Ψ else 0 := by
    simp only [an_eq, Fock.number_destroy _ _ _ f.rapid (kg_meas j) (kg_le j), mk', mulT_f, sub_add_cancel]
  have b (s t) : fi (an t f S.Ψ) (Fock.number s (kg j) (an t g S.Ψ)) = fi (an t g S.Ψ) (Fock.number s (kg j) (an t f S.Ψ)) := by
    rw [fi_comm, fi_eq, fi_eq, Fock.inner_number _ _ _ (kg_meas j) (kg_le j)]
  rw [ga_comm S _ f, ga_comm S _ g]
  --> ⊢ (fi (Ev S f g)) (Nv S j) - ((ga S) f) ((mk' j) g) = (fi (Ev S g f)) (Nv S j) - ((ga S) g) ((mk' j) f)
  simp only [Ev, Nv, ga_eq, sum2, map_add, LinearMap.add_apply, fi_cl, a, b]; simp; ring
def kc (a w d : ℝ) : ℝ := Real.exp (-(a / (1 + a * w)) * d) / √(1 + a * w) ^ 3
def KX (a b : Space × ℝ × (ℕ → ℝ)) : ℝ := ∑ t ∈ range 3, a.2.2 t * b.2.2 t * (Kk t * kc (Ke t) (|a.2.1| + |b.2.1|) (‖a.1 - b.1‖ ^ 2))
theorem KX_pos (F : Ons.Facts) : PosKernel KX := by
  unfold KX
  --> ⊢ PosKernel fun a b => ∑ t ∈ range 3, a.2.2 t * b.2.2 t * (Kk t * kc (Ke t) (|a.2.1| + |b.2.1|) (‖a.1 - b.1‖ ^ 2))
  apply PosKernel.sum; intro t ht
  --> t : ℕ;  ht : t ∈ range 3
  --> ⊢ PosKernel fun x y => x.2.2 t * y.2.2 t * (Kk t * kc (Ke t) (|x.2.1| + |y.2.1|) (‖x.1 - y.1‖ ^ 2))
  obtain ⟨k, a⟩ := F.1.2.2.1 t (mem_range.1 ht)
  --> k : 0 ≤ Kk t;  a : 0 < Ke t
  refine (posKernel_rank_one fun a : Space × ℝ × (ℕ → ℝ) => a.2.2 t).mul (PosKernel.const_mul ?_ k)
  --> ⊢ PosKernel fun x y => kc (Ke t) (|x.2.1| + |y.2.1|) (‖x.1 - y.1‖ ^ 2)
  convert (posKernel_cloud_overlap (fun a : Space × ℝ × (ℕ → ℝ) => a.1) (s := fun z => 1 / (2 * Ke t) + |z.2.1|) fun _ => by positivity).const_mul (show 0 ≤ 1 / √(Ke t) ^ 3 by positivity) using 3 with x y
  --> x y : Space × ℝ × (ℕ → ℝ)
  --> ⊢ … = 1 / √(Ke t) ^ 3 * (Real.exp (-‖x.1 - y.1‖ ^ 2 / (1 / (2 * Ke t) + |x.2.1| + (1 / (2 * Ke t) + |y.2.1|))) / √(1 / (2 * Ke t) + |x.2.1| + (1 / (2 * Ke t) + |y.2.1|)) ^ 3)
  rw [show 1 / (2 * Ke t) + |x.2.1| + (1 / (2 * Ke t) + |y.2.1|) = (1 + Ke t * (|x.2.1| + |y.2.1|)) / Ke t by field_simp; ring, kc, Real.sqrt_div' _ a.le]
  --> ⊢ Real.exp (-(Ke t / (1 + Ke t * (|x.2.1| + |y.2.1|))) * ‖x.1 - y.1‖ ^ 2) / √(1 + Ke t * (|x.2.1| + |y.2.1|)) ^ 3 = 1 / √(Ke t) ^ 3 * (Real.exp (-‖x.1 - y.1‖ ^ 2 / ((1 + Ke t * (|x.2.1| + |y.2.1|)) / Ke t)) / (√(1 + Ke t * (|x.2.1| + |y.2.1|)) / √(Ke t)) ^ 3)
  field_simp
def Av (j : ℕ) : Fock := ∑ p ∈ range Ar, ∑ q ∈ range Ar, KA p q j • Ev S (Aφ p) (Aφ q)
theorem KA_sym (j) {f : ℕ → ℕ → ℝ} (h : ∀ p q, f p q = f q p) : ∑ p ∈ range Ar, ∑ q ∈ range Ar, KA p q j * f p q = 0 := by
  simp only [KA, sub_mul, sum_sub_distrib]; rw [sub_eq_zero, sum_comm]; /-> ⊢ ∑ y ∈ range Ar, ∑ x ∈ range Ar, KAd j x y * f x y = ∑ x ∈ range Ar, ∑ x_1 ∈ range Ar, KAd j x_1 x * f x x_1 -/ exact sc fun _ _ => sc fun _ _ => by rw [h]
def LV (x : Config 17) : ℝ := ∑ i, ∑ j ∈ Iio i, -rg (Y2n 3) (Y2c 3) (Y2a 3) 0 (x i - x j)
@[fun_prop] theorem LV_temp : Tempered LV := by unfold LV; /-> ⊢ Tempered fun x => ∑ i, ∑ j < i, -rg (Y2n 3) (Y2c 3) (Y2a 3) 0 (x i - x j) -/ fun_prop
theorem ons (F : Ons.Facts) : ∑ j ∈ range 24, Kq j * (∫ x, (∑ i, kg j (x i)) * S.ψ x ^ 2) + Kcon + ∑ a ∈ range Ar, ga S (xi a) (Aφ a) -
    (s4 Ar fun p q r s => (∑ j ∈ range Kn, KA p q j * KKA r s j) * fi (Ev S (Aφ p) (Aφ q)) (Ev S (Aφ r) (Aφ s))) / 2 ≤ ∫ x, LV x * S.ψ x ^ 2 := by
  have r := S.rapid
  --> r : Rapid S.ψ
  have m0 : (S.Ψ, S.ψ) ∈ RP := Submodule.subset_span ⟨r, S.pauli, rfl⟩
  obtain ⟨z, hz, z1⟩ : ∃ z : ℕ → Fock × (Config 17 → ℝ), (∀ j, z j ∈ RP) ∧ ∀ j, (z j).1 = if j < 24 then Kq j • S.Ψ else Av S (j - 24) := by
    refine ⟨fun j => if j < 24 then Kq j • (S.Ψ, S.ψ) else ∑ p ∈ range Ar, ∑ q ∈ range Ar, KA p q (j - 24) • ∑ t ∈ range 2, (cr t (Aφ q) (an t (Aφ p) S.Ψ), excite 9 t (Aφ q).f (Aφ p).f S.ψ), fun j => ?_, fun j => ?_⟩ <;> dsimp only <;> split_ifs
    --> j : ℕ;  h✝ : j < 24  ⊢ Kq j • (S.Ψ, S.ψ) ∈ RP
    · exact RP.smul_mem _ m0
    --> j : ℕ;  h✝ : ¬j < 24
    --> ⊢ ∑ p ∈ range Ar, ∑ q ∈ range Ar, KA p q (j - 24) • ∑ t ∈ range 2, (((cr t) (Aφ q)) (((an t) (Aφ p)) S.Ψ), excite 9 t (Aφ q).f (Aφ p).f S.ψ) ∈ RP
    · exact sum_mem fun p _ => sum_mem fun q _ => RP.smul_mem _ (sum_mem fun t _ => Submodule.subset_span ⟨FockSpace.rapid_excite _ (T.rapid _) (T.rapid _) r, pauli_exc S _ _ _, by
        --> p : ℕ;  x✝² : p ∈ range Ar;  q : ℕ;  x✝¹ : q ∈ range Ar;  t : ℕ;  x✝ : t ∈ range 2
        --> ⊢ ….1 = Fock.embed 9 (((cr t) (Aφ q)) (((an t) (Aφ p)) S.Ψ), excite 9 t (Aφ q).f (Aφ p).f S.ψ).2
        simp only [cr_eq, an_eq]; /-> ⊢ (Fock.create t (Aφ q).f) ((Fock.destroy t (Aφ p).f) S.Ψ) = Fock.embed 9 (excite 9 t (Aφ q).f (Aφ p).f S.ψ) -/ exact Fock.create_destroy_embed _ r (T.rapid _) (T.rapid _)⟩)
    --> j : ℕ;  h✝ : j < 24  ⊢ (Kq j • (S.Ψ, S.ψ)).1 = Kq j • S.Ψ
    · rfl
    --> j : ℕ;  h✝ : ¬j < 24
    --> ⊢ (∑ p ∈ range Ar, ∑ q ∈ range Ar, KA p q (j - 24) • ∑ t ∈ range 2, (((cr t) (Aφ q)) (((an t) (Aφ p)) S.Ψ), excite 9 t (Aφ q).f (Aφ p).f S.ψ)).1 = Av S (j - 24)
    · simp only [Prod.fst_sum, Prod.smul_fst, Av, Ev]
  let pt (j : ℕ) : Space × ℝ × (ℕ → ℝ) := (v3 (Kx j), Kw j, kron (Kt j))
  have k1 {i} (hi : i < 24 + Kn) (j) : KX (pt i) (pt j) = KK i j := by
    rw [KX, sum_eq_single_of_mem (Kt i) (mem_range.2 (F.1.2.2.2 i hi)) fun t _ n => by simp [pt, kron, n.symm]]
    --> ⊢ (pt i).2.2 (Kt i) * (pt j).2.2 (Kt i) * (Kk (Kt i) * kc (Ke (Kt i)) (|(pt i).2.1| + |(pt j).2.1|) (‖(pt i).1 - (pt j).1‖ ^ 2)) = KK i j
    simp [pt, kron, KK, kc, Kd, v3_nsq]
  have k2 {j} (hj : j < 24 + Kn) (y) : KX (y, 0, 1) (pt j) = kg j y := by
    rw [KX, sum_eq_single_of_mem (Kt j) (mem_range.2 (F.1.2.2.2 j hj)) fun t _ n => by simp [pt, kron, n.symm], kg, abs_of_pos (Ka_pos F hj)]
    --> ⊢ (y, 0, 1).2.2 (Kt j) * (pt j).2.2 (Kt j) * (Kk (Kt j) * kc (Ke (Kt j)) (|(y, 0, 1).2.1| + |(pt j).2.1|) (‖(y, 0, 1).1 - (pt j).1‖ ^ 2)) = Kc j * Real.exp (-Ka j * ‖y - v3 (Kx j)‖ ^ 2)
    simp [pt, kron, kc, Kc, Ka]; /-> ⊢ Kk (Kt j) * (Real.exp (-(Ke (Kt j) / (1 + Ke (Kt j) * |Kw j|) * ‖y - v3 (Kx j)‖ ^ 2)) / √(1 + Ke (Kt j) * |Kw j|) ^ 3) = Kk (Kt j) / √(1 + Ke (Kt j) * |Kw j|) ^ 3 * Real.exp (-(Ke (Kt j) / (1 + Ke (Kt j) * |Kw j|) * ‖y - v3 (Kx j)‖ ^ 2)) -/ ring
  have k3 (y w) : KX (y, 0, 1) (w, 0, 1) = -rg (Y2n 3) (Y2c 3) (Y2a 3) 0 (y - w) + Y2c 3 0 := by
    rw [rg, GS, F.1.1, sum_range_succ', F.1.2.1]; /-> ⊢ KX (y, 0, 1) (w, 0, 1) = -(∑ k ∈ range 3, Y2c 3 (k + 1) * Real.exp (-|Y2a 3 (k + 1)| * ‖y - w - 0‖ ^ 2) + Y2c 3 0 * Real.exp (-|0| * ‖y - w - 0‖ ^ 2)) + Y2c 3 0 -/ simp [KX, kc, Kk, Ke]
  have k4 (y) : KX (y, 0, 1) (y, 0, 1) = ∑ t ∈ range 3, Kk t := by simp [KX, kc]
  have pw (x) : ∑ j ∈ range (24 + Kn), (z j).2 x * ((∑ i, kg j (x i)) * S.ψ x) ≤ LV x * S.ψ x ^ 2 + (136 * Y2c 3 0 + 17 / 2 * ∑ t ∈ range 3, Kk t) * S.ψ x ^ 2 +
      1 / 2 * ∑ i ∈ range (24 + Kn), ∑ j ∈ range (24 + Kn), KK i j * ((z i).2 x * (z j).2 x) := by
    by_cases e : S.ψ x = 0
    --> e : S.ψ x = 0
    · have : 0 ≤ ∑ i ∈ range (24 + Kn), ∑ j ∈ range (24 + Kn), (z i).2 x * KX (pt i) (pt j) * (z j).2 x := by apply (KX_pos F).sum_nonneg
      rw [sc fun i hi => sc fun j _ => by rw [k1 hi, mul_comm _ (KK i j), mul_assoc]] at this
      --> this : 0 ≤ ∑ i ∈ range (24 + Kn), ∑ i_1 ∈ range (24 + Kn), KK i i_1 * ((z i).2 x * (z i_1).2 x)
      simpa [e] using this
    --> e : ¬S.ψ x = 0
    obtain ⟨q, hq⟩ : ∃ q : ℕ → ℝ, ∀ j, (z j).2 x = q j * S.ψ x := ⟨fun j => (z j).2 x / S.ψ x, fun j => by field_simp⟩
    have o := (KX_pos F).onsager (fun i => (x i, 0, 1)) (range (24 + Kn)) q pt
    --> o : ∑ i, (∑ a ∈ range (24 + Kn), q a * KX (x i, 0, 1) (pt a) - KX (x i, 0, 1) (x i, 0, 1) / 2) - (∑ a ∈ range (24 + Kn), ∑ b ∈ range (24 + Kn), q a * KX (pt a) (pt b) * q b) / 2 ≤ ∑ i, ∑ j < i, KX (x i, 0, 1) (x j, 0, 1)
    simp only [k4] at o
    --> o : ∑ x_1, (∑ a ∈ range (24 + Kn), q a * KX (x x_1, 0, 1) (pt a) - (∑ t ∈ range 3, Kk t) / 2) - … ≤ …
    have c : ∑ i : Fin 17, ∑ j ∈ Iio i, Y2c 3 0 = 136 * Y2c 3 0 := by
      simp only [sum_const, Fin.card_Iio, ← sum_smul]; rw [show ∑ i : Fin 17, i.val = 136 by decide]; /-> ⊢ 136 • Y2c 3 0 = 136 * Y2c 3 0 -/ simp
    simp only [k3, sum_add_distrib, sum_sub_distrib] at o
    --> o : ∑ x_1, … - ∑ x, (∑ t ∈ range 3, Kk t) / 2 - … ≤ ∑ x_1, ∑ x_2 < x_1, -rg (Y2n 3) (Y2c 3) (Y2a 3) 0 (x x_1 - x x_2) + ∑ x, ∑ x < x, Y2c 3 0
    rw [c, ← LV, sum_const, card_univ, Fintype.card_fin, nsmul_eq_mul, sum_comm] at o
    --> o : ∑ y ∈ range (24 + Kn), ∑ x_1, q y * KX (x x_1, 0, 1) (pt y) - ↑17 * ((∑ t ∈ range 3, Kk t) / 2) - … ≤ LV x + 136 * Y2c 3 0
    have a : ∑ j ∈ range (24 + Kn), (z j).2 x * ((∑ i, kg j (x i)) * S.ψ x) = (∑ j ∈ range (24 + Kn), ∑ i, q j * KX (x i, 0, 1) (pt j)) * S.ψ x ^ 2 := by
      rw [sum_mul]; /-> ⊢ … = ∑ i ∈ range (24 + Kn), (∑ i_1, q i * KX (x i_1, 0, 1) (pt i)) * S.ψ x ^ 2 -/ exact sc fun j hj => by simp only [k2 hj, hq, ← mul_sum]; /-> j : ℕ;  hj : j < 24 + Kn  ⊢ q j * S.ψ x * ((∑ i, kg j (x i)) * S.ψ x) = (q j * ∑ i, kg j (x i)) * S.ψ x ^ 2 -/ ring
    have b : ∑ i ∈ range (24 + Kn), ∑ j ∈ range (24 + Kn), KK i j * ((z i).2 x * (z j).2 x) = (∑ i ∈ range (24 + Kn), ∑ j ∈ range (24 + Kn), q i * KX (pt i) (pt j) * q j) * S.ψ x ^ 2 := by
      simp only [sum_mul]; /-> ⊢ … = ∑ x_1 ∈ range (24 + Kn), ∑ i ∈ range (24 + Kn), q x_1 * KX (pt x_1) (pt i) * q i * S.ψ x ^ 2 -/ exact sc fun i hi => sc fun j _ => by rw [k1 hi, hq, hq]; /-> i : ℕ;  hi : i < 24 + Kn;  j : ℕ;  x✝ : j < 24 + Kn  ⊢ KK i j * (q i * S.ψ x * (q j * S.ψ x)) = q i * KK i j * q j * S.ψ x ^ 2 -/ ring
    rw [a, b]; push_cast at o; /-> o : … - 17 * ((∑ t ∈ range 3, Kk t) / 2) - … ≤ LV x + 136 * Y2c 3 0  ⊢ (∑ j ∈ range (24 + Kn), ∑ i, q j * KX (x i, 0, 1) (pt j)) * S.ψ x ^ 2 ≤ … + 1 / 2 * ((∑ i ∈ range (24 + Kn), ∑ j ∈ range (24 + Kn), q i * KX (pt i) (pt j) * q j) * S.ψ x ^ 2) -/ linarith only [mul_le_mul_of_nonneg_right o (sq_nonneg (S.ψ x))]
  have i0 (j) (_ : j ∈ range (24 + Kn)) : Integrable fun x : Config 17 => (z j).2 x * ((∑ i, kg j (x i)) * S.ψ x) :=
    ((RP_one (hz j)).1.mul_slow (r.slow_mul (Tempered.slow (by fun_prop))).slow).integrable
  have i1 := ((r.pow 2).slow_mul LV_temp.slow).integrable
  --> i1 : Integrable (fun x => LV x * S.ψ x ^ 2) volume
  have i2 := (r.pow 2).integrable.const_mul (136 * Y2c 3 0 + 17 / 2 * ∑ t ∈ range 3, Kk t)
  --> i2 : Integrable (fun x => (136 * Y2c 3 0 + 17 / 2 * ∑ t ∈ range 3, Kk t) * S.ψ x ^ 2) volume
  have i3 (i j) (_ : j ∈ range (24 + Kn)) := ((RP_one (hz i)).1.mul_slow (RP_one (hz j)).1.slow).integrable.const_mul (KK i j)
  --> i3 : ∀ (i j : ℕ), j ∈ range (24 + Kn) → Integrable (fun x => KK i j * ((z i).2 x * (z j).2 x)) volume
  have i4 (i) (_ : i ∈ range (24 + Kn)) := integrable_finsetSum _ (i3 i)
  --> i4 : ∀ i ∈ range (24 + Kn), Integrable (fun a => ∑ i_1 ∈ range (24 + Kn), KK i i_1 * ((z i).2 a * (z i_1).2 a)) volume
  have i5 := (integrable_finsetSum _ i4).const_mul (1 / 2)
  --> i5 : Integrable (fun x => 1 / 2 * ∑ i ∈ range (24 + Kn), ∑ i_1 ∈ range (24 + Kn), KK i i_1 * ((z i).2 x * (z i_1).2 x)) volume
  have m := integral_mono (integrable_finsetSum _ i0) ((i1.add i2).add i5) pw
  --> m : ∫ (x : Config 17), ∑ i ∈ range (24 + Kn), (z i).2 x * ((∑ i_1, kg i (x i_1)) * S.ψ x) ≤ ∫ (x : Config 17), (((fun x => LV x * S.ψ x ^ 2) + fun x => (136 * Y2c 3 0 + 17 / 2 * ∑ t ∈ range 3, Kk t) * S.ψ x ^ 2) + fun x => 1 / 2 * ∑ i ∈ range (24 + Kn), ∑ i_1 ∈ range (24 + Kn), KK i i_1 * ((z i).2 x * (z i_1).2 x)) x
  rw [integral_add' (i1.add i2) i5, integral_add' i1 i2, integral_const_mul, integral_const_mul, integral_finsetSum _ i0, integral_finsetSum _ i4, S.one] at m
  --> m : ∑ i ∈ range (24 + Kn), ∫ (a : Config 17), (z i).2 a * ((∑ i_1, kg i (a i_1)) * S.ψ a) ≤ (∫ (a : Config 17), LV a * S.ψ a ^ 2) + … * 1 + 1 / 2 * ∑ i ∈ range (24 + Kn), ∫ (a : Config 17), ∑ i_1 ∈ range (24 + Kn), KK i i_1 * ((z i).2 a * (z i_1).2 a)
  simp only [integral_finsetSum _ (i3 _), integral_const_mul, RP_two (hz _) (hz _), Nv_int S (hz _)] at m
  --> m : ∑ x ∈ range (24 + Kn), (fi (z x).1) (Nv S x) ≤ … + 1 / 2 * ∑ x ∈ range (24 + Kn), ∑ x_1 ∈ range (24 + Kn), KK x x_1 * (fi (z x).1) (z x_1).1
  simp only [sum_range_add] at m
  --> m : ∑ x ∈ range 24, (fi (z x).1) (Nv S x) + ∑ x ∈ range Kn, (fi (z (24 + x)).1) (Nv S (24 + x)) ≤ … + 1 / 2 * (∑ x ∈ range 24, (∑ x_1 ∈ range 24, KK x x_1 * (fi (z x).1) (z x_1).1 + ∑ x_1 ∈ range Kn, KK x (24 + x_1) * (fi (z x).1) (z (24 + x_1)).1) + ∑ x ∈ range Kn, (∑ x_1 ∈ range 24, KK (24 + x) x_1 * (fi (z (24 + x)).1) (z x_1).1 + ∑ x_1 ∈ range Kn, KK (24 + x) (24 + x_1) * (fi (z (24 + x)).1) (z (24 + x_1)).1))
  have a0 (j) : fi (Av S j) S.Ψ = 0 := by
    simp only [Av, LinearMap.map_sum₂, LinearMap.map_smul₂, G1_eq, smul_eq_mul]; /-> ⊢ ∑ x ∈ range Ar, ∑ x_1 ∈ range Ar, KA x x_1 j * ((ga S) (Aφ x)) (Aφ x_1) = 0 -/ exact KA_sym j fun _ _ => ga_comm S _ _
  have a1 (j) : fi S.Ψ (Nv S j) = ∫ x, (∑ i, kg j (x i)) * S.ψ x ^ 2 := by
    rw [← Nv_int S m0]; congr 1; ext x; simp only; /-> x : Config 17  ⊢ S.ψ x * ((∑ i, kg j (x i)) * S.ψ x) = (∑ i, kg j (x i)) * S.ψ x ^ 2 -/ ring
  have a2 : ∑ j ∈ range Kn, fi (Av S j) (Nv S (24 + j)) = ∑ a ∈ range Ar, ga S (xi a) (Aφ a) := by
    simp only [xi, LinearMap.map_sum₂]; rw [sum_comm]; refine sc fun j _ => ?_
    --> j : ℕ;  x✝ : j < Kn
    --> ⊢ (fi (Av S j)) (Nv S (24 + j)) = ∑ x ∈ range Ar, ((ga S) ((mk' (24 + j)) (lc Ar (fun q => KA x q j) Aφ))) (Aφ x)
    have := KA_sym j fun p q => Nv_comm S (24 + j) (Aφ p) (Aφ q)
    --> this : ∑ p ∈ range Ar, ∑ q ∈ range Ar, KA p q j * ((fi (Ev S (Aφ p) (Aφ q))) (Nv S (24 + j)) - ((ga S) ((mk' (24 + j)) (Aφ q))) (Aφ p)) = 0
    simpa only [mul_sub, sum_sub_distrib, sub_eq_zero, Av, lc, map_sum, map_smul, LinearMap.sum_apply, LinearMap.smul_apply, smul_eq_mul] using this
  have a3 : ∑ i ∈ range Kn, ∑ j ∈ range Kn, KK (24 + i) (24 + j) * fi (Av S i) (Av S j) = s4 Ar fun p q r s => (∑ j ∈ range Kn, KA p q j * KKA r s j) * fi (Ev S (Aφ p) (Aφ q)) (Ev S (Aφ r) (Aφ s)) := by
    simp only [KKA, mul_sum, sum_mul, s4_sum]; refine sc fun i _ => sc fun j _ => ?_
    --> i : ℕ;  x✝¹ : i < Kn;  j : ℕ;  x✝ : j < Kn
    --> ⊢ … = s4 Ar fun p q r s => KA p q i * (KK (24 + i) (24 + j) * KA r s j) * …
    simp only [Av, LinearMap.map_sum₂]; simp only [map_sum, map_smul, LinearMap.smul_apply, smul_eq_mul, mul_sum]
    --> ⊢ ∑ x ∈ range Ar, ∑ x_1 ∈ range Ar, ∑ x_2 ∈ range Ar, ∑ i_1 ∈ range Ar, KK (24 + i) (24 + j) * (KA x_2 i_1 j * (KA x x_1 i * (fi (Ev S (Aφ x) (Aφ x_1))) (Ev S (Aφ x_2) (Aφ i_1)))) = …
    exact s4c fun _ _ _ _ _ _ _ _ => by ring
  have y0 (j : Fin 24) : (z j).1 = Kq j • S.Ψ := by rw [z1, if_pos j.2]
  have y1 (j) : (z (24 + j)).1 = Av S j := by simp [z1]
  simp only [sum_range (n := 24), y0, y1, map_smul, LinearMap.smul_apply, smul_eq_mul, fi_one, a0, fi_comm S.Ψ (Av S _), a1, mul_zero, sum_const_zero, add_zero, zero_add, mul_one, a2, a3, Kcon, mul_comm (Kq _) (Kq _)] at m ⊢
  --> m : (∑ x, Kq ↑x * ∫ (x_1 : Config 17), (∑ i, kg (↑x) (x_1 i)) * S.ψ x_1 ^ 2) + ∑ a ∈ range Ar, ((ga S) (xi a)) (Aφ a) ≤ … + … + 1 / 2 * (∑ x, ∑ x_1, KK ↑x ↑x_1 * (Kq ↑x * Kq ↑x_1) + s4 Ar fun p q r s => (∑ j ∈ range Kn, KA p q j * KKA r s j) * (fi (Ev S (Aφ p) (Aφ q))) (Ev S (Aφ r) (Aφ s)))
  --> ⊢ (∑ i, Kq ↑i * ∫ (x : Config 17), (∑ i_1, kg (↑i) (x i_1)) * S.ψ x ^ 2) + (-136 * Y2c 3 0 - 17 / 2 * ∑ t ∈ range 3, Kk t - (∑ i, ∑ i_1, KK ↑i ↑i_1 * (Kq ↑i * Kq ↑i_1)) / 2) + … - … ≤ ∫ (x : Config 17), LV x * S.ψ x ^ 2
  linarith only [m]
end W
end
end

-- Module Low
def Low.Facts : Prop :=
  (Numerics.psd (Numerics.«Onl» + (Numerics.«Onb»)) fun «i» «j» : ℕ => (if («i» < Numerics.«Onl») then (if («j» < Numerics.«Onl») then (Numerics.«DM» «i» «j») else (Numerics.«DE» «i» («j» - Numerics.«Onl»))) else (if («j» < Numerics.«Onl») then (Numerics.«DE» «j» («i» - … (the rest restates the numerics in Lean)
section
set_option maxHeartbeats 200000
noncomputable section
namespace W
open QM Finset Numerics TensorProduct
theorem yuk_weight {E : Type} [NormedAddCommGroup E] [NormedSpace ℝ E] [MeasureSpace E] [BorelSpace E] [FiniteDimensional ℝ E] [(volume : Measure E).IsAddHaarMeasure]
    {A : E → Space} (c : Continuous A) (h : Weight fun x => 1 / ‖A x‖) : Weight fun x => yuk ‖A x‖ :=
  h.mono (Measurable.aestronglyMeasurable (by unfold yuk; fun_prop)) fun x => by
    --> ⊢ |yuk ‖A x‖| ≤ 1 / ‖A x‖
    rw [yuk, abs_div, Real.abs_exp, abs_norm]; gcongr; exact Real.exp_le_one_iff.2 (by linarith [norm_nonneg (A x)])
def vv (y : Space) : ℝ := ∑ z ∈ range 4, NZ z * -yuk ‖y - v3 (NX z)‖ + ∑ j ∈ range 24, Kq j * kg j y - par 2
theorem vv_weight : Weight vv :=
  ((Weight.sum _ fun z _ => (yuk_weight (A := fun y => y - v3 (NX z)) (by fun_prop) (by fun_prop)).neg.const_mul (NZ z)).add (Weight.sum _ fun j _ => (kg_temp j).slow.weight.const_mul (Kq j))).sub (.const _)
theorem vv_le (H : F1) (u : T) : hq u u + par 3 * dp u u ≤ dp u u / 2 + ∫ x, vv x * u.f x ^ 2 := by
  have hu := u.trial
  --> hu : Trial u.f
  have i0 (z) : Integrable fun x => (PUop z u).f x * u.f x := by fun_prop
  have i1 (z) : Integrable fun x => NZ z * par 0 * (1 / ‖x - v3 (NX z)‖ ^ 2 * u.f x ^ 2) := by fun_prop
  have m := integral_mono_ae (integrable_finsetSum (range 4) fun z _ => (i0 z).sub (i1 z)) (vv_weight.mul_rapid (u.rapid.pow 2)).integrable (by
    --> ⊢ (fun a => ∑ i ∈ range 4, ((fun x => ((PUop i) u).f x * u.f x) - fun x => NZ i * par 0 * (1 / ‖x - v3 (NX i)‖ ^ 2 * u.f x ^ 2)) a) ≤ᵐ[volume] fun x => vv x * u.f x ^ 2
    filter_upwards [ae_all_iff.2 fun z => volume.ae_ne (v3 (NX z))] with x hx
    --> x : Space;  hx : ∀ (i : ℕ), x ≠ v3 (NX i)  ⊢ ∑ i ∈ range 4, … x ≤ vv x * u.f x ^ 2
    have e : vv x = ∑ z ∈ range 4, (NZ z * -yuk ‖x - v3 (NX z)‖ + ∑ t ∈ range 6, Kq (z * 6 + t) * kg (z * 6 + t) x + -par 2 / 4) := by
      rw [vv, sum_blk 4 6]; simp only [sum_add_distrib, sum_const, card_range, nsmul_eq_mul]; /-> ⊢ ∑ z ∈ range 4, NZ z * -yuk ‖x - v3 (NX z)‖ + ∑ g ∈ range 4, ∑ t ∈ range 6, Kq (g * 6 + t) * kg (g * 6 + t) x - par 2 = ∑ z ∈ range 4, NZ z * -yuk ‖x - v3 (NX z)‖ + ∑ g ∈ range 4, ∑ t ∈ range 6, Kq (g * 6 + t) * kg (g * 6 + t) x + ↑4 * (-par 2 / 4) -/ ring
    rw [e, sum_mul]; refine sum_le_sum fun z hz => ?_
    --> z : ℕ;  hz : z ∈ range 4
    --> ⊢ ((fun x => ((PUop z) u).f x * u.f x) - fun x => NZ z * par 0 * (1 / ‖x - v3 (NX z)‖ ^ 2 * u.f x ^ 2)) x ≤ (NZ z * -yuk ‖x - v3 (NX z)‖ + ∑ t ∈ range 6, Kq (z * 6 + t) * kg (z * 6 + t) x + -par 2 / 4) * u.f x ^ 2
    rw [mem_range] at hz
    --> hz : z < 4
    have g : GS (PUn z) (PUc z) (PUa z) (‖x - v3 (NX z)‖ ^ 2) = -NZ z * YG 0 (‖x - v3 (NX z)‖ ^ 2) + ∑ t ∈ range 6, Kq (z * 6 + t) * kg (z * 6 + t) x + -par 2 / 4 := by
      rw [GS, PUn, sum_range_succ, sum_range_add, YG, GS, mul_sum]
      --> ⊢ ∑ x_1 ∈ range (Y2n 0), PUc z x_1 * Real.exp (-|PUa z x_1| * ‖x - v3 (NX z)‖ ^ 2) + ∑ x_1 ∈ range 6, PUc z (Y2n 0 + x_1) * Real.exp (-|PUa z (Y2n 0 + x_1)| * ‖x - v3 (NX z)‖ ^ 2) + PUc z (Y2n 0 + 6) * Real.exp (-|PUa z (Y2n 0 + 6)| * ‖x - v3 (NX z)‖ ^ 2) = ∑ i ∈ range (Y2n 0), -NZ z * (Y2c 0 i * Real.exp (-|Y2a 0 i| * ‖x - v3 (NX z)‖ ^ 2)) + … + -par 2 / 4
      refine congrArg₂ _ (congrArg₂ _ (sc fun t ht => ?_) (sc fun t ht => ?_)) ?_
      --> t : ℕ;  ht : t < Y2n 0
      --> ⊢ PUc z t * Real.exp (-|PUa z t| * ‖x - v3 (NX z)‖ ^ 2) = -NZ z * (Y2c 0 t * Real.exp (-|Y2a 0 t| * ‖x - v3 (NX z)‖ ^ 2))
      · simp only [PUc, PUa, ht, if_true, mul_assoc]
      --> t : ℕ;  ht : t < 6
      --> ⊢ PUc z (Y2n 0 + t) * Real.exp (-|PUa z (Y2n 0 + t)| * ‖x - v3 (NX z)‖ ^ 2) = Kq (z * 6 + t) * kg (z * 6 + t) x
      · have : Kx (z * 6 + t) = NX z := by ext k; /-> k : ℕ  ⊢ Kx (z * 6 + t) k = NX z k -/ rw [Kx, if_pos (by omega), show (z * 6 + t) / 6 = z by omega]
        simp [PUc, PUa, ht, kg, this, mul_assoc]
      --> ⊢ PUc z (Y2n 0 + 6) * Real.exp (-|PUa z (Y2n 0 + 6)| * ‖x - v3 (NX z)‖ ^ 2) = -par 2 / 4
      · simp [PUc, PUa]
    simp only [Pi.sub_apply, PU_f, g]
    --> ⊢ (-NZ z * YG 0 (‖x - v3 (NX z)‖ ^ 2) + … + -par 2 / 4) * u.f x * u.f x - NZ z * par 0 * (1 / ‖x - v3 (NX z)‖ ^ 2 * u.f x ^ 2) ≤ (NZ z * -yuk ‖x - v3 (NX z)‖ + ∑ t ∈ range 6, Kq (z * 6 + t) * kg (z * 6 + t) x + -par 2 / 4) * u.f x ^ 2
    linarith only [mul_le_mul_of_nonneg_left (yuk_up H.Y 0 (by omega) (norm_pos_iff.2 (sub_ne_zero.2 (hx z)))) (mul_nonneg (NZ_nn z) (sq_nonneg (u.f x)))])
  --> m : ∫ (x : Space), ∑ i ∈ range 4, ((fun x => ((PUop i) u).f x * u.f x) - fun x => NZ i * par 0 * (1 / ‖x - v3 (NX i)‖ ^ 2 * u.f x ^ 2)) x ≤ ∫ (x : Space), vv x * u.f x ^ 2
  rw [integral_finsetSum _ fun z _ => (i0 z).sub (i1 z)] at m
  --> m : ∑ i ∈ range 4, ∫ (a : Space), … a ≤ ∫ (x : Space), vv x * u.f x ^ 2
  simp only [integral_sub' (i0 _) (i1 _), integral_const_mul, ← ip_eq, sum_sub_distrib] at m
  --> m : ∑ x ∈ range 4, (ip ((PUop x) u)) u - ∑ x ∈ range 4, NZ x * par 0 * ∫ (a : Space), 1 / ‖a - v3 (NX x)‖ ^ 2 * u.f a ^ 2 ≤ ∫ (x : Space), vv x * u.f x ^ 2
  have b := sum_le_sum fun z (_ : z ∈ range 4) => mul_le_mul_of_nonneg_left (hardyT u (v3 (NX z))) (mul_nonneg (NZ_nn z) H.Y.2.1.1)
  --> b : ∑ i ∈ range 4, NZ i * par 0 * ∫ (x : Space), 1 / ‖x - v3 (NX i)‖ ^ 2 * u.f x ^ 2 ≤ ∑ i ∈ range 4, NZ i * par 0 * (4 * (dp u) u)
  rw [← sum_mul, ← sum_mul, show ∑ z ∈ range 4, NZ z = 17 by norm_num [sum_range_succ, NZ]] at b
  --> b : ∑ i ∈ range 4, NZ i * par 0 * ∫ (x : Space), 1 / ‖x - v3 (NX i)‖ ^ 2 * u.f x ^ 2 ≤ 17 * par 0 * (4 * (dp u) u)
  rw [hq_eq, Ot, Ot0]; /-> ⊢ (1 / 2 - 68 * par 0 - par 3) * (dp u) u + ∑ z ∈ range 4, (ip ((PUop z) u)) u + par 3 * (dp u) u ≤ … -/ linarith only [m, b]
def wf (r : Space) : ℝ := rg (Y2n 3) (Y2c 3) (Y2a 3) 0 r + yuk ‖r‖
theorem wf_weight {N} (i j : Fin N) : Weight fun x : Config N => wf (x i - x j) :=
  (Tempered.slow (by fun_prop)).weight.add (yuk_weight (A := fun x : Config N => x i - x j) (by fun_prop) (by fun_prop))
theorem split (S : St) : Sy.energy S.ψ = ∑ i, ((∫ x, gradSqOf i S.ψ x) / 2 + ∫ x, vv (x i) * S.ψ x ^ 2) + (ENuc + 17 * par 2) + (∑ i, ∑ j ∈ Iio i, ∫ x, wf (x i - x j) * S.ψ x ^ 2) +
    (∫ x, LV x * S.ψ x ^ 2) - ∑ j ∈ range 24, Kq j * ∫ x, (∑ i, kg j (x i)) * S.ψ x ^ 2 := by
  have I {V : Config 17 → ℝ} (h : Weight V) := (h.mul_rapid (S.rapid.pow 2)).integrable
  --> I : ∀ {V : Config 17 → ℝ}, Weight V → Integrable (fun x => V x * S.ψ x ^ 2) volume
  have a (i : Fin 17) (_ : i ∈ univ) : Integrable fun x : Config 17 => vv (x i) * S.ψ x ^ 2 := I (by have := vv_weight; /-> i : Fin 17;  x✝ : i ∈ univ;  this : Weight vv  ⊢ Weight fun x => vv (x i) -/ fun_prop)
  have b := I (.const (ENuc + 17 * par 2))
  --> b : Integrable (fun x => (ENuc + 17 * par 2) * S.ψ x ^ 2) volume
  have c (i j : Fin 17) (_ : j ∈ Iio i) := I (wf_weight i j)
  --> c : ∀ (i j : Fin 17), j ∈ Iio i → Integrable (fun x => wf (x i - x j) * S.ψ x ^ 2) volume
  have c' (i) (_ : i ∈ univ) := integrable_finsetSum _ (c i)
  --> c' : ∀ i ∈ univ, Integrable (fun a => ∑ i_1 < i, wf (a i - a i_1) * S.ψ a ^ 2) volume
  have d := I LV_temp.slow.weight
  --> d : Integrable (fun x => LV x * S.ψ x ^ 2) volume
  have e (j) (_ : j ∈ range 24) := (I (V := fun x => ∑ i, kg j (x i)) (Tempered.slow (by fun_prop)).weight).const_mul (Kq j)
  --> e : ∀ j ∈ range 24, Integrable (fun x => Kq j * ((∑ i, kg j (x i)) * S.ψ x ^ 2)) volume
  have A := integrable_finsetSum _ a; have C := integrable_finsetSum _ c'; have E := integrable_finsetSum _ e
  --> A : Integrable (fun a => ∑ i, vv (a i) * S.ψ a ^ 2) volume
  --> C : Integrable (fun a => ∑ i, ∑ i_1 < i, wf (a i - a i_1) * S.ψ a ^ 2) volume
  --> E : Integrable (fun a => ∑ i ∈ range 24, Kq i * ((∑ i_1, kg i (a i_1)) * S.ψ a ^ 2)) volume
  have k := integral_sub' (((A.add b).add C).add d) E
  rw [integral_add' ((A.add b).add C) d, integral_add' (A.add b) C, integral_add' A b, integral_finsetSum _ a, integral_finsetSum _ c', integral_finsetSum _ e] at k
  simp only [integral_finsetSum _ (c _), integral_const_mul, S.one] at k
  rw [energy_eq Sy_reg.weight S.test.trial, (integral_congr_ae (f := fun x => Sy.potential x * S.ψ x ^ 2) (.of_forall fun x => ?_)).trans k, sum_add_distrib]
  · simp only [show ∀ i, Sy.mass i = 1 from fun _ => rfl, mul_one]; ring
  --> x : Fin 17 → Space
  --> ⊢ (fun x => Sy.potential x * S.ψ x ^ 2) x = (((((fun a => ∑ i, vv (a i) * S.ψ a ^ 2) + fun x => (ENuc + 17 * par 2) * S.ψ x ^ 2) + fun a => ∑ i, ∑ i_1 < i, wf (a i - a i_1) * S.ψ a ^ 2) + fun x => LV x * S.ψ x ^ 2) - fun a => ∑ i ∈ range 24, Kq i * ((∑ i_1, kg i (a i_1)) * S.ψ a ^ 2)) x
  simp only [Pi.add_apply, Pi.sub_apply, ← mul_assoc, ← sum_mul, Sy_pot]
  --> ⊢ (ENuc + ∑ i, ∑ z ∈ range 4, NZ z * -yuk ‖x i - v3 (NX z)‖ + ∑ i, ∑ j < i, yuk ‖x i - x j‖) * S.ψ x ^ 2 = (∑ i, vv (x i)) * S.ψ x ^ 2 + (ENuc + 17 * par 2) * S.ψ x ^ 2 + (∑ i, ∑ i_1 < i, wf (x i - x i_1)) * S.ψ x ^ 2 + LV x * S.ψ x ^ 2 - (∑ i ∈ range 24, Kq i * ∑ i_1, kg i (x i_1)) * S.ψ x ^ 2
  simp only [vv, wf, LV, sum_add_distrib, sum_sub_distrib, sum_neg_distrib, sum_const, card_univ, Fintype.card_fin, nsmul_eq_mul, mul_sum, sum_comm (s := range 24)]
  push_cast; ring
theorem lower (H : F1) (V : Wi.Facts) (B : Baz.Facts) (F : Tw.Facts) (O : Ons.Facts) (L : Low.Facts) : DL ≤ quantity := by
  refine Sy_reg.le_groundEnergy_iff_states.2 fun ψ h => ?_
  --> ψ : (Fin 17 → Space) → ℝ;  h : Sy.IsState ψ  ⊢ DL ≤ Sy.energy ψ
  obtain ⟨S, rfl⟩ : ∃ S : St, S.ψ = ψ := ⟨⟨ψ, ⟨h.1, h.2.1⟩, h.2.2.1, h.2.2.2⟩, rfl⟩
  --> ⊢ DL ≤ Sy.energy S.ψ
  have r9 := B.1.1
  --> r9 : 8 ≤ Ar
  have o : ON Aφ Ar := Aorth H.K
  obtain ⟨Z, z1, z2⟩ := t2 S H r9 V.1.1 F
  --> Z : TT
  --> z1 : ∀ (u : T) (E : ℝ), (∀ (z : ℕ → ℝ), 2 * ∑ b ∈ range Onb, z b * (ip (eta b)) u ≤ E + ∑ c ∈ range Onb, (∑ b ∈ range Onb, z b * WBd c b) ^ 2) → (lift (rk u)) Z ≤ par 10 * De u + E
  --> z2 : (2 * S4 S Aφ Ar fun a b i k => if i < 8 ∧ k < 8 then WPT a b i k else 0) - S4 S Aφ 8 WT9 - S2 S Aφ 8 Wh9 - Wc9 ≤ (lift (ga S)) Z + (lift (ga S)) ZN + ∑ e ∈ EI, ((Ga S) (oo e.1 e.2)) (La e.1 e.2) - 1 / 2 * ∑ e ∈ EI, ∑ f ∈ EI, (RR (oo e.1 e.2)) (oo f.1 f.2) * ((Ga S) (La e.1 e.2)) (La f.1 f.2)
  have a1 := lift1 S (Z + ZN + zq Ar Ar DA Aφ Aφ - ∑ a ∈ range Ar, ze a ⊗ₜ Aφ a) vv_weight fun u => by
    --> u : T
    --> ⊢ (lift (rk u)) (Z + ZN + zq Ar Ar DA Aφ Aφ - ∑ a ∈ range Ar, ze a ⊗ₜ[ℝ] Aφ a) ≤ (dp u) u / 2 + ∫ (x : Space), vv x * u.f x ^ 2
    have a := z1 u (quad Onl DM fun a => ip (ll a) u) fun z => by
      --> z : ℕ → ℝ
      --> ⊢ 2 * ∑ b ∈ range Onb, z b * (ip (eta b)) u ≤ (quad Onl DM fun a => (ip (ll a)) u) + ∑ c ∈ range Onb, (∑ b ∈ range Onb, z b * WBd c b) ^ 2
      have k := psd_schur (A := DM) (C := DE) (B := fun i j => ∑ c ∈ range Onb, WBd c i * WBd c j) L.1 (fun a => ip (ll a) u) z
      --> k : 2 * ∑ i ∈ range Onl, ∑ j ∈ range Onb, (ip (ll i)) u * DE i j * z j ≤ (quad Onl DM fun a => (ip (ll a)) u) + quad Onb (fun i j => ∑ c ∈ range Onb, WBd c i * WBd c j) z
      rw [quad_gram Onb Onb fun i c => WBd c i, sum_comm] at k
      --> k : 2 * ∑ y ∈ range Onb, ∑ x ∈ range Onl, (ip (ll x)) u * DE x y * z y ≤ … + ∑ b ∈ range Onb, (∑ j ∈ range Onb, z j * WBd b j) ^ 2
      refine le_of_eq_of_le (congrArg _ (sc fun b hb => ?_)) k
      --> b : ℕ;  hb : b < Onb  ⊢ z b * (ip (eta b)) u = ∑ x ∈ range Onl, (ip (ll x)) u * DE x b * z b
      have : eta b = lc Onl (fun i => DE i b) ll := by
        unfold DE; rw [row_eq H (kron b) fun a => -WLd b a, lc_kron _ hb]; /-> ⊢ eta b = ll b + lc Ar (fun a => -WLd b a) Aφ -/ simp [eta, lc, sub_eq_add_neg]
      rw [this, ← lcl (B := ip) fun _ _ => rfl, mul_sum]; /-> ⊢ ∑ i ∈ range Onl, z b * (DE i b * (ip (ll i)) u) = ∑ x ∈ range Onl, (ip (ll x)) u * DE x b * z b -/ exact sc fun _ _ => by ring
    --> a : (lift (rk u)) Z ≤ par 10 * De u + quad Onl DM fun a => (ip (ll a)) u
    have b : quad Onl (fun i j => ∑ k ∈ range Ar, DR k i * kron (Onb + k) j) (fun a => ip (ll a) u) = ∑ k ∈ range 8, ip (lc Onl (WAr k) ll) u * ip (Aφ k) u +
        ∑ a ∈ range Ar, ip (ze a) u * ip (Aφ a) u - lift (rk u) (zq Ar Ar DA Aφ Aφ) := by
      rw [quad_sum, ← sum_lt r9, lift_zq, sum_comm, ← sum_add_distrib, ← sum_sub_distrib]; refine sc fun k hk => ?_
      --> k : ℕ;  hk : k < Ar
      --> ⊢ (quad Onl (fun i j => DR k i * kron (Onb + k) j) fun a => (ip (ll a)) u) = (if k < 8 then … else 0) + (ip (ze k)) u * (ip (Aφ k)) u - ∑ x ∈ range Ar, DA x k * ((rk u) (Aφ x)) (Aφ k)
      trans ip (lc Onl (DR k) ll) u * ip (lc Onl (kron (Onb + k)) ll) u
      --> ⊢ … = (ip (lc Onl (DR k) ll)) u * (ip (lc Onl (kron (Onb + k)) ll)) u
      · rw [← lcl (B := ip) fun _ _ => rfl, ← lcl (B := ip) fun _ _ => rfl, sum_mul_sum]; /-> ⊢ … = ∑ i ∈ range Onl, ∑ j ∈ range Onl, DR k i * (ip (ll i)) u * (kron (Onb + k) j * (ip (ll j)) u) -/ exact sc fun _ _ => sc fun _ _ => by ring
      --> ⊢ (ip (lc Onl (DR k) ll)) u * (ip (lc Onl (kron (Onb + k)) ll)) u = …
      have : ll (Onb + (Ar + k)) = ze k := by
        rw [ll, if_neg (by omega), Nat.add_sub_cancel_left]; unfold Od ze; /-> ⊢ lc An2 (fun p => if Ar + k < Ar then if p < Anp then APh (Ar + k) p else 0 else Kz (Ar + k - Ar) p) Bb = lc An2 (Kz k) Bb -/ simp
      unfold DR
      --> ⊢ (ip (lc Onl (fun i => (if k < 8 then WAr k i else 0) + kron (Onb + (Ar + k)) i - if i < Onb then 0 else if i < Onb + Ar then DA (i - Onb) k else 0) ll)) u * (ip (lc Onl (kron (Onb + k)) ll)) u = …
      rw [lc_subc, lc_addc, lc_kron _ (by unfold Onl; omega), lc_kron _ (by unfold Onl; omega), ll_φ H hk, this, row_eq H (fun _ => 0) fun a => DA a k]
      --> ⊢ (ip (lc Onl (fun i => if k < 8 then WAr k i else 0) ll + ze k - (lc Onb (fun x => 0) ll + lc Ar (fun a => DA a k) Aφ))) u * (ip (Aφ k)) u = …
      split_ifs <;> simp [lc, rk_eq, add_mul, sub_mul, sum_mul, mul_assoc]
    unfold DM at a; rw [quad_add, quad_sub, b] at a
    --> a : (lift (rk u)) Z ≤ par 10 * De u + (((quad Onl OM fun a => (ip (ll a)) u) - quad Onl WMM fun a => (ip (ll a)) u) + (∑ k ∈ range 8, (ip (lc Onl (WAr k) ll)) u * (ip (Aφ k)) u + ∑ a ∈ range Ar, (ip (ze a)) u * (ip (Aφ a)) u - (lift (rk u)) (zq Ar Ar DA Aφ Aφ)))
    simp only [map_add, map_sub, map_sum, lift.tmul, rk_eq]
    --> ⊢ (lift (rk u)) Z + (lift (rk u)) ZN + (lift (rk u)) (zq Ar Ar DA Aφ Aφ) - ∑ x ∈ range Ar, (ip (ze x)) u * (ip (Aφ x)) u ≤ …
    linarith only [a, ZN_le H r9 F u, one_body H u, vv_le H u]
  --> a1 : (lift (ga S)) (Z + ZN + zq Ar Ar DA Aφ Aφ - ∑ a ∈ range Ar, ze a ⊗ₜ[ℝ] Aφ a) ≤ ∑ i, ((∫ (x : Config 17), gradSqOf i S.ψ x) / 2 + ∫ (x : Config 17), vv (x i) * S.ψ x ^ 2)
  simp only [map_add, map_sub, map_sum, lift.tmul] at a1
  --> a1 : (lift (ga S)) Z + (lift (ga S)) ZN + (lift (ga S)) (zq Ar Ar DA Aφ Aφ) - ∑ x ∈ range Ar, ((ga S) (ze x)) (Aφ x) ≤ …
  rw [show lift (ga S) (zq Ar Ar DA Aφ Aφ) = S2 S Aφ Ar DA from lift_zq _ _ _ _ _ _] at a1
  --> a1 : (lift (ga S)) Z + (lift (ga S)) ZN + S2 S Aφ Ar DA - … ≤ …
  have a2 := baz2 S H.G H.A H.K V B (wf_weight (N := 2) 0 1) fun y n => by
    --> y : Config 2;  n : y 0 ≠ y 1
    --> ⊢ 0 < rg Akn Akc Aka 0 (y 0 - y 1) ∧ 1 / rg Akn Akc Aka 0 (y 0 - y 1) ≤ wf (y 0 - y 1)
    simp only [wf, rg, sub_zero]; /-> ⊢ 0 < GS Akn Akc Aka (‖y 0 - y 1‖ ^ 2) ∧ 1 / GS Akn Akc Aka (‖y 0 - y 1‖ ^ 2) ≤ GS (Y2n 3) (Y2c 3) (Y2a 3) (‖y 0 - y 1‖ ^ 2) + yuk ‖y 0 - y 1‖ -/ exact yuk_lo H.Y 3 (by omega) (by omega) (norm_pos_iff.2 (sub_ne_zero.2 n))
  --> a2 : 2 * S4 S Aφ Ar ZT + 2 * ∑ e ∈ EI, ((Ga S) (oo e.1 e.2)) (La e.1 e.2) - ∑ e ∈ EI, ∑ f ∈ EI, (RR (oo e.1 e.2)) (oo f.1 f.2) * ((Ga S) (La e.1 e.2)) (La f.1 f.2) ≤ ∑ i, ∑ j < i, ((∫ (x : Config 17), wf (![x i, x j] 0 - ![x i, x j] 1) * S.ψ x ^ 2) + ∫ (x : Config 17), wf (![x j, x i] 0 - ![x j, x i] 1) * S.ψ x ^ 2)
  have ws (x y) : wf (x - y) = wf (y - x) := by simp only [wf, rg, sub_zero, norm_sub_rev x y]
  have w2 (i j : Fin 17) : (∫ x, wf (x i - x j) * S.ψ x ^ 2) + ∫ x, wf (x j - x i) * S.ψ x ^ 2 = 2 * ∫ x, wf (x i - x j) * S.ψ x ^ 2 := by
    rw [two_mul]; congr 2; ext x; /-> x : Config 17  ⊢ wf (x j - x i) * S.ψ x ^ 2 = wf (x i - x j) * S.ψ x ^ 2 -/ rw [ws]
  simp only [Matrix.cons_val_zero, Matrix.cons_val_one, w2, ← mul_sum] at a2
  --> a2 : … ≤ 2 * ∑ i, ∑ i_1 < i, ∫ (x : Config 17), wf (x i - x i_1) * S.ψ x ^ 2
  have a3 := ons S O
  --> a3 : (∑ j ∈ range 24, Kq j * ∫ (x : Config 17), (∑ i, kg j (x i)) * S.ψ x ^ 2) + Kcon + ∑ a ∈ range Ar, ((ga S) (xi a)) (Aφ a) - (s4 Ar fun p q r s => (∑ j ∈ range Kn, KA p q j * KKA r s j) * (fi (Ev S (Aφ p) (Aφ q))) (Ev S (Aφ r) (Aφ s))) / 2 ≤ ∫ (x : Config 17), LV x * S.ψ x ^ 2
  rw [G0_sum S o] at a3
  --> a3 : … - ((S4 S Aφ Ar fun p s q r => ∑ j ∈ range Kn, KA p q j * KKA r s j) + S2 S Aφ Ar fun p r => ∑ q ∈ range Ar, ∑ j ∈ range Kn, KA p q j * KKA r q j) / 2 ≤ ∫ (x : Config 17), LV x * S.ψ x ^ 2
  have a4 := res_le S H.G H.A H.B H.P H.K O
  --> a4 : ∑ a ∈ range Ar, ((ga S) (ze a)) (Aφ a) ≤ ∑ a ∈ range Ar, ((ga S) (xi a)) (Aφ a) + ∑ a ∈ range Ar, Real.exp (Kkl a) * ((ga S) (Aφ a)) (Aφ a) + Kres / 2
  have b1 := P_nn S (φ := Aφ) (n := Ar) (Y := DP) L.2.1
  --> b1 : 0 ≤ S4 S Aφ Ar DP
  have b2 := S_nn S o (Y := DG 0) (y := Dy) L.2.2.1
  --> b2 : 0 ≤ ((S4 S Aφ Ar fun p s q r => DG 0 p q r s) + S2 S Aφ Ar fun p r => ∑ q ∈ range Ar, DG 0 p q r q) + S2 S Aφ Ar Dy + Dc
  have b3 := T_nn S o (Y := DG 1) L.2.2.2.1
  --> b3 : 0 ≤ ((-2 * S4 S Aφ Ar fun p s r q => DG 1 p q r s) - S4 S Aφ Ar fun p s q r => DG 1 p q r s) + 3 * S2 S Aφ Ar fun p r => ∑ q ∈ range Ar, DG 1 p q r q
  have b4 := Q_nn S o (Y := DQ) L.2.2.2.2.1
  --> b4 : 0 ≤ (S4 S Aφ Ar DQ + S2 S Aφ Ar fun a b => ∑ p ∈ range Ar, (DQ p b a p + DQ b p p a - 2 * DQ p b p a - 2 * DQ b p a p)) + s2 Ar fun p q => 4 * DQ p q p q - 2 * DQ p q q p
  have b5 := H_nn S o (Y := DH) L.2.2.2.2.2.1
  --> b5 : 0 ≤ 2 * ∑ p ∈ range Ar, DH p p - S2 S Aφ Ar DH
  have x4 : S4 S Aφ Ar (fun p q r s => if p < 8 ∧ q < 8 ∧ r < 8 ∧ s < 8 then WT9 p q r s else 0) = S4 S Aφ 8 WT9 := by
    simp only [S4, s4, ite_and, ite_mul, zero_mul, sum_ite_irrel, sum_const_zero, sum_lt r9]
  have x2 : S2 S Aφ Ar (fun p q => if p < 8 ∧ q < 8 then Wh9 p q else 0) = S2 S Aφ 8 Wh9 := by
    simp only [S2, s2, ite_and, ite_mul, zero_mul, sum_ite_irrel, sum_const_zero, sum_lt r9]
  have x1 : S2 S Aφ Ar (fun a b => kron a b * Real.exp (Kkl a)) = ∑ a ∈ range Ar, Real.exp (Kkl a) * ga S (Aφ a) (Aφ a) := by unfold S2; /-> ⊢ (s2 Ar fun p q => (fun a b => kron a b * Real.exp (Kkl a)) p q * ((ga S) (Aφ p)) (Aφ q)) = … -/ kcol
  unfold DP at b1; unfold DA at a1
  --> a1 : ((lift (ga S)) Z + (lift (ga S)) ZN + S2 S Aφ Ar fun a b => (if a < 8 ∧ b < 8 then Wh9 a b else 0) + 1 / 2 * ∑ q ∈ range Ar, ∑ j ∈ range Kn, KA a q j * KKA b q j + ∑ q ∈ range Ar, DG 0 a q b q + Dy a b + 3 * ∑ q ∈ range Ar, DG 1 a q b q + ∑ p ∈ range Ar, (DQ p b a p + DQ b p p a - 2 * DQ p b p a - 2 * DQ b p a p) - DH a b + kron a b * Real.exp (Kkl a)) - … ≤ …
  --> b1 : 0 ≤ S4 S Aφ Ar fun p q r s => ((ZT p q r s + 2 * if r < 8 ∧ s < 8 then WPT p q r s else 0) - if p < 8 ∧ q < 8 ∧ r < 8 ∧ s < 8 then WT9 p q r s else 0) - 1 / 2 * ∑ j ∈ range Kn, KA p r j * KKA s q j - DG 0 p r s q + 2 * DG 1 p s r q + DG 1 p r s q - DQ p q r s
  simp only [S4_add, S4_sub, ← S4_mul, x4] at b1
  --> b1 : 0 ≤ (((((S4 S Aφ Ar ZT + 2 * S4 S Aφ Ar fun i j a b => if a < 8 ∧ b < 8 then WPT i j a b else 0) - S4 S Aφ 8 WT9 - 1 / 2 * S4 S Aφ Ar fun i j a b => ∑ j_1 ∈ range Kn, KA i a j_1 * KKA b j j_1) - S4 S Aφ Ar fun p q r s => DG 0 p r s q) + 2 * S4 S Aφ Ar fun i j a b => DG 1 i b a j) + S4 S Aφ Ar fun p q r s => DG 1 p r s q) - S4 S Aφ Ar DQ
  simp only [S2_add, S2_sub, S2_mul, x2, x1] at a1
  rw [split, DL]; unfold s2 at b4
  --> b4 : 0 ≤ … + ∑ p ∈ range Ar, ∑ q ∈ range Ar, (fun p q => 4 * DQ p q p q - 2 * DQ p q q p) p q
  --> ⊢ (long)
  linarith only [a1, a2, a3, a4, b1, b2, b3, b4, b5, z2]
end W
end
end

-- Module Main
def Main.Facts : Prop :=
  ((-(79.5121 : ℝ)) ≤ Numerics.«DL») ∧
  (Numerics.«UEv» < ((-(78.11163 : ℝ)) * Numerics.«UN»)) ∧
  True
theorem Facts.Gen (h : _root_.Facts) : Gen.Facts :=
  ⟨h.1, trivial⟩
theorem Facts.BasU (h : _root_.Facts) : BasU.Facts :=
  ⟨h.2.1, h.2.2.1, trivial⟩
theorem Facts.Yuk (h : _root_.Facts) : Yuk.Facts :=
  ⟨h.2.2.2.1, h.2.2.2.2.1, trivial⟩
theorem Facts.Up (h : _root_.Facts) : Up.Facts :=
  ⟨h.2.2.2.2.2.1, h.2.2.2.2.2.2.1, h.2.2.2.2.2.2.2.1, trivial⟩
theorem Facts.BasA (h : _root_.Facts) : BasA.Facts :=
  ⟨h.2.2.2.2.2.2.2.2.1, h.2.2.2.2.2.2.2.2.2.1, trivial⟩
theorem Facts.Act (h : _root_.Facts) : Act.Facts :=
  ⟨h.2.2.2.2.2.2.2.2.2.2.1, trivial⟩
theorem Facts.Wi (h : _root_.Facts) : Wi.Facts :=
  ⟨h.2.2.2.2.2.2.2.2.2.2.2.1, trivial⟩
theorem Facts.Baz (h : _root_.Facts) : Baz.Facts := …  -- left out, as it's much like another proof
theorem Facts.BasB (h : _root_.Facts) : BasB.Facts :=
  ⟨h.2.2.2.2.2.2.2.2.2.2.2.2.2.2.2.1, h.2.2.2.2.2.2.2.2.2.2.2.2.2.2.2.2.1, trivial⟩
theorem Facts.Poi (h : _root_.Facts) : Poi.Facts :=
  ⟨h.2.2.2.2.2.2.2.2.2.2.2.2.2.2.2.2.2.1, h.2.2.2.2.2.2.2.2.2.2.2.2.2.2.2.2.2.2.1, h.2.2.2.2.2.2.2.2.2.2.2.2.2.2.2.2.2.2.2.1, trivial⟩
theorem Facts.Pot (h : _root_.Facts) : Pot.Facts := …  -- left out, as it's much like another proof
theorem Facts.Ob (h : _root_.Facts) : Ob.Facts :=
  ⟨h.2.2.2.2.2.2.2.2.2.2.2.2.2.2.2.2.2.2.2.2.2.2.2.1, h.2.2.2.2.2.2.2.2.2.2.2.2.2.2.2.2.2.2.2.2.2.2.2.2.1, h.2.2.2.2.2.2.2.2.2.2.2.2.2.2.2.2.2.2.2.2.2.2.2.2.2.1, trivial⟩
theorem Facts.Tw (h : _root_.Facts) : Tw.Facts := …  -- left out, as it's much like another proof
theorem Facts.Ons (h : _root_.Facts) : Ons.Facts :=
  ⟨h.2.2.2.2.2.2.2.2.2.2.2.2.2.2.2.2.2.2.2.2.2.2.2.2.2.2.2.2.2.2.1, trivial⟩
theorem Facts.Low (h : _root_.Facts) : Low.Facts :=
  ⟨h.2.2.2.2.2.2.2.2.2.2.2.2.2.2.2.2.2.2.2.2.2.2.2.2.2.2.2.2.2.2.2.1, h.2.2.2.2.2.2.2.2.2.2.2.2.2.2.2.2.2.2.2.2.2.2.2.2.2.2.2.2.2.2.2.2.1, h.2.2.2.2.2.2.2.2.2.2.2.2.2.2.2.2.2.2.2.2.2.2.2.2.2.2.2.2.2.2.2.2.2.1, h.2.2.2.2.2.2.2.2.2.2.2.2.2.2.2.2.2.2.2.2.2.2.2.2.2.2.2.2.2.2.2.2.2.2.1, h.2.2.2.2.2.2.2.2.2.2.2.2.2.2.2.2.2.2.2.2.2.2.2.2.2.2.2.2.2.2.2.2.2.2.2.1, h.2.2.2.2.2.2.2.2.2.2.2.2.2.2.2.2.2.2.2.2.2.2.2.2.2.2.2.2.2.2.2.2.2.2.2.2.1, trivial⟩
theorem Facts.Main (h : _root_.Facts) : Main.Facts := …  -- left out, as it's much like another proof
section
theorem main : Facts → Claim (-79.5121) ∧ ¬Claim (-78.11163) := fun h =>
  ⟨h.Main.1.trans (W.lower ⟨h.Gen, h.BasA, h.BasB, h.Act.1, h.Yuk, h.Poi, h.Pot, h.Ob⟩ h.Wi h.Baz h.Tw h.Ons h.Low),
    fun c => absurd (W.upper h.Gen h.BasU h.Yuk h.Up c) (not_le.2 h.Main.2.1)⟩
end
```
